# The Z^(7/3) law of heavy atoms: bounds proved in Lean

## Problem

I want a rigorous lower bound on the coefficient of Z^(7/3) in the ground-state energy of a heavy neutral atom with atomic number Z. I want one proof that the energy of Z electrons around a nucleus of charge Z is at least bound × Z^(7/3) for every large enough Z. This law sets the scale of the binding energy of every heavy atom. The Hamiltonian is the nonrelativistic Coulomb one, with a fixed point nucleus. Lieb and Simon proved that the best possible bound is the energy of the Thomas–Fermi atom. Its known value, from my own solution of the Thomas–Fermi equation, is -0.76874512 hartree.

## Result

The exact value is -0.76874512421366167224691071001328850589469582846980373580300131401282278535066… The proved lower and upper bounds agree to 41119 decimal places. The bounds differ by 1.1e-41120 of the size of the lower one. The known value quoted above is only approximate.

## The claim in Lean 4

```lean
import Mathlib

open MeasureTheory

abbrev Space := EuclideanSpace ℝ (Fin 3)

/-- The Coulomb energy of electrons at `x`, among nuclei given as (charge, position). -/
noncomputable def potential {N : ℕ} (nuclei : List (ℝ × Space)) (x : Fin N → Space) : ℝ :=
  ∑ i, ((∑ j ∈ Finset.Iio i, 1 / ‖x i - x j‖) - (nuclei.map fun n => n.1 / ‖x i - n.2‖).sum)

noncomputable def kinetic {N : ℕ} (ψ : (Fin N → Space) → ℝ) (x : Fin N → Space) : ℝ :=
  ∑ i, ∑ k, fderiv ℝ ψ x (Pi.single i (EuclideanSpace.single k 1)) ^ 2 / 2

/-- Every state of `N` electrons, of which the first `up` have spin up, has energy at least `E`. -/
def EnergyAtLeast (N up : ℕ) (nuclei : List (ℝ × Space)) (E : ℝ) : Prop :=
  ∀ ψ : (Fin N → Space) → ℝ, ContDiff ℝ (⊤ : ℕ∞) ψ → HasCompactSupport ψ →
    (∀ i j : Fin N, i ≠ j → (i.val < up ↔ j.val < up) → ∀ x, ψ (x ∘ Equiv.swap i j) = -ψ x) →
    E * ∫ x, ψ x ^ 2 ≤ ∫ x, (kinetic ψ x + potential nuclei x * ψ x ^ 2)

/-- The number of electrons for each unit of nuclear charge. -/
noncomputable def filling : ℝ := 1

/-- For every large enough number of electrons, the energy is at least `bound * Z ^ (7 / 3)`. -/
def Claim (bound : ℝ) : Prop :=
  ∀ᶠ N : ℕ in Filter.atTop,
    let Z : ℝ := N / filling
    EnergyAtLeast N ((N + 1) / 2) [(Z, !₂[0, 0, 0])] (bound * Z ^ (7 / 3 : ℝ))
```

## Numerical facts

These assertions were checked in ball arithmetic. The proof assumes them, as the proposition `Facts` about exact real numbers, with their definitions in the namespace `Numerics`. A body of `...` stands for an array in the certificate.

```python
bits = 16384
def fprime(i: Nat) -> Nat: ...
def froot(i: Nat) -> Nat: ...
def fbeta(i: Nat) -> Nat: ...
def flin(i: Nat) -> Nat: ...
def finterp(i: Nat) -> Nat: ...
def fcrt(i: Nat) -> Nat: ...
def ftap(i: Nat) -> Nat: ...
def fconst(i: Nat) -> Nat: ...
def fcount(i: Nat) -> Nat: ...
def fseed(i: Nat) -> Nat: ...
def basis(i: Nat, j: Nat) -> Nat: ...
def atUP(l: Nat) -> Nat:
    s = l % 65536
    return 0 + (2215908 + 5432 * s) * s
def atUR(l: Nat) -> Nat:
    s = l % 65536
    return 4529 + (2216587 + 5432 * s) * s
def atF1(l: Nat) -> Nat:
    s = l % 65536
    return 12293 + (2217751 + 5432 * s) * s
def atF2(l: Nat) -> Nat:
    s = l % 65536
    return 540677 + (2217751 + 5432 * s) * s
def atF3(l: Nat) -> Nat:
    s = l % 65536
    return 1069061 + (2217751 + 5432 * s) * s
def atRP(l: Nat) -> Nat:
    s = l % 65536
    return 1597445 + (2217751 + 5432 * s) * s
def atAH(l: Nat) -> Nat:
    s = l % 65536
    return 2125829 + (2217751 + 5432 * s) * s
def atPR(l: Nat) -> Nat:
    s = l % 65536
    return 2143301 + (2218915 + 5432 * s) * s
def atI1(l: Nat) -> Nat:
    s = l % 65536
    return 2159609 + (2220079 + 5432 * s) * s
def atI2(l: Nat) -> Nat:
    s = l % 65536
    return 2175917 + (2221243 + 5432 * s) * s
def atI3(l: Nat) -> Nat:
    s = l % 65536
    return 2192225 + (2222407 + 5432 * s) * s
def atRR(l: Nat) -> Nat:
    s = l % 65536
    return 2199989 + (2223571 + 5432 * s) * s
def atRT(l: Nat) -> Nat:
    s = l % 65536
    return 2207753 + (2224735 + 5432 * s) * s
def atFF(l: Nat) -> Nat:
    s = l % 65536
    return 2212282 + (2225414 + 5432 * s) * s
def atHH(l: Nat) -> Nat:
    s = l % 65536
    return 2216811 + (2226093 + 5432 * s) * s

def fhigh(a: Nat, b: Nat) -> Nat:
    x = a % 36028797018963968
    g = b % 4503599627370496
    return x // 67108864 * (g // 67108864) + (x // 67108864 * (g % 67108864) + x % 67108864 * (g // 67108864)) // 67108864
def flow(a: Nat, b: Nat) -> Nat:
    x = a % 36028797018963968
    g = b % 4503599627370496
    return x % 67108864 * (g % 67108864) + (x // 67108864 * (g % 67108864) + x % 67108864 * (g // 67108864)) % 67108864 * 67108864
def ffma(p: Nat, q: Nat, x: Nat, y: Nat, z: Nat) -> Nat:
    return ((x % 1073741824) * (y % 1073741824) + (z % 1073741824)) % p % 1073741824 + ((x // 17179869184) * (y // 17179869184) + (z // 17179869184)) % q % 1073741824 * 17179869184
def flane(l: Nat, x: Nat) -> Nat:
    return x % 1073741824 if l % 2 == 0 else x // 17179869184
def fwide(p: Nat, q: Nat, x: Nat) -> Nat:
    return x % 4294967296 % p % 1073741824 + x // 4294967296 % q % 1073741824 * 4294967296
def fpack(p: Nat, q: Nat, x: Nat) -> Nat:
    return x % 4294967296 % p % 1073741824 + x // 4294967296 % q % 1073741824 * 17179869184
def fpow(g: Nat, e: Nat, p: Nat) -> Nat:
    return 1 if e == 0 else fpow(g * g % p, e // 2, p) * (g if e % 2 == 1 else 1) % p
@table(2113536)
def ftw(k: Nat) -> Nat:
    i = k % 12 * 2
    return fpow(froot(i), k // 12, fprime(i)) + fpow(froot(i + 1), k // 12, fprime(i + 1)) * 17179869184
def fsearch(k: Nat, l: Nat, s: Nat) -> Nat:
    return l if s == 0 else fsearch(k, l + s if atUP(l + s) <= k else l, s // 2)
@table(31784)
def fstage(k: Nat) -> Nat:
    return fsearch(k * 65536, 0, 1024)
def fstageof(k: Nat) -> Nat:
    l = fstage(k // 65536) % 1024
    return l if k < atUP(l + 1) else l + 1
def fpairof(k: Nat, l: Nat) -> Nat:
    return (k - atUR(l)) % 12
def fterms(l: Nat) -> Nat:
    return l % 1024 * 97 + 335
def fcosets(l: Nat) -> Nat:
    return (l % 1024 * 97 + 1358) // 1024
def ffloor(x: Real, y: Real, l: Nat, s: Nat) -> Nat:
    return l if s == 0 else ffloor(x, y, l if x < y * (l + s) else l + s, s // 2)
def fword(x: Real, y: Real, w: Nat) -> Nat:
    d = ffloor(x, y, 0, 2251799813685248)
    return d if w == 0 else fword((x - y * d) * 4503599627370496, y, w - 1)
# The words of 2^34 / (m + alpha) and of (m + 1) / (m + alpha).
@table(699104)
def frecip(k: Nat) -> Nat:
    return fword(726838724295606890549323…(135 characters) * (17179869184 if k % 16 < 8 else k // 16 + 1), 726838724295606890549323…(135 characters) * (k // 16) + 731732930503303269047306…(136 characters), k % 8)

def ftwist(e: Nat, pair: Nat) -> Nat:
    return ftw(e % 176128 * 12 + pair % 16)
def fpoint(m: Nat) -> Nat:
    return m // 1024 % 64 * 2 + 1 + 172 * (m // 32 % 32)
def fresidue(r1: Nat, x6: Nat, x5: Nat, x4: Nat, x3: Nat, x2: Nat, x1: Nat, x0: Nat) -> Nat:
    r = r1 % 1073741824
    s = 4503599627370496 % r % 1073741824
    return (((((((x6 % 72057594037927936 + (r - 36028797018963968 % r) % 1073741824) % r % 1073741824 * s + x5 % 4503599627370496) % r % 1073741824 * s + x4 % 4503599627370496) % r % 1073741824 * s + x3 % 4503599627370496) % r % 1073741824 * s + x2 % 4503599627370496) % r % 1073741824 * s + x1 % 4503599627370496) % r % 1073741824 * (17592186044416 % r % 1073741824) + x0 % 17592186044416) % r
def ffirst(r: Nat, m: Nat) -> Nat:
    return fresidue(r, fseed(7 * m + 6), fseed(7 * m + 5), fseed(7 * m + 4), fseed(7 * m + 3), fseed(7 * m + 2), fseed(7 * m + 1), fseed(7 * m + 0))
def flinear(p: Nat, q: Nat, x: Nat, y: Nat, i: Nat, t: Nat) -> Nat:
    a = flin(i)
    b = flin(i % 1024 + 11)
    c = flin(i % 1024 + 22)
    s = ((x % 1073741824) * (a % 1073741824) + (y % 1073741824) * (b % 1073741824)) % p % 1073741824 + ((x // 17179869184) * (a // 17179869184) + (y // 17179869184) * (b // 17179869184)) % q % 1073741824 * 17179869184
    return ((s % 1073741824) * (t % 1073741824) + (y % 1073741824) * (c % 1073741824)) % p % 1073741824 + ((s // 17179869184) * (t // 17179869184) + (y // 17179869184) * (c // 17179869184)) % q % 1073741824 * 4294967296

@table(2082950912)
def memory(k: Nat) -> Nat:
    def get(i: Nat) -> Nat:
        return memory(i) if i < k else 0
    l = fstageof(k)
    pair = fpairof(k, l)
    p = fprime(pair % 16 * 2)
    q = fprime(pair % 16 * 2 + 1)
    def residue(m: Nat) -> Nat:
        a = (atUP(l) + 7 * m) % 4294967296
        def later() -> Nat:
            x0 = get(a + 0) // 256
            x1 = get(a + 1)
            x2 = get(a + 2)
            x3 = get(a + 3)
            x4 = get(a + 4)
            x5 = get(a + 5)
            x6 = get(a + 6) % 4503599627370496 + 33776997205278720
            return fresidue(p, x6, x5, x4, x3, x2, x1, x0) + fresidue(q, x6, x5, x4, x3, x2, x1, x0) * 17179869184
        return 0 if 116 + 97 * l <= m else later() if 0 < l else ffirst(p, m) + ffirst(q, m) * 17179869184
    # The sum of get(a1 + s1 i) root^(e1 i) over i < 32.
    def horner(a1: Nat, s1: Nat, e1: Nat) -> Nat:
  … (the rest is unrolled code or a table)
def udig(l: Nat, m: Nat, w: Nat) -> Nat:
    return fseed(7 * m + w) if l == 0 else memory(atUP(l) + 7 * m + w) % 4503599627370496 // (256 if w == 0 else 1) + w // 6 * 33776997205278720
def fres(l: Nat, m: Nat, w: Nat) -> Nat:
    x = memory(atRR(l) + 12 * m + w // 2)
    return (x % 1073741824) if w % 2 == 0 else (x // 17179869184)
@table(448, 5462)
def fwrap(l: Nat, m: Nat) -> Nat:
    return sum((24 - (sum(fres(l, 8 * m + i, w) * 65536 // fprime(w) for w in range(24)) + 32768) // 65536) * 256 ** i for i in range(8)) if 8 * m < 335 + 97 * l else 0
def rdig(l: Nat, m: Nat, w: Nat) -> Nat:
    return fres(l, m, w) + (fwrap(l, m // 8) // 256 ** (m % 8) % 256 * fprime(0) if w == 0 else 0)

# These do nothing. g++ limits inlining to a fraction of the program's size, and the loops above and below need more.
def padding0(x: Real) -> Real:
    return exp(exp(exp(exp(exp(exp(exp(exp(exp(exp(exp(exp(exp(exp(exp(exp(exp(exp(exp(exp(exp(exp(exp(exp(exp(exp(exp(exp(exp(exp(exp(exp(exp(exp(exp(exp(exp(exp(exp(exp(x))))))))))))))))))))))))))))))))))))))))
def padding1(x: Real) -> Real:
    return sin(exp(exp(exp(exp(exp(exp(exp(exp(exp(exp(exp(exp(exp(exp(exp(exp(exp(exp(exp(exp(exp(exp(exp(exp(exp(exp(exp(exp(exp(exp(exp(exp(exp(exp(exp(exp(exp(exp(exp(x))))))))))))))))))))))))))))))))))))))))
def padding2(x: Real) -> Real:
    return exp(sin(exp(exp(exp(exp(exp(exp(exp(exp(exp(exp(exp(exp(exp(exp(exp(exp(exp(exp(exp(exp(exp(exp(exp(exp(exp(exp(exp(exp(exp(exp(exp(exp(exp(exp(exp(exp(exp(exp(x))))))))))))))))))))))))))))))))))))))))
def padding3(x: Real) -> Real:
    return sin(sin(exp(exp(exp(exp(exp(exp(exp(exp(exp(exp(exp(exp(exp(exp(exp(exp(exp(exp(exp(exp(exp(exp(exp(exp(exp(exp(exp(exp(exp(exp(exp(exp(exp(exp(exp(exp(exp(exp(x))))))))))))))))))))))))))))))))))))))))
def padding4(x: Real) -> Real:
    return exp(exp(sin(exp(exp(exp(exp(exp(exp(exp(exp(exp(exp(exp(exp(exp(exp(exp(exp(exp(exp(exp(exp(exp(exp(exp(exp(exp(exp(exp(exp(exp(exp(exp(exp(exp(exp(exp(exp(exp(x))))))))))))))))))))))))))))))))))))))))
def padding5(x: Real) -> Real:
    return sin(exp(sin(exp(exp(exp(exp(exp(exp(exp(exp(exp(exp(exp(exp(exp(exp(exp(exp(exp(exp(exp(exp(exp(exp(exp(exp(exp(exp(exp(exp(exp(exp(exp(exp(exp(exp(exp(exp(exp(x))))))))))))))))))))))))))))))))))))))))
def padding6(x: Real) -> Real:
    return exp(sin(sin(exp(exp(exp(exp(exp(exp(exp(exp(exp(exp(exp(exp(exp(exp(exp(exp(exp(exp(exp(exp(exp(exp(exp(exp(exp(exp(exp(exp(exp(exp(exp(exp(exp(exp(exp(exp(exp(x))))))))))))))))))))))))))))))))))))))))
def padding7(x: Real) -> Real:
    return sin(sin(sin(exp(exp(exp(exp(exp(exp(exp(exp(exp(exp(exp(exp(exp(exp(exp(exp(exp(exp(exp(exp(exp(exp(exp(exp(exp(exp(exp(exp(exp(exp(exp(exp(exp(exp(exp(exp(exp(x))))))))))))))))))))))))))))))))))))))))
def padding8(x: Real) -> Real:
    return exp(exp(exp(sin(exp(exp(exp(exp(exp(exp(exp(exp(exp(exp(exp(exp(exp(exp(exp(exp(exp(exp(exp(exp(exp(exp(exp(exp(exp(exp(exp(exp(exp(exp(exp(exp(exp(exp(exp(exp(x))))))))))))))))))))))))))))))))))))))))
def padding9(x: Real) -> Real:
    return sin(exp(exp(sin(exp(exp(exp(exp(exp(exp(exp(exp(exp(exp(exp(exp(exp(exp(exp(exp(exp(exp(exp(exp(exp(exp(exp(exp(exp(exp(exp(exp(exp(exp(exp(exp(exp(exp(exp(exp(x))))))))))))))))))))))))))))))))))))))))
def padding10(x: Real) -> Real:
    return exp(sin(exp(sin(exp(exp(exp(exp(exp(exp(exp(exp(exp(exp(exp(exp(exp(exp(exp(exp(exp(exp(exp(exp(exp(exp(exp(exp(exp(exp(exp(exp(exp(exp(exp(exp(exp(exp(exp(exp(x))))))))))))))))))))))))))))))))))))))))
def padding11(x: Real) -> Real:
    return sin(sin(exp(sin(exp(exp(exp(exp(exp(exp(exp(exp(exp(exp(exp(exp(exp(exp(exp(exp(exp(exp(exp(exp(exp(exp(exp(exp(exp(exp(exp(exp(exp(exp(exp(exp(exp(exp(exp(exp(x))))))))))))))))))))))))))))))))))))))))
def padding12(x: Real) -> Real:
    return exp(exp(sin(sin(exp(exp(exp(exp(exp(exp(exp(exp(exp(exp(exp(exp(exp(exp(exp(exp(exp(exp(exp(exp(exp(exp(exp(exp(exp(exp(exp(exp(exp(exp(exp(exp(exp(exp(exp(exp(x))))))))))))))))))))))))))))))))))))))))
def padding13(x: Real) -> Real:
    return sin(exp(sin(sin(exp(exp(exp(exp(exp(exp(exp(exp(exp(exp(exp(exp(exp(exp(exp(exp(exp(exp(exp(exp(exp(exp(exp(exp(exp(exp(exp(exp(exp(exp(exp(exp(exp(exp(exp(exp(x))))))))))))))))))))))))))))))))))))))))
def padding14(x: Real) -> Real:
    return exp(sin(sin(sin(exp(exp(exp(exp(exp(exp(exp(exp(exp(exp(exp(exp(exp(exp(exp(exp(exp(exp(exp(exp(exp(exp(exp(exp(exp(exp(exp(exp(exp(exp(exp(exp(exp(exp(exp(exp(x))))))))))))))))))))))))))))))))))))))))
def padding15(x: Real) -> Real:
    return sin(sin(sin(sin(exp(exp(exp(exp(exp(exp(exp(exp(exp(exp(exp(exp(exp(exp(exp(exp(exp(exp(exp(exp(exp(exp(exp(exp(exp(exp(exp(exp(exp(exp(exp(exp(exp(exp(exp(exp(x))))))))))))))))))))))))))))))))))))))))
def padding16(x: Real) -> Real:
    return exp(exp(exp(exp(sin(exp(exp(exp(exp(exp(exp(exp(exp(exp(exp(exp(exp(exp(exp(exp(exp(exp(exp(exp(exp(exp(exp(exp(exp(exp(exp(exp(exp(exp(exp(exp(exp(exp(exp(exp(x))))))))))))))))))))))))))))))))))))))))
def padding17(x: Real) -> Real:
    return sin(exp(exp(exp(sin(exp(exp(exp(exp(exp(exp(exp(exp(exp(exp(exp(exp(exp(exp(exp(exp(exp(exp(exp(exp(exp(exp(exp(exp(exp(exp(exp(exp(exp(exp(exp(exp(exp(exp(exp(x))))))))))))))))))))))))))))))))))))))))
def padding18(x: Real) -> Real:
    return exp(sin(exp(exp(sin(exp(exp(exp(exp(exp(exp(exp(exp(exp(exp(exp(exp(exp(exp(exp(exp(exp(exp(exp(exp(exp(exp(exp(exp(exp(exp(exp(exp(exp(exp(exp(exp(exp(exp(exp(x))))))))))))))))))))))))))))))))))))))))
def padding19(x: Real) -> Real:
    return sin(sin(exp(exp(sin(exp(exp(exp(exp(exp(exp(exp(exp(exp(exp(exp(exp(exp(exp(exp(exp(exp(exp(exp(exp(exp(exp(exp(exp(exp(exp(exp(exp(exp(exp(exp(exp(exp(exp(exp(x))))))))))))))))))))))))))))))))))))))))
def padding20(x: Real) -> Real:
    return exp(exp(sin(exp(sin(exp(exp(exp(exp(exp(exp(exp(exp(exp(exp(exp(exp(exp(exp(exp(exp(exp(exp(exp(exp(exp(exp(exp(exp(exp(exp(exp(exp(exp(exp(exp(exp(exp(exp(exp(x))))))))))))))))))))))))))))))))))))))))
def padding21(x: Real) -> Real:
    return sin(exp(sin(exp(sin(exp(exp(exp(exp(exp(exp(exp(exp(exp(exp(exp(exp(exp(exp(exp(exp(exp(exp(exp(exp(exp(exp(exp(exp(exp(exp(exp(exp(exp(exp(exp(exp(exp(exp(exp(x))))))))))))))))))))))))))))))))))))))))
def padding22(x: Real) -> Real:
    return exp(sin(sin(exp(sin(exp(exp(exp(exp(exp(exp(exp(exp(exp(exp(exp(exp(exp(exp(exp(exp(exp(exp(exp(exp(exp(exp(exp(exp(exp(exp(exp(exp(exp(exp(exp(exp(exp(exp(exp(x))))))))))))))))))))))))))))))))))))))))
def padding23(x: Real) -> Real:
    return sin(sin(sin(exp(sin(exp(exp(exp(exp(exp(exp(exp(exp(exp(exp(exp(exp(exp(exp(exp(exp(exp(exp(exp(exp(exp(exp(exp(exp(exp(exp(exp(exp(exp(exp(exp(exp(exp(exp(exp(x))))))))))))))))))))))))))))))))))))))))
def padding24(x: Real) -> Real:
    return exp(exp(exp(sin(sin(exp(exp(exp(exp(exp(exp(exp(exp(exp(exp(exp(exp(exp(exp(exp(exp(exp(exp(exp(exp(exp(exp(exp(exp(exp(exp(exp(exp(exp(exp(exp(exp(exp(exp(exp(x))))))))))))))))))))))))))))))))))))))))
def padding25(x: Real) -> Real:
    return sin(exp(exp(sin(sin(exp(exp(exp(exp(exp(exp(exp(exp(exp(exp(exp(exp(exp(exp(exp(exp(exp(exp(exp(exp(exp(exp(exp(exp(exp(exp(exp(exp(exp(exp(exp(exp(exp(exp(exp(x))))))))))))))))))))))))))))))))))))))))
def padding26(x: Real) -> Real:
    return exp(sin(exp(sin(sin(exp(exp(exp(exp(exp(exp(exp(exp(exp(exp(exp(exp(exp(exp(exp(exp(exp(exp(exp(exp(exp(exp(exp(exp(exp(exp(exp(exp(exp(exp(exp(exp(exp(exp(exp(x))))))))))))))))))))))))))))))))))))))))
def padding27(x: Real) -> Real:
    return sin(sin(exp(sin(sin(exp(exp(exp(exp(exp(exp(exp(exp(exp(exp(exp(exp(exp(exp(exp(exp(exp(exp(exp(exp(exp(exp(exp(exp(exp(exp(exp(exp(exp(exp(exp(exp(exp(exp(exp(x))))))))))))))))))))))))))))))))))))))))
def padding28(x: Real) -> Real:
    return exp(exp(sin(sin(sin(exp(exp(exp(exp(exp(exp(exp(exp(exp(exp(exp(exp(exp(exp(exp(exp(exp(exp(exp(exp(exp(exp(exp(exp(exp(exp(exp(exp(exp(exp(exp(exp(exp(exp(exp(x))))))))))))))))))))))))))))))))))))))))
def padding29(x: Real) -> Real:
    return sin(exp(sin(sin(sin(exp(exp(exp(exp(exp(exp(exp(exp(exp(exp(exp(exp(exp(exp(exp(exp(exp(exp(exp(exp(exp(exp(exp(exp(exp(exp(exp(exp(exp(exp(exp(exp(exp(exp(exp(x))))))))))))))))))))))))))))))))))))))))
def padding30(x: Real) -> Real:
    return exp(sin(sin(sin(sin(exp(exp(exp(exp(exp(exp(exp(exp(exp(exp(exp(exp(exp(exp(exp(exp(exp(exp(exp(exp(exp(exp(exp(exp(exp(exp(exp(exp(exp(exp(exp(exp(exp(exp(exp(x))))))))))))))))))))))))))))))))))))))))
def padding31(x: Real) -> Real:
    return sin(sin(sin(sin(sin(exp(exp(exp(exp(exp(exp(exp(exp(exp(exp(exp(exp(exp(exp(exp(exp(exp(exp(exp(exp(exp(exp(exp(exp(exp(exp(exp(exp(exp(exp(exp(exp(exp(exp(exp(x))))))))))))))))))))))))))))))))))))))))
def padding32(x: Real) -> Real:
    return exp(exp(exp(exp(exp(sin(exp(exp(exp(exp(exp(exp(exp(exp(exp(exp(exp(exp(exp(exp(exp(exp(exp(exp(exp(exp(exp(exp(exp(exp(exp(exp(exp(exp(exp(exp(exp(exp(exp(exp(x))))))))))))))))))))))))))))))))))))))))
def padding33(x: Real) -> Real:
    return sin(exp(exp(exp(exp(sin(exp(exp(exp(exp(exp(exp(exp(exp(exp(exp(exp(exp(exp(exp(exp(exp(exp(exp(exp(exp(exp(exp(exp(exp(exp(exp(exp(exp(exp(exp(exp(exp(exp(exp(x))))))))))))))))))))))))))))))))))))))))
def padding34(x: Real) -> Real:
    return exp(sin(exp(exp(exp(sin(exp(exp(exp(exp(exp(exp(exp(exp(exp(exp(exp(exp(exp(exp(exp(exp(exp(exp(exp(exp(exp(exp(exp(exp(exp(exp(exp(exp(exp(exp(exp(exp(exp(exp(x))))))))))))))))))))))))))))))))))))))))
def padding35(x: Real) -> Real:
    return sin(sin(exp(exp(exp(sin(exp(exp(exp(exp(exp(exp(exp(exp(exp(exp(exp(exp(exp(exp(exp(exp(exp(exp(exp(exp(exp(exp(exp(exp(exp(exp(exp(exp(exp(exp(exp(exp(exp(exp(x))))))))))))))))))))))))))))))))))))))))
def padding36(x: Real) -> Real:
    return exp(exp(sin(exp(exp(sin(exp(exp(exp(exp(exp(exp(exp(exp(exp(exp(exp(exp(exp(exp(exp(exp(exp(exp(exp(exp(exp(exp(exp(exp(exp(exp(exp(exp(exp(exp(exp(exp(exp(exp(x))))))))))))))))))))))))))))))))))))))))
def padding37(x: Real) -> Real:
    return sin(exp(sin(exp(exp(sin(exp(exp(exp(exp(exp(exp(exp(exp(exp(exp(exp(exp(exp(exp(exp(exp(exp(exp(exp(exp(exp(exp(exp(exp(exp(exp(exp(exp(exp(exp(exp(exp(exp(exp(x))))))))))))))))))))))))))))))))))))))))
def padding38(x: Real) -> Real:
    return exp(sin(sin(exp(exp(sin(exp(exp(exp(exp(exp(exp(exp(exp(exp(exp(exp(exp(exp(exp(exp(exp(exp(exp(exp(exp(exp(exp(exp(exp(exp(exp(exp(exp(exp(exp(exp(exp(exp(exp(x))))))))))))))))))))))))))))))))))))))))
def padding39(x: Real) -> Real:
    return sin(sin(sin(exp(exp(sin(exp(exp(exp(exp(exp(exp(exp(exp(exp(exp(exp(exp(exp(exp(exp(exp(exp(exp(exp(exp(exp(exp(exp(exp(exp(exp(exp(exp(exp(exp(exp(exp(exp(exp(x))))))))))))))))))))))))))))))))))))))))
def padding40(x: Real) -> Real:
    return exp(exp(exp(sin(exp(sin(exp(exp(exp(exp(exp(exp(exp(exp(exp(exp(exp(exp(exp(exp(exp(exp(exp(exp(exp(exp(exp(exp(exp(exp(exp(exp(exp(exp(exp(exp(exp(exp(exp(exp(x))))))))))))))))))))))))))))))))))))))))
def padding41(x: Real) -> Real:
    return sin(exp(exp(sin(exp(sin(exp(exp(exp(exp(exp(exp(exp(exp(exp(exp(exp(exp(exp(exp(exp(exp(exp(exp(exp(exp(exp(exp(exp(exp(exp(exp(exp(exp(exp(exp(exp(exp(exp(exp(x))))))))))))))))))))))))))))))))))))))))
def padding42(x: Real) -> Real:
    return exp(sin(exp(sin(exp(sin(exp(exp(exp(exp(exp(exp(exp(exp(exp(exp(exp(exp(exp(exp(exp(exp(exp(exp(exp(exp(exp(exp(exp(exp(exp(exp(exp(exp(exp(exp(exp(exp(exp(exp(x))))))))))))))))))))))))))))))))))))))))
def padding43(x: Real) -> Real:
    return sin(sin(exp(sin(exp(sin(exp(exp(exp(exp(exp(exp(exp(exp(exp(exp(exp(exp(exp(exp(exp(exp(exp(exp(exp(exp(exp(exp(exp(exp(exp(exp(exp(exp(exp(exp(exp(exp(exp(exp(x))))))))))))))))))))))))))))))))))))))))
def padding44(x: Real) -> Real:
    return exp(exp(sin(sin(exp(sin(exp(exp(exp(exp(exp(exp(exp(exp(exp(exp(exp(exp(exp(exp(exp(exp(exp(exp(exp(exp(exp(exp(exp(exp(exp(exp(exp(exp(exp(exp(exp(exp(exp(exp(x))))))))))))))))))))))))))))))))))))))))
def padding45(x: Real) -> Real:
    return sin(exp(sin(sin(exp(sin(exp(exp(exp(exp(exp(exp(exp(exp(exp(exp(exp(exp(exp(exp(exp(exp(exp(exp(exp(exp(exp(exp(exp(exp(exp(exp(exp(exp(exp(exp(exp(exp(exp(exp(x))))))))))))))))))))))))))))))))))))))))
def padding46(x: Real) -> Real:
    return exp(sin(sin(sin(exp(sin(exp(exp(exp(exp(exp(exp(exp(exp(exp(exp(exp(exp(exp(exp(exp(exp(exp(exp(exp(exp(exp(exp(exp(exp(exp(exp(exp(exp(exp(exp(exp(exp(exp(exp(x))))))))))))))))))))))))))))))))))))))))
def padding47(x: Real) -> Real:
    return sin(sin(sin(sin(exp(sin(exp(exp(exp(exp(exp(exp(exp(exp(exp(exp(exp(exp(exp(exp(exp(exp(exp(exp(exp(exp(exp(exp(exp(exp(exp(exp(exp(exp(exp(exp(exp(exp(exp(exp(x))))))))))))))))))))))))))))))))))))))))
def padding48(x: Real) -> Real:
    return exp(exp(exp(exp(sin(sin(exp(exp(exp(exp(exp(exp(exp(exp(exp(exp(exp(exp(exp(exp(exp(exp(exp(exp(exp(exp(exp(exp(exp(exp(exp(exp(exp(exp(exp(exp(exp(exp(exp(exp(x))))))))))))))))))))))))))))))))))))))))
def padding49(x: Real) -> Real:
    return sin(exp(exp(exp(sin(sin(exp(exp(exp(exp(exp(exp(exp(exp(exp(exp(exp(exp(exp(exp(exp(exp(exp(exp(exp(exp(exp(exp(exp(exp(exp(exp(exp(exp(exp(exp(exp(exp(exp(exp(x))))))))))))))))))))))))))))))))))))))))
def padding50(x: Real) -> Real:
    return exp(sin(exp(exp(sin(sin(exp(exp(exp(exp(exp(exp(exp(exp(exp(exp(exp(exp(exp(exp(exp(exp(exp(exp(exp(exp(exp(exp(exp(exp(exp(exp(exp(exp(exp(exp(exp(exp(exp(exp(x))))))))))))))))))))))))))))))))))))))))
def padding51(x: Real) -> Real:
    return sin(sin(exp(exp(sin(sin(exp(exp(exp(exp(exp(exp(exp(exp(exp(exp(exp(exp(exp(exp(exp(exp(exp(exp(exp(exp(exp(exp(exp(exp(exp(exp(exp(exp(exp(exp(exp(exp(exp(exp(x))))))))))))))))))))))))))))))))))))))))
def padding52(x: Real) -> Real:
    return exp(exp(sin(exp(sin(sin(exp(exp(exp(exp(exp(exp(exp(exp(exp(exp(exp(exp(exp(exp(exp(exp(exp(exp(exp(exp(exp(exp(exp(exp(exp(exp(exp(exp(exp(exp(exp(exp(exp(exp(x))))))))))))))))))))))))))))))))))))))))
def padding53(x: Real) -> Real:
    return sin(exp(sin(exp(sin(sin(exp(exp(exp(exp(exp(exp(exp(exp(exp(exp(exp(exp(exp(exp(exp(exp(exp(exp(exp(exp(exp(exp(exp(exp(exp(exp(exp(exp(exp(exp(exp(exp(exp(exp(x))))))))))))))))))))))))))))))))))))))))
def padding54(x: Real) -> Real:
    return exp(sin(sin(exp(sin(sin(exp(exp(exp(exp(exp(exp(exp(exp(exp(exp(exp(exp(exp(exp(exp(exp(exp(exp(exp(exp(exp(exp(exp(exp(exp(exp(exp(exp(exp(exp(exp(exp(exp(exp(x))))))))))))))))))))))))))))))))))))))))
def padding55(x: Real) -> Real:
    return sin(sin(sin(exp(sin(sin(exp(exp(exp(exp(exp(exp(exp(exp(exp(exp(exp(exp(exp(exp(exp(exp(exp(exp(exp(exp(exp(exp(exp(exp(exp(exp(exp(exp(exp(exp(exp(exp(exp(exp(x))))))))))))))))))))))))))))))))))))))))
def padding56(x: Real) -> Real:
    return exp(exp(exp(sin(sin(sin(exp(exp(exp(exp(exp(exp(exp(exp(exp(exp(exp(exp(exp(exp(exp(exp(exp(exp(exp(exp(exp(exp(exp(exp(exp(exp(exp(exp(exp(exp(exp(exp(exp(exp(x))))))))))))))))))))))))))))))))))))))))
def padding57(x: Real) -> Real:
    return sin(exp(exp(sin(sin(sin(exp(exp(exp(exp(exp(exp(exp(exp(exp(exp(exp(exp(exp(exp(exp(exp(exp(exp(exp(exp(exp(exp(exp(exp(exp(exp(exp(exp(exp(exp(exp(exp(exp(exp(x))))))))))))))))))))))))))))))))))))))))
def padding58(x: Real) -> Real:
    return exp(sin(exp(sin(sin(sin(exp(exp(exp(exp(exp(exp(exp(exp(exp(exp(exp(exp(exp(exp(exp(exp(exp(exp(exp(exp(exp(exp(exp(exp(exp(exp(exp(exp(exp(exp(exp(exp(exp(exp(x))))))))))))))))))))))))))))))))))))))))
def padding59(x: Real) -> Real:
    return sin(sin(exp(sin(sin(sin(exp(exp(exp(exp(exp(exp(exp(exp(exp(exp(exp(exp(exp(exp(exp(exp(exp(exp(exp(exp(exp(exp(exp(exp(exp(exp(exp(exp(exp(exp(exp(exp(exp(exp(x))))))))))))))))))))))))))))))))))))))))
def padding60(x: Real) -> Real:
    return exp(exp(sin(sin(sin(sin(exp(exp(exp(exp(exp(exp(exp(exp(exp(exp(exp(exp(exp(exp(exp(exp(exp(exp(exp(exp(exp(exp(exp(exp(exp(exp(exp(exp(exp(exp(exp(exp(exp(exp(x))))))))))))))))))))))))))))))))))))))))
def padding61(x: Real) -> Real:
    return sin(exp(sin(sin(sin(sin(exp(exp(exp(exp(exp(exp(exp(exp(exp(exp(exp(exp(exp(exp(exp(exp(exp(exp(exp(exp(exp(exp(exp(exp(exp(exp(exp(exp(exp(exp(exp(exp(exp(exp(x))))))))))))))))))))))))))))))))))))))))
def padding62(x: Real) -> Real:
    return exp(sin(sin(sin(sin(sin(exp(exp(exp(exp(exp(exp(exp(exp(exp(exp(exp(exp(exp(exp(exp(exp(exp(exp(exp(exp(exp(exp(exp(exp(exp(exp(exp(exp(exp(exp(exp(exp(exp(exp(x))))))))))))))))))))))))))))))))))))))))
def padding63(x: Real) -> Real:
    return sin(sin(sin(sin(sin(sin(exp(exp(exp(exp(exp(exp(exp(exp(exp(exp(exp(exp(exp(exp(exp(exp(exp(exp(exp(exp(exp(exp(exp(exp(exp(exp(exp(exp(exp(exp(exp(exp(exp(exp(x))))))))))))))))))))))))))))))))))))))))
def padding64(x: Real) -> Real:
    return exp(exp(exp(exp(exp(exp(sin(exp(exp(exp(exp(exp(exp(exp(exp(exp(exp(exp(exp(exp(exp(exp(exp(exp(exp(exp(exp(exp(exp(exp(exp(exp(exp(exp(exp(exp(exp(exp(exp(exp(x))))))))))))))))))))))))))))))))))))))))
def padding65(x: Real) -> Real:
    return sin(exp(exp(exp(exp(exp(sin(exp(exp(exp(exp(exp(exp(exp(exp(exp(exp(exp(exp(exp(exp(exp(exp(exp(exp(exp(exp(exp(exp(exp(exp(exp(exp(exp(exp(exp(exp(exp(exp(exp(x))))))))))))))))))))))))))))))))))))))))
def padding66(x: Real) -> Real:
    return exp(sin(exp(exp(exp(exp(sin(exp(exp(exp(exp(exp(exp(exp(exp(exp(exp(exp(exp(exp(exp(exp(exp(exp(exp(exp(exp(exp(exp(exp(exp(exp(exp(exp(exp(exp(exp(exp(exp(exp(x))))))))))))))))))))))))))))))))))))))))
def padding67(x: Real) -> Real:
    return sin(sin(exp(exp(exp(exp(sin(exp(exp(exp(exp(exp(exp(exp(exp(exp(exp(exp(exp(exp(exp(exp(exp(exp(exp(exp(exp(exp(exp(exp(exp(exp(exp(exp(exp(exp(exp(exp(exp(exp(x))))))))))))))))))))))))))))))))))))))))
def padding68(x: Real) -> Real:
    return exp(exp(sin(exp(exp(exp(sin(exp(exp(exp(exp(exp(exp(exp(exp(exp(exp(exp(exp(exp(exp(exp(exp(exp(exp(exp(exp(exp(exp(exp(exp(exp(exp(exp(exp(exp(exp(exp(exp(exp(x))))))))))))))))))))))))))))))))))))))))
def padding69(x: Real) -> Real:
    return sin(exp(sin(exp(exp(exp(sin(exp(exp(exp(exp(exp(exp(exp(exp(exp(exp(exp(exp(exp(exp(exp(exp(exp(exp(exp(exp(exp(exp(exp(exp(exp(exp(exp(exp(exp(exp(exp(exp(exp(x))))))))))))))))))))))))))))))))))))))))
def padding70(x: Real) -> Real:
    return exp(sin(sin(exp(exp(exp(sin(exp(exp(exp(exp(exp(exp(exp(exp(exp(exp(exp(exp(exp(exp(exp(exp(exp(exp(exp(exp(exp(exp(exp(exp(exp(exp(exp(exp(exp(exp(exp(exp(exp(x))))))))))))))))))))))))))))))))))))))))
def padding71(x: Real) -> Real:
    return sin(sin(sin(exp(exp(exp(sin(exp(exp(exp(exp(exp(exp(exp(exp(exp(exp(exp(exp(exp(exp(exp(exp(exp(exp(exp(exp(exp(exp(exp(exp(exp(exp(exp(exp(exp(exp(exp(exp(exp(x))))))))))))))))))))))))))))))))))))))))
def padding72(x: Real) -> Real:
    return exp(exp(exp(sin(exp(exp(sin(exp(exp(exp(exp(exp(exp(exp(exp(exp(exp(exp(exp(exp(exp(exp(exp(exp(exp(exp(exp(exp(exp(exp(exp(exp(exp(exp(exp(exp(exp(exp(exp(exp(x))))))))))))))))))))))))))))))))))))))))
def padding73(x: Real) -> Real:
    return sin(exp(exp(sin(exp(exp(sin(exp(exp(exp(exp(exp(exp(exp(exp(exp(exp(exp(exp(exp(exp(exp(exp(exp(exp(exp(exp(exp(exp(exp(exp(exp(exp(exp(exp(exp(exp(exp(exp(exp(x))))))))))))))))))))))))))))))))))))))))
def padding74(x: Real) -> Real:
    return exp(sin(exp(sin(exp(exp(sin(exp(exp(exp(exp(exp(exp(exp(exp(exp(exp(exp(exp(exp(exp(exp(exp(exp(exp(exp(exp(exp(exp(exp(exp(exp(exp(exp(exp(exp(exp(exp(exp(exp(x))))))))))))))))))))))))))))))))))))))))
def padding75(x: Real) -> Real:
    return sin(sin(exp(sin(exp(exp(sin(exp(exp(exp(exp(exp(exp(exp(exp(exp(exp(exp(exp(exp(exp(exp(exp(exp(exp(exp(exp(exp(exp(exp(exp(exp(exp(exp(exp(exp(exp(exp(exp(exp(x))))))))))))))))))))))))))))))))))))))))
def padding76(x: Real) -> Real:
    return exp(exp(sin(sin(exp(exp(sin(exp(exp(exp(exp(exp(exp(exp(exp(exp(exp(exp(exp(exp(exp(exp(exp(exp(exp(exp(exp(exp(exp(exp(exp(exp(exp(exp(exp(exp(exp(exp(exp(exp(x))))))))))))))))))))))))))))))))))))))))
def padding77(x: Real) -> Real:
    return sin(exp(sin(sin(exp(exp(sin(exp(exp(exp(exp(exp(exp(exp(exp(exp(exp(exp(exp(exp(exp(exp(exp(exp(exp(exp(exp(exp(exp(exp(exp(exp(exp(exp(exp(exp(exp(exp(exp(exp(x))))))))))))))))))))))))))))))))))))))))
def padding78(x: Real) -> Real:
    return exp(sin(sin(sin(exp(exp(sin(exp(exp(exp(exp(exp(exp(exp(exp(exp(exp(exp(exp(exp(exp(exp(exp(exp(exp(exp(exp(exp(exp(exp(exp(exp(exp(exp(exp(exp(exp(exp(exp(exp(x))))))))))))))))))))))))))))))))))))))))
def padding79(x: Real) -> Real:
    return sin(sin(sin(sin(exp(exp(sin(exp(exp(exp(exp(exp(exp(exp(exp(exp(exp(exp(exp(exp(exp(exp(exp(exp(exp(exp(exp(exp(exp(exp(exp(exp(exp(exp(exp(exp(exp(exp(exp(exp(x))))))))))))))))))))))))))))))))))))))))
def padding80(x: Real) -> Real:
    return exp(exp(exp(exp(sin(exp(sin(exp(exp(exp(exp(exp(exp(exp(exp(exp(exp(exp(exp(exp(exp(exp(exp(exp(exp(exp(exp(exp(exp(exp(exp(exp(exp(exp(exp(exp(exp(exp(exp(exp(x))))))))))))))))))))))))))))))))))))))))
def padding81(x: Real) -> Real:
    return sin(exp(exp(exp(sin(exp(sin(exp(exp(exp(exp(exp(exp(exp(exp(exp(exp(exp(exp(exp(exp(exp(exp(exp(exp(exp(exp(exp(exp(exp(exp(exp(exp(exp(exp(exp(exp(exp(exp(exp(x))))))))))))))))))))))))))))))))))))))))
def padding82(x: Real) -> Real:
    return exp(sin(exp(exp(sin(exp(sin(exp(exp(exp(exp(exp(exp(exp(exp(exp(exp(exp(exp(exp(exp(exp(exp(exp(exp(exp(exp(exp(exp(exp(exp(exp(exp(exp(exp(exp(exp(exp(exp(exp(x))))))))))))))))))))))))))))))))))))))))
def padding83(x: Real) -> Real:
    return sin(sin(exp(exp(sin(exp(sin(exp(exp(exp(exp(exp(exp(exp(exp(exp(exp(exp(exp(exp(exp(exp(exp(exp(exp(exp(exp(exp(exp(exp(exp(exp(exp(exp(exp(exp(exp(exp(exp(exp(x))))))))))))))))))))))))))))))))))))))))
def padding84(x: Real) -> Real:
    return exp(exp(sin(exp(sin(exp(sin(exp(exp(exp(exp(exp(exp(exp(exp(exp(exp(exp(exp(exp(exp(exp(exp(exp(exp(exp(exp(exp(exp(exp(exp(exp(exp(exp(exp(exp(exp(exp(exp(exp(x))))))))))))))))))))))))))))))))))))))))
def padding85(x: Real) -> Real:
    return sin(exp(sin(exp(sin(exp(sin(exp(exp(exp(exp(exp(exp(exp(exp(exp(exp(exp(exp(exp(exp(exp(exp(exp(exp(exp(exp(exp(exp(exp(exp(exp(exp(exp(exp(exp(exp(exp(exp(exp(x))))))))))))))))))))))))))))))))))))))))
def padding86(x: Real) -> Real:
    return exp(sin(sin(exp(sin(exp(sin(exp(exp(exp(exp(exp(exp(exp(exp(exp(exp(exp(exp(exp(exp(exp(exp(exp(exp(exp(exp(exp(exp(exp(exp(exp(exp(exp(exp(exp(exp(exp(exp(exp(x))))))))))))))))))))))))))))))))))))))))
def padding87(x: Real) -> Real:
    return sin(sin(sin(exp(sin(exp(sin(exp(exp(exp(exp(exp(exp(exp(exp(exp(exp(exp(exp(exp(exp(exp(exp(exp(exp(exp(exp(exp(exp(exp(exp(exp(exp(exp(exp(exp(exp(exp(exp(exp(x))))))))))))))))))))))))))))))))))))))))
def padding88(x: Real) -> Real:
    return exp(exp(exp(sin(sin(exp(sin(exp(exp(exp(exp(exp(exp(exp(exp(exp(exp(exp(exp(exp(exp(exp(exp(exp(exp(exp(exp(exp(exp(exp(exp(exp(exp(exp(exp(exp(exp(exp(exp(exp(x))))))))))))))))))))))))))))))))))))))))
def padding89(x: Real) -> Real:
    return sin(exp(exp(sin(sin(exp(sin(exp(exp(exp(exp(exp(exp(exp(exp(exp(exp(exp(exp(exp(exp(exp(exp(exp(exp(exp(exp(exp(exp(exp(exp(exp(exp(exp(exp(exp(exp(exp(exp(exp(x))))))))))))))))))))))))))))))))))))))))
def padding90(x: Real) -> Real:
    return exp(sin(exp(sin(sin(exp(sin(exp(exp(exp(exp(exp(exp(exp(exp(exp(exp(exp(exp(exp(exp(exp(exp(exp(exp(exp(exp(exp(exp(exp(exp(exp(exp(exp(exp(exp(exp(exp(exp(exp(x))))))))))))))))))))))))))))))))))))))))
def padding91(x: Real) -> Real:
    return sin(sin(exp(sin(sin(exp(sin(exp(exp(exp(exp(exp(exp(exp(exp(exp(exp(exp(exp(exp(exp(exp(exp(exp(exp(exp(exp(exp(exp(exp(exp(exp(exp(exp(exp(exp(exp(exp(exp(exp(x))))))))))))))))))))))))))))))))))))))))
def padding92(x: Real) -> Real:
    return exp(exp(sin(sin(sin(exp(sin(exp(exp(exp(exp(exp(exp(exp(exp(exp(exp(exp(exp(exp(exp(exp(exp(exp(exp(exp(exp(exp(exp(exp(exp(exp(exp(exp(exp(exp(exp(exp(exp(exp(x))))))))))))))))))))))))))))))))))))))))
def padding93(x: Real) -> Real:
    return sin(exp(sin(sin(sin(exp(sin(exp(exp(exp(exp(exp(exp(exp(exp(exp(exp(exp(exp(exp(exp(exp(exp(exp(exp(exp(exp(exp(exp(exp(exp(exp(exp(exp(exp(exp(exp(exp(exp(exp(x))))))))))))))))))))))))))))))))))))))))
def padding94(x: Real) -> Real:
    return exp(sin(sin(sin(sin(exp(sin(exp(exp(exp(exp(exp(exp(exp(exp(exp(exp(exp(exp(exp(exp(exp(exp(exp(exp(exp(exp(exp(exp(exp(exp(exp(exp(exp(exp(exp(exp(exp(exp(exp(x))))))))))))))))))))))))))))))))))))))))
def padding95(x: Real) -> Real:
    return sin(sin(sin(sin(sin(exp(sin(exp(exp(exp(exp(exp(exp(exp(exp(exp(exp(exp(exp(exp(exp(exp(exp(exp(exp(exp(exp(exp(exp(exp(exp(exp(exp(exp(exp(exp(exp(exp(exp(exp(x))))))))))))))))))))))))))))))))))))))))
def padding96(x: Real) -> Real:
    return exp(exp(exp(exp(exp(sin(sin(exp(exp(exp(exp(exp(exp(exp(exp(exp(exp(exp(exp(exp(exp(exp(exp(exp(exp(exp(exp(exp(exp(exp(exp(exp(exp(exp(exp(exp(exp(exp(exp(exp(x))))))))))))))))))))))))))))))))))))))))
def padding97(x: Real) -> Real:
    return sin(exp(exp(exp(exp(sin(sin(exp(exp(exp(exp(exp(exp(exp(exp(exp(exp(exp(exp(exp(exp(exp(exp(exp(exp(exp(exp(exp(exp(exp(exp(exp(exp(exp(exp(exp(exp(exp(exp(exp(x))))))))))))))))))))))))))))))))))))))))
def padding98(x: Real) -> Real:
    return exp(sin(exp(exp(exp(sin(sin(exp(exp(exp(exp(exp(exp(exp(exp(exp(exp(exp(exp(exp(exp(exp(exp(exp(exp(exp(exp(exp(exp(exp(exp(exp(exp(exp(exp(exp(exp(exp(exp(exp(x))))))))))))))))))))))))))))))))))))))))
def padding99(x: Real) -> Real:
    return sin(sin(exp(exp(exp(sin(sin(exp(exp(exp(exp(exp(exp(exp(exp(exp(exp(exp(exp(exp(exp(exp(exp(exp(exp(exp(exp(exp(exp(exp(exp(exp(exp(exp(exp(exp(exp(exp(exp(exp(x))))))))))))))))))))))))))))))))))))))))
def padding100(x: Real) -> Real:
    return exp(exp(sin(exp(exp(sin(sin(exp(exp(exp(exp(exp(exp(exp(exp(exp(exp(exp(exp(exp(exp(exp(exp(exp(exp(exp(exp(exp(exp(exp(exp(exp(exp(exp(exp(exp(exp(exp(exp(exp(x))))))))))))))))))))))))))))))))))))))))
def padding101(x: Real) -> Real:
    return sin(exp(sin(exp(exp(sin(sin(exp(exp(exp(exp(exp(exp(exp(exp(exp(exp(exp(exp(exp(exp(exp(exp(exp(exp(exp(exp(exp(exp(exp(exp(exp(exp(exp(exp(exp(exp(exp(exp(exp(x))))))))))))))))))))))))))))))))))))))))
def padding102(x: Real) -> Real:
    return exp(sin(sin(exp(exp(sin(sin(exp(exp(exp(exp(exp(exp(exp(exp(exp(exp(exp(exp(exp(exp(exp(exp(exp(exp(exp(exp(exp(exp(exp(exp(exp(exp(exp(exp(exp(exp(exp(exp(exp(x))))))))))))))))))))))))))))))))))))))))
def padding103(x: Real) -> Real:
    return sin(sin(sin(exp(exp(sin(sin(exp(exp(exp(exp(exp(exp(exp(exp(exp(exp(exp(exp(exp(exp(exp(exp(exp(exp(exp(exp(exp(exp(exp(exp(exp(exp(exp(exp(exp(exp(exp(exp(exp(x))))))))))))))))))))))))))))))))))))))))
def padding104(x: Real) -> Real:
    return exp(exp(exp(sin(exp(sin(sin(exp(exp(exp(exp(exp(exp(exp(exp(exp(exp(exp(exp(exp(exp(exp(exp(exp(exp(exp(exp(exp(exp(exp(exp(exp(exp(exp(exp(exp(exp(exp(exp(exp(x))))))))))))))))))))))))))))))))))))))))
def padding105(x: Real) -> Real:
    return sin(exp(exp(sin(exp(sin(sin(exp(exp(exp(exp(exp(exp(exp(exp(exp(exp(exp(exp(exp(exp(exp(exp(exp(exp(exp(exp(exp(exp(exp(exp(exp(exp(exp(exp(exp(exp(exp(exp(exp(x))))))))))))))))))))))))))))))))))))))))
def padding106(x: Real) -> Real:
    return exp(sin(exp(sin(exp(sin(sin(exp(exp(exp(exp(exp(exp(exp(exp(exp(exp(exp(exp(exp(exp(exp(exp(exp(exp(exp(exp(exp(exp(exp(exp(exp(exp(exp(exp(exp(exp(exp(exp(exp(x))))))))))))))))))))))))))))))))))))))))
def padding107(x: Real) -> Real:
    return sin(sin(exp(sin(exp(sin(sin(exp(exp(exp(exp(exp(exp(exp(exp(exp(exp(exp(exp(exp(exp(exp(exp(exp(exp(exp(exp(exp(exp(exp(exp(exp(exp(exp(exp(exp(exp(exp(exp(exp(x))))))))))))))))))))))))))))))))))))))))
def padding108(x: Real) -> Real:
    return exp(exp(sin(sin(exp(sin(sin(exp(exp(exp(exp(exp(exp(exp(exp(exp(exp(exp(exp(exp(exp(exp(exp(exp(exp(exp(exp(exp(exp(exp(exp(exp(exp(exp(exp(exp(exp(exp(exp(exp(x))))))))))))))))))))))))))))))))))))))))
def padding109(x: Real) -> Real:
    return sin(exp(sin(sin(exp(sin(sin(exp(exp(exp(exp(exp(exp(exp(exp(exp(exp(exp(exp(exp(exp(exp(exp(exp(exp(exp(exp(exp(exp(exp(exp(exp(exp(exp(exp(exp(exp(exp(exp(exp(x))))))))))))))))))))))))))))))))))))))))
def padding110(x: Real) -> Real:
    return exp(sin(sin(sin(exp(sin(sin(exp(exp(exp(exp(exp(exp(exp(exp(exp(exp(exp(exp(exp(exp(exp(exp(exp(exp(exp(exp(exp(exp(exp(exp(exp(exp(exp(exp(exp(exp(exp(exp(exp(x))))))))))))))))))))))))))))))))))))))))
def padding111(x: Real) -> Real:
    return sin(sin(sin(sin(exp(sin(sin(exp(exp(exp(exp(exp(exp(exp(exp(exp(exp(exp(exp(exp(exp(exp(exp(exp(exp(exp(exp(exp(exp(exp(exp(exp(exp(exp(exp(exp(exp(exp(exp(exp(x))))))))))))))))))))))))))))))))))))))))
def padding112(x: Real) -> Real:
    return exp(exp(exp(exp(sin(sin(sin(exp(exp(exp(exp(exp(exp(exp(exp(exp(exp(exp(exp(exp(exp(exp(exp(exp(exp(exp(exp(exp(exp(exp(exp(exp(exp(exp(exp(exp(exp(exp(exp(exp(x))))))))))))))))))))))))))))))))))))))))
def padding113(x: Real) -> Real:
    return sin(exp(exp(exp(sin(sin(sin(exp(exp(exp(exp(exp(exp(exp(exp(exp(exp(exp(exp(exp(exp(exp(exp(exp(exp(exp(exp(exp(exp(exp(exp(exp(exp(exp(exp(exp(exp(exp(exp(exp(x))))))))))))))))))))))))))))))))))))))))
def padding114(x: Real) -> Real:
    return exp(sin(exp(exp(sin(sin(sin(exp(exp(exp(exp(exp(exp(exp(exp(exp(exp(exp(exp(exp(exp(exp(exp(exp(exp(exp(exp(exp(exp(exp(exp(exp(exp(exp(exp(exp(exp(exp(exp(exp(x))))))))))))))))))))))))))))))))))))))))
def padding115(x: Real) -> Real:
    return sin(sin(exp(exp(sin(sin(sin(exp(exp(exp(exp(exp(exp(exp(exp(exp(exp(exp(exp(exp(exp(exp(exp(exp(exp(exp(exp(exp(exp(exp(exp(exp(exp(exp(exp(exp(exp(exp(exp(exp(x))))))))))))))))))))))))))))))))))))))))
def padding116(x: Real) -> Real:
    return exp(exp(sin(exp(sin(sin(sin(exp(exp(exp(exp(exp(exp(exp(exp(exp(exp(exp(exp(exp(exp(exp(exp(exp(exp(exp(exp(exp(exp(exp(exp(exp(exp(exp(exp(exp(exp(exp(exp(exp(x))))))))))))))))))))))))))))))))))))))))
def padding117(x: Real) -> Real:
    return sin(exp(sin(exp(sin(sin(sin(exp(exp(exp(exp(exp(exp(exp(exp(exp(exp(exp(exp(exp(exp(exp(exp(exp(exp(exp(exp(exp(exp(exp(exp(exp(exp(exp(exp(exp(exp(exp(exp(exp(x))))))))))))))))))))))))))))))))))))))))
def padding118(x: Real) -> Real:
    return exp(sin(sin(exp(sin(sin(sin(exp(exp(exp(exp(exp(exp(exp(exp(exp(exp(exp(exp(exp(exp(exp(exp(exp(exp(exp(exp(exp(exp(exp(exp(exp(exp(exp(exp(exp(exp(exp(exp(exp(x))))))))))))))))))))))))))))))))))))))))
def padding119(x: Real) -> Real:
    return sin(sin(sin(exp(sin(sin(sin(exp(exp(exp(exp(exp(exp(exp(exp(exp(exp(exp(exp(exp(exp(exp(exp(exp(exp(exp(exp(exp(exp(exp(exp(exp(exp(exp(exp(exp(exp(exp(exp(exp(x))))))))))))))))))))))))))))))))))))))))
def padding120(x: Real) -> Real:
    return exp(exp(exp(sin(sin(sin(sin(exp(exp(exp(exp(exp(exp(exp(exp(exp(exp(exp(exp(exp(exp(exp(exp(exp(exp(exp(exp(exp(exp(exp(exp(exp(exp(exp(exp(exp(exp(exp(exp(exp(x))))))))))))))))))))))))))))))))))))))))
def padding121(x: Real) -> Real:
    return sin(exp(exp(sin(sin(sin(sin(exp(exp(exp(exp(exp(exp(exp(exp(exp(exp(exp(exp(exp(exp(exp(exp(exp(exp(exp(exp(exp(exp(exp(exp(exp(exp(exp(exp(exp(exp(exp(exp(exp(x))))))))))))))))))))))))))))))))))))))))
def padding122(x: Real) -> Real:
    return exp(sin(exp(sin(sin(sin(sin(exp(exp(exp(exp(exp(exp(exp(exp(exp(exp(exp(exp(exp(exp(exp(exp(exp(exp(exp(exp(exp(exp(exp(exp(exp(exp(exp(exp(exp(exp(exp(exp(exp(x))))))))))))))))))))))))))))))))))))))))
def padding123(x: Real) -> Real:
    return sin(sin(exp(sin(sin(sin(sin(exp(exp(exp(exp(exp(exp(exp(exp(exp(exp(exp(exp(exp(exp(exp(exp(exp(exp(exp(exp(exp(exp(exp(exp(exp(exp(exp(exp(exp(exp(exp(exp(exp(x))))))))))))))))))))))))))))))))))))))))
def padding124(x: Real) -> Real:
    return exp(exp(sin(sin(sin(sin(sin(exp(exp(exp(exp(exp(exp(exp(exp(exp(exp(exp(exp(exp(exp(exp(exp(exp(exp(exp(exp(exp(exp(exp(exp(exp(exp(exp(exp(exp(exp(exp(exp(exp(x))))))))))))))))))))))))))))))))))))))))
def padding125(x: Real) -> Real:
    return sin(exp(sin(sin(sin(sin(sin(exp(exp(exp(exp(exp(exp(exp(exp(exp(exp(exp(exp(exp(exp(exp(exp(exp(exp(exp(exp(exp(exp(exp(exp(exp(exp(exp(exp(exp(exp(exp(exp(exp(x))))))))))))))))))))))))))))))))))))))))
def padding126(x: Real) -> Real:
    return exp(sin(sin(sin(sin(sin(sin(exp(exp(exp(exp(exp(exp(exp(exp(exp(exp(exp(exp(exp(exp(exp(exp(exp(exp(exp(exp(exp(exp(exp(exp(exp(exp(exp(exp(exp(exp(exp(exp(exp(x))))))))))))))))))))))))))))))))))))))))
def padding127(x: Real) -> Real:
    return sin(sin(sin(sin(sin(sin(sin(exp(exp(exp(exp(exp(exp(exp(exp(exp(exp(exp(exp(exp(exp(exp(exp(exp(exp(exp(exp(exp(exp(exp(exp(exp(exp(exp(exp(exp(exp(exp(exp(exp(x))))))))))))))))))))))))))))))))))))))))
def padding128(x: Real) -> Real:
    return exp(exp(exp(exp(exp(exp(exp(sin(exp(exp(exp(exp(exp(exp(exp(exp(exp(exp(exp(exp(exp(exp(exp(exp(exp(exp(exp(exp(exp(exp(exp(exp(exp(exp(exp(exp(exp(exp(exp(exp(x))))))))))))))))))))))))))))))))))))))))
def padding129(x: Real) -> Real:
    return sin(exp(exp(exp(exp(exp(exp(sin(exp(exp(exp(exp(exp(exp(exp(exp(exp(exp(exp(exp(exp(exp(exp(exp(exp(exp(exp(exp(exp(exp(exp(exp(exp(exp(exp(exp(exp(exp(exp(exp(x))))))))))))))))))))))))))))))))))))))))
def padding130(x: Real) -> Real:
    return exp(sin(exp(exp(exp(exp(exp(sin(exp(exp(exp(exp(exp(exp(exp(exp(exp(exp(exp(exp(exp(exp(exp(exp(exp(exp(exp(exp(exp(exp(exp(exp(exp(exp(exp(exp(exp(exp(exp(exp(x))))))))))))))))))))))))))))))))))))))))
def padding131(x: Real) -> Real:
    return sin(sin(exp(exp(exp(exp(exp(sin(exp(exp(exp(exp(exp(exp(exp(exp(exp(exp(exp(exp(exp(exp(exp(exp(exp(exp(exp(exp(exp(exp(exp(exp(exp(exp(exp(exp(exp(exp(exp(exp(x))))))))))))))))))))))))))))))))))))))))
def padding132(x: Real) -> Real:
    return exp(exp(sin(exp(exp(exp(exp(sin(exp(exp(exp(exp(exp(exp(exp(exp(exp(exp(exp(exp(exp(exp(exp(exp(exp(exp(exp(exp(exp(exp(exp(exp(exp(exp(exp(exp(exp(exp(exp(exp(x))))))))))))))))))))))))))))))))))))))))
def padding133(x: Real) -> Real:
    return sin(exp(sin(exp(exp(exp(exp(sin(exp(exp(exp(exp(exp(exp(exp(exp(exp(exp(exp(exp(exp(exp(exp(exp(exp(exp(exp(exp(exp(exp(exp(exp(exp(exp(exp(exp(exp(exp(exp(exp(x))))))))))))))))))))))))))))))))))))))))
def padding134(x: Real) -> Real:
    return exp(sin(sin(exp(exp(exp(exp(sin(exp(exp(exp(exp(exp(exp(exp(exp(exp(exp(exp(exp(exp(exp(exp(exp(exp(exp(exp(exp(exp(exp(exp(exp(exp(exp(exp(exp(exp(exp(exp(exp(x))))))))))))))))))))))))))))))))))))))))
def padding135(x: Real) -> Real:
    return sin(sin(sin(exp(exp(exp(exp(sin(exp(exp(exp(exp(exp(exp(exp(exp(exp(exp(exp(exp(exp(exp(exp(exp(exp(exp(exp(exp(exp(exp(exp(exp(exp(exp(exp(exp(exp(exp(exp(exp(x))))))))))))))))))))))))))))))))))))))))
def padding136(x: Real) -> Real:
    return exp(exp(exp(sin(exp(exp(exp(sin(exp(exp(exp(exp(exp(exp(exp(exp(exp(exp(exp(exp(exp(exp(exp(exp(exp(exp(exp(exp(exp(exp(exp(exp(exp(exp(exp(exp(exp(exp(exp(exp(x))))))))))))))))))))))))))))))))))))))))
def padding137(x: Real) -> Real:
    return sin(exp(exp(sin(exp(exp(exp(sin(exp(exp(exp(exp(exp(exp(exp(exp(exp(exp(exp(exp(exp(exp(exp(exp(exp(exp(exp(exp(exp(exp(exp(exp(exp(exp(exp(exp(exp(exp(exp(exp(x))))))))))))))))))))))))))))))))))))))))
def padding138(x: Real) -> Real:
    return exp(sin(exp(sin(exp(exp(exp(sin(exp(exp(exp(exp(exp(exp(exp(exp(exp(exp(exp(exp(exp(exp(exp(exp(exp(exp(exp(exp(exp(exp(exp(exp(exp(exp(exp(exp(exp(exp(exp(exp(x))))))))))))))))))))))))))))))))))))))))
def padding139(x: Real) -> Real:
    return sin(sin(exp(sin(exp(exp(exp(sin(exp(exp(exp(exp(exp(exp(exp(exp(exp(exp(exp(exp(exp(exp(exp(exp(exp(exp(exp(exp(exp(exp(exp(exp(exp(exp(exp(exp(exp(exp(exp(exp(x))))))))))))))))))))))))))))))))))))))))
def padding140(x: Real) -> Real:
    return exp(exp(sin(sin(exp(exp(exp(sin(exp(exp(exp(exp(exp(exp(exp(exp(exp(exp(exp(exp(exp(exp(exp(exp(exp(exp(exp(exp(exp(exp(exp(exp(exp(exp(exp(exp(exp(exp(exp(exp(x))))))))))))))))))))))))))))))))))))))))
def padding141(x: Real) -> Real:
    return sin(exp(sin(sin(exp(exp(exp(sin(exp(exp(exp(exp(exp(exp(exp(exp(exp(exp(exp(exp(exp(exp(exp(exp(exp(exp(exp(exp(exp(exp(exp(exp(exp(exp(exp(exp(exp(exp(exp(exp(x))))))))))))))))))))))))))))))))))))))))
def padding142(x: Real) -> Real:
    return exp(sin(sin(sin(exp(exp(exp(sin(exp(exp(exp(exp(exp(exp(exp(exp(exp(exp(exp(exp(exp(exp(exp(exp(exp(exp(exp(exp(exp(exp(exp(exp(exp(exp(exp(exp(exp(exp(exp(exp(x))))))))))))))))))))))))))))))))))))))))
def padding143(x: Real) -> Real:
    return sin(sin(sin(sin(exp(exp(exp(sin(exp(exp(exp(exp(exp(exp(exp(exp(exp(exp(exp(exp(exp(exp(exp(exp(exp(exp(exp(exp(exp(exp(exp(exp(exp(exp(exp(exp(exp(exp(exp(exp(x))))))))))))))))))))))))))))))))))))))))
def padding144(x: Real) -> Real:
    return exp(exp(exp(exp(sin(exp(exp(sin(exp(exp(exp(exp(exp(exp(exp(exp(exp(exp(exp(exp(exp(exp(exp(exp(exp(exp(exp(exp(exp(exp(exp(exp(exp(exp(exp(exp(exp(exp(exp(exp(x))))))))))))))))))))))))))))))))))))))))
def padding145(x: Real) -> Real:
    return sin(exp(exp(exp(sin(exp(exp(sin(exp(exp(exp(exp(exp(exp(exp(exp(exp(exp(exp(exp(exp(exp(exp(exp(exp(exp(exp(exp(exp(exp(exp(exp(exp(exp(exp(exp(exp(exp(exp(exp(x))))))))))))))))))))))))))))))))))))))))
def padding146(x: Real) -> Real:
    return exp(sin(exp(exp(sin(exp(exp(sin(exp(exp(exp(exp(exp(exp(exp(exp(exp(exp(exp(exp(exp(exp(exp(exp(exp(exp(exp(exp(exp(exp(exp(exp(exp(exp(exp(exp(exp(exp(exp(exp(x))))))))))))))))))))))))))))))))))))))))
def padding147(x: Real) -> Real:
    return sin(sin(exp(exp(sin(exp(exp(sin(exp(exp(exp(exp(exp(exp(exp(exp(exp(exp(exp(exp(exp(exp(exp(exp(exp(exp(exp(exp(exp(exp(exp(exp(exp(exp(exp(exp(exp(exp(exp(exp(x))))))))))))))))))))))))))))))))))))))))
def padding148(x: Real) -> Real:
    return exp(exp(sin(exp(sin(exp(exp(sin(exp(exp(exp(exp(exp(exp(exp(exp(exp(exp(exp(exp(exp(exp(exp(exp(exp(exp(exp(exp(exp(exp(exp(exp(exp(exp(exp(exp(exp(exp(exp(exp(x))))))))))))))))))))))))))))))))))))))))
def padding149(x: Real) -> Real:
    return sin(exp(sin(exp(sin(exp(exp(sin(exp(exp(exp(exp(exp(exp(exp(exp(exp(exp(exp(exp(exp(exp(exp(exp(exp(exp(exp(exp(exp(exp(exp(exp(exp(exp(exp(exp(exp(exp(exp(exp(x))))))))))))))))))))))))))))))))))))))))
# ---- The check. The proof uses only what follows, and treats udig, rdig and basis as arbitrary. ----
# Limb j is the integer Chebyshev series with coefficients uval(j, m). The claimed residual after limb l has
# coefficients rval(l, m). The recurrence between them is checked at enough points modulo enough primes to be exact.
def vprime(i: Nat) -> Nat: ...
def vroot(i: Nat) -> Nat: ...
def half() -> Nat:
    return 224
def cosets() -> Nat:
    return 11
def limbs() -> Nat:
    return 2 * half()
def order() -> Nat:
    return 16384 * cosets()
def ulen(j: Nat) -> Nat:
    return 116 + 97 * j
def rlen(l: Nat) -> Nat:
    return 335 + 97 * l

@table(33)
def base(w: Nat) -> Real:
    return sum(real(basis(w, v)) * real(2) ** (52 * v) for v in range(15))
def uval(j: Nat, m: Nat) -> Real:
    return sum(udig(j, m, w) * base(w) for w in range(7)) - base(7) if m < ulen(j) else 0
def rval(l: Nat, m: Nat) -> Real:
    return sum(rdig(l, m, w) * base(8 + w) for w in range(24)) - base(32) if 0 < m and m < rlen(l) else 0

def vpow(g: Nat, e: Nat, p: Nat) -> Nat:
    return 1 if e == 0 else vpow(g * g % p, e // 2, p) * (g if e % 2 == 1 else 1) % p
def pack(p: Nat, x: Nat, y: Nat) -> Nat:
    return x % p + 4294967296 * (y % p)
def lane(h: Nat, x: Nat) -> Nat:
    return x % 4294967296 if h == 0 else x // 4294967296
def butterfly(p: Nat, a: Nat, b: Nat, c: Nat, d: Nat, u: Nat, v: Nat, w: Nat) -> Nat:
    return pack(p, lane(0, a) + lane(0, b) * u + lane(0, c) * v + lane(0, d) * w, lane(1, a) + lane(1, b) * u + lane(1, c) * v + lane(1, d) * w)
def cross(p: Nat, x: Nat, y: Nat) -> Nat:
    return (lane(0, x) * lane(1, y) + lane(0, y) * lane(1, x)) % p
def blocks(c: Nat) -> Nat:
    return (4095 + (ulen(c) if c < limbs() else rlen(2 * (c - limbs()) + 1))) // 4096

# The number of failures modulo p, where g is a root of unity.
def failures(p: Nat, g: Nat) -> Nat:
    @table(order())
    def pw(e: Nat) -> Nat:
        return vpow(g, e, p)
    @table(33)
    def bm(w: Nat) -> Nat:
        return sum(basis(w, v) % p * vpow(2, 52 * v, p) % p for v in range(15)) % p
    def ures(j: Nat, m: Nat) -> Nat:
        return (sum(udig(j, m, w) % p * bm(w) for w in range(7)) + (p - 1) * bm(7)) % p if m < ulen(j) else 0
    def rres(l: Nat, m: Nat) -> Nat:
        return (sum(0 if bm(8 + w) == 0 else rdig(l, m, w) % p * bm(8 + w) % p for w in range(24)) + (p - 1) * bm(32)) % p if 0 < m and m < rlen(l) else 0
    def slope(m: Nat, x: Nat) -> Nat:
        return pack(p, x, m * x)
    @table(4096 * cosets() + 1, 3 * half())
    def coef(m: Nat, c: Nat) -> Nat:
        return slope(m, ures(c, m)) if c < limbs() else pack(p, rres(2 * (c - limbs()), m), rres(2 * (c - limbs()) + 1, m))
    def coset(a: Nat) -> Nat:
        def tw(k: Nat, e: Nat) -> Nat:
            return pw((2 * a + 1 + 4 * cosets() * k) * e % order())
        @table(cosets())
        def ypos(t: Nat) -> Nat:
            return tw(0, 4096 * t)
        @table(2, cosets())
        def yneg(s: Nat, t: Nat) -> Nat:
            return (1 if s == 0 else p - 1) * tw(0, (order() - 1) * (4096 * (t + 1))) % p
        def fold(h: Nat, s: Nat, i: Nat, c: Nat) -> Nat:
            return sum((lane(h, coef(4096 * t + i, c)) * ypos(t) + lane(h, coef(4096 * t + (4096 - i), c)) * yneg(s, t)) % p for t in range(blocks(c)))
        @table(4096, 3 * half())
        def x0(i: Nat, c: Nat) -> Nat:
            return pack(p, fold(0, 0 if c < limbs() else 1, i, c), fold(1, 1, i, c))
        @table(4096, 3 * half())
        def x1(i: Nat, c: Nat) -> Nat:
            return butterfly(p, x0(4 * 1024 * (i // 1024 % 1) + (1024 * 0 + i % 1024), c), x0(4 * 1024 * (i // 1024 % 1) + (1024 * 1 + i % 1024), c), x0(4 * 1024 * (i // 1024 % 1) + (1024 * 2 + i % 1024), c), x0(4 * 1024 * (i // 1024 % 1) + (1024 * 3 + i % 1024), c), tw(i // 1024, 1024 * 1), tw(i // 1024, 1024 * 2), tw(i // 1024, 1024 * 3))
        @table(4096, 3 * half())
        def x2(i: Nat, c: Nat) -> Nat:
            return butterfly(p, x1(4 * 256 * (i // 256 % 4) + (256 * 0 + i % 256), c), x1(4 * 256 * (i // 256 % 4) + (256 * 1 + i % 256), c), x1(4 * 256 * (i // 256 % 4) + (256 * 2 + i % 256), c), x1(4 * 256 * (i // 256 % 4) + (256 * 3 + i % 256), c), tw(i // 256, 256 * 1), tw(i // 256, 256 * 2), tw(i // 256, 256 * 3))
        @table(4096, 3 * half())
        def x3(i: Nat, c: Nat) -> Nat:
            return butterfly(p, x2(4 * 64 * (i // 64 % 16) + (64 * 0 + i % 64), c), x2(4 * 64 * (i // 64 % 16) + (64 * 1 + i % 64), c), x2(4 * 64 * (i // 64 % 16) + (64 * 2 + i % 64), c), x2(4 * 64 * (i // 64 % 16) + (64 * 3 + i % 64), c), tw(i // 64, 64 * 1), tw(i // 64, 64 * 2), tw(i // 64, 64 * 3))
        @table(4096, 3 * half())
        def x4(i: Nat, c: Nat) -> Nat:
            return butterfly(p, x3(4 * 16 * (i // 16 % 64) + (16 * 0 + i % 16), c), x3(4 * 16 * (i // 16 % 64) + (16 * 1 + i % 16), c), x3(4 * 16 * (i // 16 % 64) + (16 * 2 + i % 16), c), x3(4 * 16 * (i // 16 % 64) + (16 * 3 + i % 16), c), tw(i // 16, 16 * 1), tw(i // 16, 16 * 2), tw(i // 16, 16 * 3))
        @table(4096, 3 * half())
        def x5(i: Nat, c: Nat) -> Nat:
            return butterfly(p, x4(4 * 4 * (i // 4 % 256) + (4 * 0 + i % 4), c), x4(4 * 4 * (i // 4 % 256) + (4 * 1 + i % 4), c), x4(4 * 4 * (i // 4 % 256) + (4 * 2 + i % 4), c), x4(4 * 4 * (i // 4 % 256) + (4 * 3 + i % 4), c), tw(i // 4, 4 * 1), tw(i // 4, 4 * 2), tw(i // 4, 4 * 3))
        @table(4096, 3 * half())
        def x6(i: Nat, c: Nat) -> Nat:
            return butterfly(p, x5(4 * 1 * (i // 1 % 1024) + (1 * 0 + i % 1), c), x5(4 * 1 * (i // 1 % 1024) + (1 * 1 + i % 1), c), x5(4 * 1 * (i // 1 % 1024) + (1 * 2 + i % 1), c), x5(4 * 1 * (i // 1 % 1024) + (1 * 3 + i % 1), c), tw(i // 1, 1 * 1), tw(i // 1, 1 * 2), tw(i // 1, 1 * 3))
        def point(k: Nat) -> Nat:
            y = (tw(k, 1) + tw(k, order() - 1)) % p
            s = (tw(k, 1) + (p - 1) * tw(k, order() - 1)) % p
            q = (9 + (p - 1) * y) % p
            n = 7 * ((2 + y) * (40 + y) % p) % p
            m = (3766 + 420 * y) % p
            beta = vpow(2, 305, p)
            ca = 576 * (p - 1) % p * vpow(q, 5, p) % p * vpow(2, 357, p) % p
            cb = q * n % p * n % p
            cc = 8 * m % p * n % p * s % p
            ce = 192 * (p - 1) % p * m % p * q % p * q % p * s % p * vpow(2, 714, p) % p
            @table(limbs())
            def uy(j: Nat) -> Nat:
                return pack(p, lane(0, x6(k, j)), cb * lane(1, x6(k, j)) + cc * lane(0, x6(k, j)))
            def diag(j: Nat) -> Nat:
                return lane(0, uy(j)) * lane(1, uy(j))
            def res(l: Nat) -> Nat:
                return lane(l % 2, x6(k, limbs() + l // 2))
            def step(l: Nat) -> Nat:
                return beta * (((ce + diag(0) if l == 0 else res(l - 1) + cross(p, uy(0), uy(l))) + ca * lane(1, x6(k, l))) % p) + (sum(cross(p, uy(j + 1), uy(l - j)) for j in range(l // 2)) + (diag(l // 2 + 1) if l % 2 == 1 else 0))
            return sum(1 if 4096 * a + k < rlen(l) and res(l) % p != step(l) % p else 0 for l in range(limbs()))
        return sum(point(k) for k in range(4096))
    return sum(coset(a) for a in range(cosets()))

# The values at y = 2 (less 1) and at y = -2 (less the digits below), in units of limb l.
@table(limbs())
def right(j: Nat) -> Real:
    return sum(uval(j, m) * (1 if m == 0 else 2) for m in range(ulen(j)))
@table(limbs())
def left(j: Nat) -> Real:
    return sum(uval(j, m) * (1 if m == 0 else 2) * (-1) ** m for m in range(ulen(j)))
def digits(j: Nat) -> Real:
    return real(407335278635373761828552…(751 characters)) if j == 7 else real(501889971357424053499090…(3672 characters)) if j == 47 else real(240016084839249817453945…(3673 characters)) if j == 87 else real(178012114491159626663331…(3673 characters)) if j == 127 else real(188645616611166527004275…(3673 characters)) if j == 167 else real(277050318869313815963280…(3673 characters)) if j == 207 else real(115920236019083244313556…(3673 characters)) if j == 247 else real(295364354198696716240516…(3673 characters)) if j == 287 else real(165115679787892703095405…(3673 characters)) if j == 327 else real(880572679656034812910224…(3672 characters)) if j == 367 else real(132092884156857297605333…(3673 characters)) if j == 407 else real(121964062048517093444421…(3673 characters)) if j == 447 else real(0)
… (the rest is unrolled code or a table)
@table(limbs() + 1)
def excess(l: Nat) -> Real:
    return -real(2) ** 52 if l == 0 else real(2) ** 305 * excess(l - 1) + right(l - 1)
@table(limbs() + 1)
def leftover(l: Nat) -> Real:
    return 0 if l == 0 else real(2) ** 305 * leftover(l - 1) + left(l - 1) - digits(l - 1)

assert 0 < half() and rlen(limbs() - 1) <= 4096 * cosets() and limbs() <= 1024
assert 0 <= excess(limbs()) and leftover(limbs()) == 0
assert all(sum((m * m + 2) * abs(uval(j, m)) for m in range(ulen(j))) <= real(2) ** 362 for j in range(limbs()))
assert all(sum(m * abs(rval(l, m)) for m in range(rlen(l))) <= real(2) ** 750 for l in range(limbs()))
assert real(2) ** 1064 <= prod(real(vprime(i)) for i in range(36)) and all(vprime(i) != vprime(j) for i in range(36) for j in range(i))
assert all(65536 < vprime(i) and vprime(i) < 4294967296 and all(d < 2 or vprime(i) % d != 0 for d in range(65536)) for i in range(36))
assert all(vpow(vroot(i), order(), vprime(i)) == 1 and all(e == 0 or vpow(vroot(i), e, vprime(i)) % vprime(i) != 1 for e in range(order())) for i in range(36))
assert all(failures(vprime(i), vroot(i)) == 0 for i in range(36))
```

The certificate's arrays, by value or by size: fprime: 24; froot: 24; fbeta: 12; flin: 528; finterp: 658416; fcrt: 192; ftap: 2496; fconst: 21; fcount = [5, 9, 12, 15, 18, 22, 25, 2, 5, 8, 11, 13, 16, 19]; fseed: 812; basis: 33 × 15; vprime: 36; vroot: 36.

## Proof

Comments that start with `-->` or `/->` are Lean's own output: what is new in the first goal and its hypotheses before the next tactic, apart from very long entries. In them, … is a subterm that hasn't changed since that goal or hypothesis was last shown.

```lean
/-! ## Test functions, and scaling -/
noncomputable section
namespace TF
open MeasureTheory Real Filter Topology Set

abbrev Conf (N : ℕ) := Fin N → Space
def ee (k : Fin 3) : Space := EuclideanSpace.single k 1
/-- The squared gradient. -/
def gsq (u : Space → ℝ) (y : Space) : ℝ := ∑ k, fderiv ℝ u y (ee k) ^ 2

lemma gsq_nonneg (u y) : 0 ≤ gsq u y := by unfold gsq; positivity

/-- Continuous with compact support. -/
structure CC {X : Type*} [TopologicalSpace X] (f : X → ℝ) : Prop where
  c : Continuous f
  s : HasCompactSupport f

/-- Smooth with compact support. -/
structure Sm {X : Type*} [NormedAddCommGroup X] [NormedSpace ℝ X] (f : X → ℝ) : Prop where
  d : ContDiff ℝ (⊤ : ℕ∞) f
  s : HasCompactSupport f

section
variable {X : Type*} [TopologicalSpace X] {f g : X → ℝ}
lemma CC.mul (h : CC f) (hg : Continuous g) : CC fun x => f x * g x := ⟨h.c.mul hg, h.s.mul_right⟩
lemma CC.lmul (h : CC f) (hg : Continuous g) : CC fun x => g x * f x := ⟨hg.mul h.c, h.s.mul_left⟩
lemma CC.cmul (h : CC f) (c : ℝ) : CC fun x => c * f x := h.lmul continuous_const
lemma CC.sq (h : CC f) : CC fun x => f x ^ 2 := by simpa only [pow_two] using h.mul h.c
lemma CC.add (h : CC f) (hg : CC g) : CC fun x => f x + g x := ⟨h.c.add hg.c, h.s.add hg.s⟩
lemma CC.zero : CC fun _ : X => (0 : ℝ) := ⟨continuous_const, HasCompactSupport.zero⟩
lemma CC.sum {ι : Type*} (s : Finset ι) {f : ι → X → ℝ} (h : ∀ i, CC (f i)) :
    CC fun x => ∑ i ∈ s, f i x := by
  classical
  induction s using Finset.induction with
  | empty => simpa using CC.zero
  | insert a s ha ih => simpa only [Finset.sum_insert ha] using (h a).add ih
lemma CC.int [MeasurableSpace X] [OpensMeasurableSpace X] {μ : Measure X}
    [IsFiniteMeasureOnCompacts μ] (h : CC f) : Integrable f μ :=
  h.c.integrable_of_hasCompactSupport h.s
end

section
variable {X : Type*} [NormedAddCommGroup X] [NormedSpace ℝ X] {f g : X → ℝ}
lemma Sm.cc (h : Sm f) : CC f := ⟨h.d.continuous, h.s⟩
lemma Sm.diff (h : Sm f) : Differentiable ℝ f := h.d.differentiable (by simp)
lemma Sm.der (h : Sm f) (v : X) : CC fun x => fderiv ℝ f x v :=
  ⟨(h.d.continuous_fderiv (by simp)).clm_apply continuous_const, h.s.fderiv_apply ℝ v⟩
lemma Sm.mul (h : Sm f) (hg : ContDiff ℝ (⊤ : ℕ∞) g) : Sm fun x => f x * g x :=
  ⟨h.d.mul hg, h.s.mul_right⟩
lemma Sm.scale (h : Sm f) {c : ℝ} (hc : c ≠ 0) : Sm fun x => f (c • x) :=
  ⟨h.d.comp (contDiff_const_smul c), h.s.comp_smul hc⟩
lemma Sm.shift (h : Sm f) (q : X) : Sm fun x => f (x - q) :=
  ⟨h.d.comp (contDiff_id.sub contDiff_const), h.s.comp_homeomorph (Homeomorph.subRight q)⟩
end

lemma Sm.gsq {u : Space → ℝ} (h : Sm u) : CC (gsq u) := CC.sum _ fun k => (h.der (ee k)).sq

lemma gsq_scale (u : Space → ℝ) (c : ℝ) (y) : gsq (fun x => u (c • x)) y = c ^ 2 * gsq u (c • y) := by
  simp [gsq, fderiv_comp_smul, Finset.mul_sum, mul_pow]

lemma gsq_shift (u : Space → ℝ) (q y) : gsq (fun x => u (x - q)) y = gsq u (y - q) := by
  simp [gsq, fderiv_comp_sub]

lemma integral_scale (f : Space → ℝ) {r : ℝ} (hr : 0 < r) : ∫ x, f (r⁻¹ • x) = r ^ 3 * ∫ x, f x := by
  rw [Measure.integral_comp_inv_smul_of_nonneg _ _ hr.le]; /-> ⊢ r ^ Module.finrank ℝ Space • ∫ (x : Space), f x = r ^ 3 * ∫ (x : Space), f x -/ simp

lemma integral_radial (f : ℝ → ℝ) : ∫ x : Space, f ‖x‖ = 4 * π * ∫ r in Ioi 0, r ^ 2 * f r := by
  rw [integral_fun_norm_addHaar, Measure.real, EuclideanSpace.volume_ball_fin_three]
  simp [ENNReal.toReal_ofReal (by positivity : 0 ≤ π * 4 / 3)]
  ring

def Anti (N up : ℕ) (ψ : Conf N → ℝ) : Prop :=
  ∀ i j : Fin N, i ≠ j → (i.val < up ↔ j.val < up) → ∀ x, ψ (x ∘ Equiv.swap i j) = -ψ x

/-- `EnergyAtLeast`, with the kinetic energy multiplied by `h`. -/
def Bnd (N up : ℕ) (h Z E : ℝ) : Prop :=
  ∀ ψ : Conf N → ℝ, Sm ψ → Anti N up ψ →
    E * ∫ x, ψ x ^ 2 ≤ ∫ x, (h * kinetic ψ x +
      ((∑ i, ∑ j ∈ Finset.Iio i, 1 / ‖x i - x j‖) - Z * ∑ i, 1 / ‖x i‖) * ψ x ^ 2)

lemma energy_iff (N up : ℕ) (Z E : ℝ) :
    EnergyAtLeast N up [(Z, !₂[0, 0, 0])] E ↔ Bnd N up 1 Z E := by
  have h0 : (!₂[0, 0, 0] : Space) = 0 := by ext i; /-> i : Fin 3  ⊢ !₂[0, 0, 0].ofLp i = WithLp.ofLp 0 i -/ fin_cases i <;> simp
  have : ∀ x : Conf N, potential [(Z, !₂[0, 0, 0])] x =
      (∑ i, ∑ j ∈ Finset.Iio i, 1 / ‖x i - x j‖) - Z * ∑ i, 1 / ‖x i‖ := by
    intro x; rw [h0]; /-> x : Conf N  ⊢ potential [(Z, 0)] x = ∑ i, ∑ j < i, 1 / ‖x i - x j‖ - Z * ∑ i, 1 / ‖x i‖ -/ simp [potential, Finset.mul_sum, div_eq_mul_inv]
  simp only [EnergyAtLeast, Bnd, this, one_mul]
  exact ⟨fun H ψ a b => H ψ a.d a.s b, fun H ψ a b c => H ψ ⟨a, b⟩ c⟩

lemma Bnd.scale {N up : ℕ} {h Z E L : ℝ} (H : Bnd N up h Z E) (hL : 0 < L) :
    Bnd N up (h * L) Z (E / L) := by
  intro ψ hψ ha
  --> ψ : Conf N → ℝ;  hψ : Sm ψ;  ha : Anti N up ψ
  --> ⊢ E / L * ∫ (x : Conf N), ψ x ^ 2 ≤ ∫ (x : Fin N → Space), h * L * kinetic ψ x + (∑ i, ∑ j < i, 1 / ‖x i - x j‖ - Z * ∑ i, 1 / ‖x i‖) * ψ x ^ 2
  have := H (fun x => ψ (L • x)) (hψ.scale hL.ne') (fun i j a b x => ha i j a b (L • x))
  --> this : E * ∫ (x : Conf N), ψ (L • x) ^ 2 ≤ ∫ (x : Fin N → Space), h * kinetic (fun x => ψ (L • x)) x + (∑ i, ∑ j < i, 1 / ‖x i - x j‖ - Z * ∑ i, 1 / ‖x i‖) * ψ (L • x) ^ 2
  set F : Conf N → ℝ := fun x => h * L * kinetic ψ x +
      ((∑ i, ∑ j ∈ Finset.Iio i, 1 / ‖x i - x j‖) - Z * ∑ i, 1 / ‖x i‖) * ψ x ^ 2 with hF
  --> ⊢ E / L * ∫ (x : Conf N), ψ x ^ 2 ≤ integral volume F
  have e : ∀ x : Conf N, h * kinetic (fun x => ψ (L • x)) x +
      ((∑ i, ∑ j ∈ Finset.Iio i, 1 / ‖x i - x j‖) - Z * ∑ i, 1 / ‖x i‖) * ψ (L • x) ^ 2
      = L * F (L • x) := by
    intro x
    --> x : Conf N
    have h1 : kinetic (fun x => ψ (L • x)) x = L ^ 2 * kinetic ψ (L • x) := by
      simp [kinetic, fderiv_comp_smul, Finset.mul_sum, mul_pow, mul_div_assoc]
    have h2 : ∀ v : Space, 1 / ‖L • v‖ = L⁻¹ * (1 / ‖v‖) := by
      intro v; /-> v : Space -/ simp [norm_smul, abs_of_pos hL, mul_comm]
    simp only [hF, h1, Pi.smul_apply, ← smul_sub, h2, ← Finset.mul_sum]
    --> ⊢ h * (L ^ 2 * kinetic ψ (L • x)) + … = L * (h * L * kinetic ψ (L • x) + (L⁻¹ * ∑ i, ∑ i_1 < i, 1 / ‖x i - x i_1‖ - Z * (L⁻¹ * ∑ i, 1 / ‖x i‖)) * ψ (L • x) ^ 2)
    field_simp
  simp only [e] at this
  --> this : E * ∫ (x : Conf N), ψ (L • x) ^ 2 ≤ ∫ (x : Fin N → Space), L * F (L • x)
  rw [integral_const_mul, Measure.integral_comp_smul volume F,
    Measure.integral_comp_smul volume (fun x => ψ x ^ 2)] at this
  --> this : E * |(L ^ Module.finrank ℝ (Conf N))⁻¹| • ∫ (x : Conf N), ψ x ^ 2 ≤ L * |(L ^ Module.finrank ℝ (Conf N))⁻¹| • ∫ (x : Conf N), F x
  have hp : 0 < |(L ^ Module.finrank ℝ (Conf N))⁻¹| := by positivity
  simp only [smul_eq_mul] at this
  --> this : E * (|(L ^ Module.finrank ℝ (Conf N))⁻¹| * ∫ (x : Conf N), ψ x ^ 2) ≤ L * (|(L ^ Module.finrank ℝ (Conf N))⁻¹| * ∫ (x : Conf N), F x)
  rw [div_mul_eq_mul_div, div_le_iff₀ hL]
  --> ⊢ E * ∫ (x : Conf N), ψ x ^ 2 ≤ integral volume F * L
  apply le_of_mul_le_mul_left _ hp
  --> ⊢ |(L ^ Module.finrank ℝ (Conf N))⁻¹| * (E * ∫ (x : Conf N), ψ x ^ 2) ≤ |(L ^ Module.finrank ℝ (Conf N))⁻¹| * (integral volume F * L)
  linarith

/-- `Claim`, for any filling. -/
def ClaimAt (lam b : ℝ) : Prop :=
  ∀ᶠ N : ℕ in atTop, Bnd N ((N + 1) / 2) 1 (N / lam) (b * (N / lam) ^ (7 / 3 : ℝ))

lemma claim_iff (b : ℝ) : Claim b ↔ ClaimAt filling b := by
  simp only [Claim, ClaimAt, energy_iff]

lemma exists_root {x : ℝ} (hx : 0 < x) (n : ℕ) (hn : n ≠ 0) : ∃ L : ℝ, 0 < L ∧ L ^ n = x :=
  ⟨x ^ (n⁻¹ : ℝ), by positivity, rpow_inv_natCast_pow hx.le hn⟩

lemma cube_rpow {L : ℝ} (hL : 0 ≤ L) : (L ^ 3) ^ (7 / 3 : ℝ) = L ^ 7 := by
  rw [← rpow_natCast, ← rpow_mul hL]; /-> ⊢ L ^ (↑3 * (7 / 3)) = L ^ 7 -/ norm_num

/-- The measure with density `ρ`. -/
def wd (ρ : Space → ℝ) : Measure Space := volume.withDensity fun x => ENNReal.ofReal (ρ x)
instance (ρ) : SFinite (wd ρ) := by unfold wd; /-> ⊢ SFinite (volume.withDensity fun x => ENNReal.ofReal (ρ x)) -/ infer_instance
/-- The Coulomb potential of a measure. -/
def pot (m : Measure Space) (x : Space) : ENNReal := ∫⁻ y, ENNReal.ofReal (1 / ‖x - y‖) ∂m

lemma lintegral_wd {ρ : Space → ℝ} (h : Measurable ρ) (g : Space → ENNReal) :
    ∫⁻ x, g x ∂wd ρ = ∫⁻ x, ENNReal.ofReal (ρ x) * g x :=
  lintegral_withDensity_eq_lintegral_mul_non_measurable _ (by fun_prop) (by simp) g

lemma of_lintegral_le {X : Type*} [MeasurableSpace X] {μ : Measure X} {f : X → ℝ} {c : ℝ}
    (hm : Measurable f) (h0 : ∀ x, 0 ≤ f x) (hc : 0 ≤ c)
    (h : ∫⁻ x, ENNReal.ofReal (f x) ∂μ ≤ ENNReal.ofReal c) : Integrable f μ ∧ ∫ x, f x ∂μ ≤ c := by
  have hi : Integrable f μ := ⟨hm.aestronglyMeasurable,
    (hasFiniteIntegral_iff_ofReal (.of_forall h0)).2 (h.trans_lt ENNReal.ofReal_lt_top)⟩
  rw [← ofReal_integral_eq_lintegral_ofReal hi (.of_forall h0)] at h
  --> h : ENNReal.ofReal (∫ (x : X), f x ∂μ) ≤ ENNReal.ofReal c
  exact ⟨hi, (ENNReal.ofReal_le_ofReal_iff hc).1 h⟩

lemma lint {X : Type*} [MeasurableSpace X] {μ : Measure X} {f : X → ℝ} (hi : Integrable f μ)
    (h0 : ∀ x, 0 ≤ f x) : ∫⁻ x, ENNReal.ofReal (f x) ∂μ = ENNReal.ofReal (∫ x, f x ∂μ) :=
  (ofReal_integral_eq_lintegral_ofReal hi (.of_forall h0)).symm

/-- What the lower bound needs to know about the scaled density `n` and kinetic density `τ`. -/
structure Semi (n τ : Measure Space) (h C : ℝ) : Prop where
  fn : IsFiniteMeasure n
  ft : IsFiniteMeasure τ
  pos : 0 < h
  loc : ∀ χ : Space → ℝ, Sm χ → ∀ k : ℝ, 0 ≤ k → ∀ ε : ℝ, 0 < ε →
    k ^ 2 * ∫ x, χ x ^ 2 ∂n ≤ (1 + ε) * (∫ x, χ x ^ 2 ∂τ) + (1 + 1 / ε) * h * (∫ x, gsq χ x ∂n)
      + 2 / (15 * π ^ 2) * k ^ 5 * ∫ x, χ x ^ 2
  hardy : ∀ r : ℝ, 0 < r → h * n.real (Metric.ball 0 r) ≤ C * r ^ 2 * τ.real univ

end TF
end

/-! ## The Pauli principle: an orbital holds at most two electrons -/
noncomputable section
namespace TF
open MeasureTheory Real Filter Topology Set

section
variable {X Y : Type*} [TopologicalSpace X] [TopologicalSpace Y] [T2Space X] [T2Space Y]

lemma CC.slice {F : X × Y → ℝ} (h : CC F) (x : X) : CC fun y => F (x, y) :=
  ⟨h.c.comp (by fun_prop), .intro (h.s.image continuous_snd) fun y hy =>
    image_eq_zero_of_notMem_tsupport fun H => hy ⟨_, H, rfl⟩⟩

lemma CC.integral [MeasureSpace Y] [OpensMeasurableSpace Y]
    [IsFiniteMeasureOnCompacts (volume : Measure Y)] {F : X × Y → ℝ} (h : CC F) :
    CC fun x => ∫ y, F (x, y) := by
  constructor
  --> ⊢ Continuous[inst✝⁶, _] fun x => ∫ (y : Y), F (x, y)
  · rw [← continuousOn_univ]
    --> ⊢ ContinuousOn (fun x => ∫ (y : Y), F (x, y)) univ
    exact continuousOn_integral_of_compact_support (h.s.image continuous_snd) h.c.continuousOn
      fun x y _ hy => image_eq_zero_of_notMem_tsupport fun H => hy ⟨_, H, rfl⟩
  --> ⊢ HasCompactSupport fun x => ∫ (y : Y), F (x, y)
  · refine .intro (h.s.image continuous_fst) fun x hx => ?_
    --> x : X;  hx : x ∉ Prod.fst '' tsupport F  ⊢ ∫ (y : Y), F (x, y) = 0
    have : ∀ y, F (x, y) = 0 := fun y => image_eq_zero_of_notMem_tsupport fun H => hx ⟨_, H, rfl⟩
    simp [this]

lemma CC.tensor {f : X → ℝ} {g : Y → ℝ} (hf : CC f) (hg : CC g) : CC fun p : X × Y => f p.1 * g p.2 := by
  refine ⟨(hf.c.comp continuous_fst).mul (hg.c.comp continuous_snd), .intro (hf.s.prod hg.s) fun p hp => ?_⟩
  --> p : X × Y;  hp : p ∉ tsupport f ×ˢ tsupport g  ⊢ f p.1 * g p.2 = 0
  rcases not_and_or.1 hp with h | h <;> simp [image_eq_zero_of_notMem_tsupport h]
end

variable {n : ℕ}

/-- Separates the coordinate of electron `i` from the others. -/
def ins (i : Fin (n + 1)) : Conf n × Space ≃ₜ Conf (n + 1) where
  toFun p := Fin.insertNth (α := fun _ => Space) i p.2 p.1
  invFun x := (Fin.removeNth i x, x i)
  left_inv p := by simp
  right_inv x := by simp
  continuous_toFun := by fun_prop
  continuous_invFun := by unfold Fin.removeNth; /-> ⊢ Continuous fun x => (fun i_1 => x (i.succAbove i_1), x i) -/ fun_prop

@[simp] lemma ins_same (i : Fin (n + 1)) (z y) : ins i (z, y) i = y := by simp [ins]
lemma ins_update (i : Fin (n + 1)) (z y y') : ins i (z, y) = Function.update (ins i (z, y')) i y := by
  simp [ins]

lemma CC.ins {G : Conf (n + 1) → ℝ} (h : CC G) (i) : CC fun p => G (ins i p) :=
  ⟨h.c.comp (TF.ins i).continuous, h.s.comp_homeomorph _⟩

lemma ins_mp (i : Fin (n + 1)) : MeasurePreserving (ins i) (volume.prod volume) volume :=
  ((volume_preserving_piFinSuccAbove (fun _ => Space) i).symm).comp Measure.measurePreserving_swap

lemma integral_ins {G : Conf (n + 1) → ℝ} (h : Integrable G) (i) :
    ∫ x, G x = ∫ z, ∫ y, G (ins i (z, y)) := by
  rw [← (ins_mp i).integral_comp (ins i).measurableEmbedding]
  --> ⊢ ∫ (x : Conf n × Space), G ((ins i) x) ∂volume.prod volume = ∫ (z : Conf n) (y : Space), G ((ins i) (z, y))
  exact integral_prod _ ((ins_mp i).integrable_comp_of_integrable h)

def amp (f : Space → ℝ) (ψ : Conf (n + 1) → ℝ) (i : Fin (n + 1)) (z : Conf n) : ℝ :=
  ∫ y, f y * ψ (ins i (z, y))

def prj (f : Space → ℝ) (ψ : Conf (n + 1) → ℝ) (i : Fin (n + 1)) (x : Conf (n + 1)) : ℝ :=
  amp f ψ i ((ins i).symm x).1 * f ((ins i).symm x).2

variable {f : Space → ℝ} {ψ : Conf (n + 1) → ℝ} {up : ℕ}

lemma amp_cc (hf : Continuous f) (hψ : CC ψ) (i) : CC (amp f ψ i) :=
  ((hψ.ins i).lmul (hf.comp continuous_snd)).integral

lemma prj_cc (hf : CC f) (hψ : CC ψ) (i) : CC (prj f ψ i) := by
  have := (amp_cc hf.c hψ i).tensor hf
  --> this : CC fun p => amp f ψ i p.1 * f p.2
  exact ⟨this.c.comp (ins i).symm.continuous, this.s.comp_homeomorph (ins i).symm⟩

lemma prj_inner (hf : CC f) (hψ : CC ψ) (i) {G : Conf (n + 1) → ℝ} (hG : Continuous G) :
    ∫ x, prj f ψ i x * G x = ∫ z, amp f ψ i z * amp f G i z := by
  rw [integral_ins ((prj_cc hf hψ i).mul hG).int i]
  --> ⊢ ∫ (z : Conf n) (y : Space), prj f ψ i ((ins i) (z, y)) * G ((ins i) (z, y)) = …
  congr 1; ext z
  --> z : Conf n
  --> ⊢ ∫ (y : Space), prj f ψ i ((ins i) (z, y)) * G ((ins i) (z, y)) = amp f ψ i z * amp f G i z
  simp only [prj, Homeomorph.symm_apply_apply, mul_assoc, integral_const_mul]
  --> ⊢ amp f ψ i z * ∫ (a : Space), f a * G ((ins i) (z, a)) = amp f ψ i z * amp f G i z
  rfl

lemma amp_prj_ne (hf : CC f) (hψ : CC ψ) (ha : Anti (n + 1) up ψ) {i j : Fin (n + 1)} (hij : i ≠ j)
    (hs : i.val < up ↔ j.val < up) (z) : amp f (prj f ψ j) i z = 0 := by
  set x := ins i (z, 0)
  let G : Space → Space → ℝ := fun y y' =>
    f y * f y' * ψ (Function.update (Function.update x i y) j y')
  have hG : CC (Function.uncurry G) := (hf.tensor hf).mul (hψ.c.comp (by fun_prop))
  have h1 : ∀ y y', G y y' = -G y' y := by
    intro y y'
    --> y y' : Space
    have : Function.update (Function.update x i y) j y' =
        Function.update (Function.update x i y') j y ∘ Equiv.swap i j := by
      funext k
      --> k : Fin (n + 1)  ⊢ Function.update (Function.update x i y) j y' k = (… ∘ ⇑(Equiv.swap i j)) k
      simp only [Function.comp, Function.update_apply, Equiv.swap_apply_def]
      --> ⊢ (if k = j then y' else if k = i then y else x k) = if (if k = i then j else if k = j then i else k) = j then y else if (if k = i then j else if k = j then i else k) = i then y' else x (if k = i then j else if k = j then i else k)
      grind
    simp only [G]; rw [this, ha i j hij hs]; /-> ⊢ f y * f y' * -ψ (Function.update (Function.update x i y') j y) = -(f y' * f y * ψ (Function.update (Function.update x i y') j y)) -/ ring
  have h2 : ∫ y, ∫ y', G y y' = 0 := by
    have a := integral_integral_swap_of_hasCompactSupport (μ := volume) (ν := volume) hG.c hG.s
    --> a : ∫ (x : Space) (y : Space), G x y = ∫ (y : Space) (x : Space), G x y
    have b : ∫ y', ∫ y, G y y' = -∫ y', ∫ y, G y' y := by
      simp only [← integral_neg, ← h1]
    linarith
  have h3 : ∀ y, f y * prj f ψ j (ins i (z, y)) = f (x j) * ∫ y', G y y' := by
    intro y
    --> y : Space
    have : ∀ w, prj f ψ j w = (∫ y', f y' * ψ (Function.update w j y')) * f (w j) := by
      intro w; /-> w : Conf (n + 1) -/ simp [prj, amp, ins]
    rw [ins_update i z y 0, this, Function.update_of_ne hij.symm]
    --> ⊢ f y * ((∫ (y' : Space), f y' * ψ (Function.update (Function.update ((ins i) (z, 0)) i y) j y')) * f ((ins i) (z, 0) j)) = f (x j) * ∫ (y' : Space), G y y'
    simp only [G, mul_assoc, integral_const_mul]; /-> ⊢ … = f (x j) * (f y * ∫ (a : Space), f a * ψ (Function.update (Function.update x i y) j a)) -/ ring
  simp only [amp, h3, integral_const_mul, h2, mul_zero]

lemma pauli_one (hf : CC f) (hψ : CC ψ) (ha : Anti (n + 1) up ψ) (s : Finset (Fin (n + 1)))
    (hs : ∀ i ∈ s, ∀ j ∈ s, (i.val < up ↔ j.val < up)) :
    ∑ i ∈ s, ∫ z, amp f ψ i z ^ 2 ≤ (∫ y, f y ^ 2) * ∫ x, ψ x ^ 2 := by
  set S := ∑ i ∈ s, ∫ z, amp f ψ i z ^ 2 with hS
  --> ⊢ S ≤ (∫ (y : Space), f y ^ 2) * ∫ (x : Conf (n + 1)), ψ x ^ 2
  let P := fun x => ∑ i ∈ s, prj f ψ i x
  have hp := prj_cc hf hψ
  --> hp : ∀ (i : Fin (n + 1)), CC (prj f ψ i)
  have hP : CC P := CC.sum s hp
  have h1 : ∫ x, P x * ψ x = S := by
    simp only [P, Finset.sum_mul]
    --> ⊢ ∫ (x : Conf (n + 1)), ∑ i ∈ s, prj f ψ i x * ψ x = S
    rw [integral_finset_sum _ fun i _ => ((hp i).mul hψ.c).int]
    --> ⊢ ∑ i ∈ s, ∫ (a : Conf (n + 1)), prj f ψ i a * ψ a ∂volume = S
    simp only [prj_inner hf hψ _ hψ.c, hS, pow_two]
  have h2 : ∫ x, P x ^ 2 = (∫ y, f y ^ 2) * S := by
    simp only [P, pow_two (∑ _ ∈ s, _), Finset.sum_mul_sum]
    --> ⊢ ∫ (x : Conf (n + 1)), ∑ i ∈ s, ∑ j ∈ s, prj f ψ i x * prj f ψ j x = (∫ (y : Space), f y ^ 2) * S
    rw [integral_finset_sum _ fun i _ => (CC.sum s fun j => (hp i).mul (hp j).c).int, Finset.mul_sum]
    --> ⊢ ∑ i ∈ s, ∫ (a : Conf (n + 1)), ∑ i_1 ∈ s, prj f ψ i a * prj f ψ i_1 a ∂volume = ∑ i ∈ s, (∫ (y : Space), f y ^ 2) * ∫ (z : Conf n), amp f ψ i z ^ 2
    refine Finset.sum_congr rfl fun i hi => ?_
    --> i : Fin (n + 1);  hi : i ∈ s
    --> ⊢ ∫ (a : Conf (n + 1)), ∑ i_1 ∈ s, prj f ψ i a * prj f ψ i_1 a ∂volume = (∫ (y : Space), f y ^ 2) * ∫ (z : Conf n), amp f ψ i z ^ 2
    rw [integral_finset_sum _ fun j _ => ((hp i).mul (hp j).c).int, Finset.sum_eq_single_of_mem i hi]
    --> ⊢ ∫ (a : Conf (n + 1)), prj f ψ i a * prj f ψ i a ∂volume = …
    · rw [prj_inner hf hψ _ (hp i).c, ← integral_const_mul]
      --> ⊢ ∫ (z : Conf n), amp f ψ i z * amp f (prj f ψ i) i z = ∫ (a : Conf n), (∫ (y : Space), f y ^ 2) * amp f ψ i a ^ 2
      congr 1; ext z
      --> z : Conf n  ⊢ amp f ψ i z * amp f (prj f ψ i) i z = (∫ (y : Space), f y ^ 2) * amp f ψ i z ^ 2
      have : amp f (prj f ψ i) i z = (∫ y, f y ^ 2) * amp f ψ i z := by
        rw [← integral_mul_const, amp]; congr 1; ext y; simp [prj]; /-> y : Space  ⊢ f y * (amp f ψ i z * f y) = f y ^ 2 * amp f ψ i z -/ ring
      rw [this]; /-> ⊢ amp f ψ i z * ((∫ (y : Space), f y ^ 2) * amp f ψ i z) = (∫ (y : Space), f y ^ 2) * amp f ψ i z ^ 2 -/ ring
    --> ⊢ ∀ b ∈ s, b ≠ i → ∫ (a : Conf (n + 1)), prj f ψ i a * prj f ψ b a ∂volume = 0
    · intro j hj hji
      --> j : Fin (n + 1);  hj : j ∈ s;  hji : j ≠ i
      --> ⊢ ∫ (a : Conf (n + 1)), prj f ψ i a * prj f ψ j a ∂volume = 0
      simp [prj_inner hf hψ _ (hp j).c, amp_prj_ne hf hψ ha hji.symm (hs i hi j hj)]
  have h3 : ∀ t : ℝ, 0 ≤ ((∫ y, f y ^ 2) * S) * (t * t) + (2 * S) * t + ∫ x, ψ x ^ 2 := by
    intro t
    --> t : ℝ
    have : 0 ≤ ∫ x, (t ^ 2 * P x ^ 2 + 2 * t * (P x * ψ x) + ψ x ^ 2) :=
      integral_nonneg fun x => by simp only [Pi.zero_apply]; /-> x : Conf (n + 1)  ⊢ 0 ≤ t ^ 2 * P x ^ 2 + 2 * t * (P x * ψ x) + ψ x ^ 2 -/ nlinarith [sq_nonneg (t * P x + ψ x)]
    rw [integral_add ((hP.sq.cmul _).add ((hP.mul hψ.c).cmul _)).int hψ.sq.int,
      integral_add (hP.sq.cmul _).int ((hP.mul hψ.c).cmul _).int, integral_const_mul,
      integral_const_mul, h1, h2] at this
    --> this : 0 ≤ t ^ 2 * ((∫ (y : Space), f y ^ 2) * S) + 2 * t * S + ∫ (a : Conf (n + 1)), ψ a ^ 2 ∂volume
    linarith
  have h4 := discrim_le_zero h3
  --> h4 : discrim ((∫ (y : Space), f y ^ 2) * S) (2 * S) (∫ (x : Conf (n + 1)), ψ x ^ 2) ≤ 0
  unfold discrim at h4
  --> h4 : (2 * S) ^ 2 - 4 * ((∫ (y : Space), f y ^ 2) * S) * ∫ (x : Conf (n + 1)), ψ x ^ 2 ≤ 0
  have h5 : 0 ≤ (∫ y, f y ^ 2) * ∫ x, ψ x ^ 2 := by positivity
  by_contra! H
  --> H : (∫ (y : Space), f y ^ 2) * ∫ (x : Conf (n + 1)), ψ x ^ 2 < S  ⊢ False
  nlinarith

theorem pauli (hf : CC f) (hψ : CC ψ) (ha : Anti (n + 1) up ψ) :
    ∑ i, ∫ z, amp f ψ i z ^ 2 ≤ 2 * ((∫ y, f y ^ 2) * ∫ x, ψ x ^ 2) := by
  rw [← Finset.sum_filter_add_sum_filter_not _ (fun i : Fin (n + 1) => i.val < up), two_mul]
  --> ⊢ (∑ x with ↑x < up, ∫ (z : Conf n), amp f ψ x z ^ 2) + ∑ x with ¬↑x < up, ∫ (z : Conf n), amp f ψ x z ^ 2 ≤ … + (∫ (y : Space), f y ^ 2) * ∫ (x : Conf (n + 1)), ψ x ^ 2
  apply add_le_add <;> apply pauli_one hf hψ ha <;> grind

lemma slice_fderiv (hψ : Sm ψ) (i z y v) :
    fderiv ℝ (fun y => ψ (ins i (z, y))) y v = fderiv ℝ ψ (ins i (z, y)) (Pi.single i v) := by
  have e : (fun y => ψ (ins i (z, y))) = ψ ∘ Function.update (ins i (z, 0)) i := by
    funext y; rw [ins_update i z y 0]; /-> ⊢ ψ (Function.update ((ins i) (z, 0)) i y) = (ψ ∘ Function.update ((ins i) (z, 0)) i) y -/ rfl
  rw [e, ((hψ.diff _).hasFDerivAt.comp y (hasFDerivAt_update (𝕜 := ℝ) (ins i (z, 0)) (i := i) y)).fderiv, ← ins_update]
  --> ⊢ (fderiv ℝ ψ ((ins i) (z, y)) ∘SL ContinuousLinearMap.pi (Pi.single i (ContinuousLinearMap.id ℝ Space))) v = …
  simp only [ContinuousLinearMap.comp_apply]
  --> ⊢ (fderiv ℝ ψ ((ins i) (z, y))) ((ContinuousLinearMap.pi …) v) = …
  congr 1
  --> ⊢ (ContinuousLinearMap.pi (Pi.single i (ContinuousLinearMap.id ℝ Space))) v = Pi.single i v
  funext k
  --> k : Fin (n + 1)
  --> ⊢ (ContinuousLinearMap.pi (Pi.single i (ContinuousLinearMap.id ℝ Space))) v k = Pi.single i v k
  by_cases h : k = i
  --> h : k = i
  · subst h; /-> e : (fun y => ψ ((ins k) (z, y))) = ψ ∘ Function.update ((ins k) (z, 0)) k  ⊢ (ContinuousLinearMap.pi (Pi.single k (ContinuousLinearMap.id ℝ Space))) v k = Pi.single k v k -/ simp
  --> h : ¬k = i
  · simp [h]

lemma Sm.slice (hψ : Sm ψ) (i z) : Sm fun y => ψ (ins i (z, y)) := by
  refine ⟨?_, ((hψ.cc.ins i).slice z).s⟩
  --> ⊢ ContDiff ℝ ↑⊤ fun y => ψ ((ins i) (z, y))
  have e : (fun y => ψ (ins i (z, y))) = ψ ∘ Function.update (ins i (z, 0)) i := by
    funext y; rw [ins_update i z y 0]; /-> y : Space  ⊢ ψ (Function.update ((ins i) (z, 0)) i y) = (ψ ∘ Function.update ((ins i) (z, 0)) i) y -/ rfl
  rw [e]; /-> ⊢ ContDiff ℝ (↑⊤) (ψ ∘ Function.update ((ins i) (z, 0)) i) -/ exact hψ.d.comp (contDiff_update _ _ _)

end TF
end

/-! ## One electron: Plancherel and Sobolev -/
noncomputable section
namespace TF
open MeasureTheory Real Filter Topology Set FourierTransform

/-- The squared modulus of the Fourier transform. -/
def fsq (u : Space → ℝ) (p : Space) : ℝ :=
  (∫ y, cos (-2 * π * inner ℝ y p) * u y) ^ 2 + (∫ y, sin (-2 * π * inner ℝ y p) * u y) ^ 2

def cap (K : ℝ) (p : Space) : ℝ := max (K ^ 2 - ‖p‖ ^ 2) 0

lemma cap_cc {K : ℝ} (hK : 0 ≤ K) : CC (cap K) := by
  refine ⟨by unfold cap; fun_prop, .intro (isCompact_closedBall 0 K) fun p hp => ?_⟩
  --> p : Space;  hp : p ∉ Metric.closedBall 0 K  ⊢ cap K p = 0
  simp only [Metric.mem_closedBall, dist_zero_right, not_le] at hp
  --> hp : K < ‖p‖
  exact max_eq_right (by nlinarith)

lemma cap_int {K : ℝ} (hK : 0 ≤ K) : ∫ p, cap K p = 8 * π / 15 * K ^ 5 := by
  unfold cap
  --> ⊢ ∫ (p : Space), max (K ^ 2 - ‖p‖ ^ 2) 0 = 8 * π / 15 * K ^ 5
  rw [integral_radial fun r => max (K ^ 2 - r ^ 2) 0,
    setIntegral_eq_of_subset_of_forall_diff_eq_zero measurableSet_Ioi (Ioc_subset_Ioi_self (a := K)),
    setIntegral_congr_fun measurableSet_Ioc (g := fun r => K ^ 2 * r ^ 2 - r ^ 4),
    ← intervalIntegral.integral_of_le hK, intervalIntegral.integral_sub, intervalIntegral.integral_const_mul]
  --> ⊢ 4 * π * ((K ^ 2 * ∫ (x : ℝ) in 0..K, x ^ 2) - ∫ (x : ℝ) in 0..K, x ^ 4) = 8 * π / 15 * K ^ 5
  · simp; /-> ⊢ 4 * π * (K ^ 2 * (K ^ 3 / (2 + 1)) - K ^ 5 / (4 + 1)) = 8 * π / 15 * K ^ 5 -/ ring
  --> ⊢ IntervalIntegrable (fun x => K ^ 2 * x ^ 2) volume 0 K
  · exact Continuous.intervalIntegrable (by fun_prop) _ _
  --> ⊢ IntervalIntegrable (fun x => x ^ 4) volume 0 K
  · exact Continuous.intervalIntegrable (by fun_prop) _ _
  --> ⊢ EqOn (fun x => x ^ 2 * max (K ^ 2 - x ^ 2) 0) (fun r => K ^ 2 * r ^ 2 - r ^ 4) (Ioc 0 K)
  · intro r hr; simp only; rw [max_eq_left (by nlinarith [hr.1, hr.2])]; /-> r : ℝ;  hr : r ∈ Ioc 0 K  ⊢ r ^ 2 * (K ^ 2 - r ^ 2) = K ^ 2 * r ^ 2 - r ^ 4 -/ ring
  --> ⊢ ∀ x ∈ Ioi 0 \ Ioc 0 K, x ^ 2 * max (K ^ 2 - x ^ 2) 0 = 0
  · intro r hr
    --> r : ℝ;  hr : r ∈ Ioi 0 \ Ioc 0 K  ⊢ r ^ 2 * max (K ^ 2 - r ^ 2) 0 = 0
    have : K < r := by grind
    rw [max_eq_right (by nlinarith), mul_zero]

theorem one_fourier {u : Space → ℝ} (hu : Sm u) {K : ℝ} (hK : 0 ≤ K) :
    4 * π ^ 2 * K ^ 2 * ∫ y, u y ^ 2 ≤ (∫ y, gsq u y) + 4 * π ^ 2 * ∫ p, cap K p * fsq u p := by
  have hs : HasCompactSupport fun y => (u y : ℂ) := hu.s.comp_left Complex.ofReal_zero
  let f : SchwartzMap Space ℂ := hs.toSchwartzMap (Complex.ofRealCLM.contDiff.comp hu.d)
  have hf : ⇑f = fun y => (u y : ℂ) := rfl
  have hi : ∀ g : SchwartzMap Space ℂ, Integrable fun p => ‖g p‖ ^ 2 := fun g =>
    (g.memLp 2 volume).norm.integrable_sq
  have h1 : ∀ p, fsq u p = ‖𝓕 f p‖ ^ 2 := by
    intro p
    --> p : Space
    have hc := hu.cc.c
    --> hc : Continuous u
    have I : Integrable fun v : Space => Complex.exp (↑(-2 * π * inner ℝ v p) * Complex.I) • (u v : ℂ) :=
      Continuous.integrable_of_hasCompactSupport (by fun_prop) hs.mul_left
    have a := integral_re I
    --> a : ∫ (x : Space), RCLike.re (Complex.exp (↑(-2 * π * inner ℝ x p) * Complex.I) • ↑(u x)) = RCLike.re (∫ (x : Space), Complex.exp (↑(-2 * π * inner ℝ x p) * Complex.I) • ↑(u x))
    have b := integral_im I
    --> b : ∫ (x : Space), RCLike.im (Complex.exp (↑(-2 * π * inner ℝ x p) * Complex.I) • ↑(u x)) = RCLike.im (∫ (x : Space), Complex.exp (↑(-2 * π * inner ℝ x p) * Complex.I) • ↑(u x))
    simp only [RCLike.re_to_complex, RCLike.im_to_complex] at a b
    --> a : ∫ (x : Space), ….re = ….re;  b : ∫ (x : Space), ….im = ….im
    rw [SchwartzMap.fourier_coe, Real.fourier_eq', hf, Complex.sq_norm, Complex.normSq_apply, ← a, ← b]
    --> ⊢ fsq u p = ((∫ (x : Space), (Complex.exp (↑(-2 * π * inner ℝ x p) * Complex.I) • ↑(u x)).re) * ∫ (x : Space), (Complex.exp (↑(-2 * π * inner ℝ x p) * Complex.I) • ↑(u x)).re) + (∫ (x : Space), (Complex.exp (↑(-2 * π * inner ℝ x p) * Complex.I) • ↑(u x)).im) * ∫ (x : Space), (Complex.exp (↑(-2 * π * inner ℝ x p) * Complex.I) • ↑(u x)).im
    simp only [smul_eq_mul, Complex.re_mul_ofReal, Complex.im_mul_ofReal, Complex.exp_ofReal_mul_I_re,
      Complex.exp_ofReal_mul_I_im, fsq, pow_two]
  have h2 : ∫ y, u y ^ 2 = ∫ p, ‖𝓕 f p‖ ^ 2 := by
    rw [SchwartzMap.integral_norm_sq_fourier, hf]; /-> ⊢ ∫ (y : Space), u y ^ 2 = ∫ (x : Space), ‖(fun y => ↑(u y)) x‖ ^ 2 -/ simp
  have h3 : ∫ y, gsq u y = ∫ p, ∑ k, ‖𝓕 (LineDeriv.lineDerivOp (ee k) f) p‖ ^ 2 := by
    unfold gsq
    --> ⊢ ∫ (y : Space), ∑ k, (fderiv ℝ u y) (ee k) ^ 2 = …
    rw [integral_finset_sum _ fun k _ => (hu.der _).sq.int, integral_finset_sum _ fun k _ => hi _]
    --> ⊢ ∑ i, ∫ (a : Space), (fderiv ℝ u a) (ee i) ^ 2 ∂volume = ∑ i, ∫ (a : Space), ‖(𝓕 (LineDeriv.lineDerivOp (ee i) f)) a‖ ^ 2 ∂volume
    refine Finset.sum_congr rfl fun k _ => ?_
    --> k : Fin 3;  x✝ : k ∈ Finset.univ
    --> ⊢ ∫ (a : Space), (fderiv ℝ u a) (ee k) ^ 2 ∂volume = ∫ (a : Space), ‖(𝓕 (LineDeriv.lineDerivOp (ee k) f)) a‖ ^ 2 ∂volume
    rw [SchwartzMap.integral_norm_sq_fourier]
    --> ⊢ ∫ (a : Space), (fderiv ℝ u a) (ee k) ^ 2 ∂volume = ∫ (x : Space), ‖(LineDeriv.lineDerivOp (ee k) f) x‖ ^ 2
    congr 1; ext y
    --> y : Space  ⊢ (fderiv ℝ u y) (ee k) ^ 2 = ‖(LineDeriv.lineDerivOp (ee k) f) y‖ ^ 2
    have : HasFDerivAt (fun y => (u y : ℂ)) _ y := Complex.ofRealCLM.hasFDerivAt.comp y (hu.diff y).hasFDerivAt
    --> this : HasFDerivAt (fun y => ↑(u y)) (Complex.ofRealCLM ∘SL fderiv ℝ u y) y
    rw [SchwartzMap.lineDerivOp_apply_eq_fderiv, hf, this.fderiv]; /-> ⊢ (fderiv ℝ u y) (ee k) ^ 2 = ‖(Complex.ofRealCLM ∘SL fderiv ℝ u y) (ee k)‖ ^ 2 -/ simp
  have h4 : ∀ p, ∑ k, ‖𝓕 (LineDeriv.lineDerivOp (ee k) f) p‖ ^ 2 = 4 * π ^ 2 * ‖𝓕 f p‖ ^ 2 * ‖p‖ ^ 2 := by
    intro p
    --> p : Space
    rw [EuclideanSpace.norm_sq_eq p, Finset.mul_sum]
    --> ⊢ ∑ k, ‖(𝓕 (LineDeriv.lineDerivOp (ee k) f)) p‖ ^ 2 = ∑ i, 4 * π ^ 2 * ‖(𝓕 f) p‖ ^ 2 * ‖p.ofLp i‖ ^ 2
    refine Finset.sum_congr rfl fun k _ => ?_
    --> k : Fin 3;  x✝ : k ∈ Finset.univ
    --> ⊢ ‖(𝓕 (LineDeriv.lineDerivOp (ee k) f)) p‖ ^ 2 = 4 * π ^ 2 * ‖(𝓕 f) p‖ ^ 2 * ‖p.ofLp k‖ ^ 2
    have : (fun x : Space => inner ℝ x (ee k)).HasTemperateGrowth := by fun_prop
    rw [SchwartzMap.fourier_lineDerivOp_eq, SchwartzMap.smul_apply, SchwartzMap.smulLeftCLM_apply_apply this]
    --> ⊢ ‖(2 * ↑π * Complex.I) • inner ℝ p (ee k) • (𝓕 f) p‖ ^ 2 = 4 * π ^ 2 * ‖(𝓕 f) p‖ ^ 2 * ‖p.ofLp k‖ ^ 2
    simp [ee, EuclideanSpace.inner_single_right, mul_pow]; /-> ⊢ 2 ^ 2 * π ^ 2 * (p.ofLp k ^ 2 * ‖(𝓕 f) p‖ ^ 2) = 4 * π ^ 2 * ‖(𝓕 f) p‖ ^ 2 * p.ofLp k ^ 2 -/ ring
  have I1 : Integrable fun p => ∑ k, ‖𝓕 (LineDeriv.lineDerivOp (ee k) f) p‖ ^ 2 :=
    integrable_finset_sum _ fun k _ => hi _
  have I2 : Integrable fun p => 4 * π ^ 2 * (cap K p * ‖𝓕 f p‖ ^ 2) :=
    (((cap_cc hK).mul (by fun_prop)).cmul _).int
  simp only [h1]
  --> ⊢ … ≤ (∫ (y : Space), gsq u y) + 4 * π ^ 2 * ∫ (p : Space), cap K p * ‖(𝓕 f) p‖ ^ 2
  rw [h2, h3, ← integral_const_mul, ← integral_const_mul, ← integral_add I1 I2]
  --> ⊢ ∫ (a : Space), 4 * π ^ 2 * K ^ 2 * ‖(𝓕 f) a‖ ^ 2 ≤ ∫ (a : Space), ∑ k, ‖(𝓕 (LineDeriv.lineDerivOp (ee k) f)) a‖ ^ 2 + 4 * π ^ 2 * (cap K a * ‖(𝓕 f) a‖ ^ 2)
  refine integral_mono ((hi _).const_mul _) (I1.add I2) fun p => ?_
  --> p : Space
  --> ⊢ 4 * π ^ 2 * K ^ 2 * ‖(𝓕 f) p‖ ^ 2 ≤ ∑ k, ‖… p‖ ^ 2 + 4 * π ^ 2 * (cap K p * ‖(𝓕 f) p‖ ^ 2)
  simp only [h4]
  --> ⊢ 4 * π ^ 2 * K ^ 2 * ‖(𝓕 f) p‖ ^ 2 ≤ 4 * π ^ 2 * ‖(𝓕 f) p‖ ^ 2 * ‖p‖ ^ 2 + …
  have a : K ^ 2 - ‖p‖ ^ 2 ≤ cap K p := le_max_left _ _
  have b : 0 ≤ 4 * π ^ 2 * ‖𝓕 f p‖ ^ 2 := by positivity
  nlinarith

lemma norm_fderiv_sq (u : Space → ℝ) (y) : ‖fderiv ℝ u y‖ ^ 2 = gsq u y := by
  rw [(EuclideanSpace.basisFun (Fin 3) ℝ).norm_dual]; /-> ⊢ ∑ i, (fderiv ℝ u y) ((EuclideanSpace.basisFun (Fin 3) ℝ) i) ^ 2 = gsq u y -/ simp [gsq, ee]

theorem one_hardy : ∃ C : ℝ, 0 ≤ C ∧ ∀ u : Space → ℝ, Sm u → ∀ r : ℝ, 0 < r →
    ∫ y in Metric.ball 0 r, u y ^ 2 ≤ C * r ^ 2 * ∫ y, gsq u y := by
  obtain ⟨S, hS⟩ : ∃ S : NNReal, ∀ u : Space → ℝ, Sm u →
      eLpNorm u 6 volume ≤ S * eLpNorm (fderiv ℝ u) 2 volume :=
    ⟨_, fun u hu => eLpNorm_le_eLpNorm_fderiv_of_eq volume (hu.d.of_le (by simp)) hu.s (p := 2) (p' := 6)
      (by norm_num) (by simp) (by simp; /-> u : Space → ℝ;  hu : Sm u  ⊢ 6⁻¹ = 2⁻¹ - 3⁻¹ -/ norm_num)⟩
  refine ⟨4 * S ^ 2, by positivity, fun u hu r hr => ?_⟩
  --> u : Space → ℝ;  hu : Sm u;  r : ℝ;  hr : 0 < r
  --> ⊢ ∫ (y : Space) in Metric.ball 0 r, u y ^ 2 ≤ 4 * ↑S ^ 2 * r ^ 2 * ∫ (y : Space), gsq u y
  have h1 := eLpNorm_le_eLpNorm_mul_rpow_measure_univ (μ := volume.restrict (Metric.ball (0 : Space) r))
    (p := 2) (q := 6) (by norm_num) hu.cc.c.aestronglyMeasurable
  --> h1 : eLpNorm u 2 (volume.restrict (Metric.ball 0 r)) ≤ eLpNorm u 6 (volume.restrict (Metric.ball 0 r)) * (volume.restrict (Metric.ball 0 r)) univ ^ (1 / ENNReal.toReal 2 - 1 / ENNReal.toReal 6)
  have h2 : (volume.restrict (Metric.ball (0 : Space) r)) univ ^ (1 / (2 : ENNReal).toReal - 1 / (6 : ENNReal).toReal)
      ≤ ENNReal.ofReal (2 * r) := by
    rw [show 1 / (2 : ENNReal).toReal - 1 / (6 : ENNReal).toReal = ((3 : ℕ) : ℝ)⁻¹ by norm_num,
      ENNReal.rpow_inv_le_iff (by norm_num), ENNReal.rpow_natCast, Measure.restrict_apply_univ,
      EuclideanSpace.volume_ball_fin_three, ← ENNReal.ofReal_pow hr.le, ← ENNReal.ofReal_pow (by positivity),
      ← ENNReal.ofReal_mul (by positivity)]
    --> ⊢ ENNReal.ofReal (r ^ 3 * (π * 4 / 3)) ≤ ENNReal.ofReal ((2 * r) ^ 3)
    apply ENNReal.ofReal_le_ofReal
    --> ⊢ r ^ 3 * (π * 4 / 3) ≤ (2 * r) ^ 3
    nlinarith [pi_le_four, pow_pos hr 3]
  have h3 := h1.trans (mul_le_mul' ((eLpNorm_mono_measure _ Measure.restrict_le_self).trans (hS u hu)) h2)
  --> h3 : eLpNorm u 2 (volume.restrict (Metric.ball 0 r)) ≤ ↑S * eLpNorm (fderiv ℝ u) 2 volume * ENNReal.ofReal (2 * r)
  have m1 : MemLp u 2 (volume.restrict (Metric.ball (0 : Space) r)) := hu.cc.c.memLp_of_hasCompactSupport hu.s
  have m2 : MemLp (fderiv ℝ u) 2 volume :=
    (hu.d.continuous_fderiv (by simp)).memLp_of_hasCompactSupport (hu.s.fderiv ℝ)
  rw [m1.eLpNorm_eq_integral_rpow_norm (by simp) (by simp), m2.eLpNorm_eq_integral_rpow_norm (by simp) (by simp)] at h3
  --> h3 : ENNReal.ofReal ((∫ (a : Space) in Metric.ball 0 r, ‖u a‖ ^ ENNReal.toReal 2) ^ (ENNReal.toReal 2)⁻¹) ≤ ↑S * ENNReal.ofReal ((∫ (a : Space), ‖fderiv ℝ u a‖ ^ ENNReal.toReal 2) ^ (ENNReal.toReal 2)⁻¹) * ENNReal.ofReal (2 * r)
  simp only [ENNReal.toReal_ofNat, rpow_two, norm_fderiv_sq, norm_eq_abs, sq_abs, ← one_div, ← sqrt_eq_rpow] at h3
  --> h3 : ENNReal.ofReal √(∫ (a : Space) in Metric.ball 0 r, u a ^ 2) ≤ ↑S * ENNReal.ofReal √(∫ (a : Space), gsq u a) * ENNReal.ofReal (2 * r)
  rw [← ENNReal.ofReal_coe_nnreal, ← ENNReal.ofReal_mul (by positivity), ← ENNReal.ofReal_mul (by positivity),
    ENNReal.ofReal_le_ofReal_iff (by positivity), sqrt_le_iff] at h3
  --> h3 : 0 ≤ ↑S * √(∫ (a : Space), gsq u a) * (2 * r) ∧ ∫ (a : Space) in Metric.ball 0 r, u a ^ 2 ≤ (↑S * √(∫ (a : Space), gsq u a) * (2 * r)) ^ 2
  refine h3.2.trans_eq ?_
  --> ⊢ (↑S * √(∫ (a : Space), gsq u a) * (2 * r)) ^ 2 = 4 * ↑S ^ 2 * r ^ 2 * ∫ (y : Space), gsq u y
  rw [mul_pow, mul_pow, sq_sqrt (integral_nonneg (gsq_nonneg u))]; /-> ⊢ (↑S ^ 2 * ∫ (x : Space), gsq u x) * (2 * r) ^ 2 = 4 * ↑S ^ 2 * r ^ 2 * ∫ (y : Space), gsq u y -/ ring

end TF
end

/-! ## The semiclassical bound, and the Coulomb singularity -/
noncomputable section
namespace TF
open MeasureTheory Real Filter Topology Set

lemma conv_int {m : Measure Space} [IsFiniteMeasure m] {b f : Space → ℝ} (hb : Integrable b m)
    (hf : Integrable f) : Integrable (fun q => ∫ x, b x * f (x - q) ∂m) ∧
      ∫ q, ∫ x, b x * f (x - q) ∂m = (∫ x, b x ∂m) * ∫ x, f x := by
  have := hb.convolution_integrand (ContinuousLinearMap.mul ℝ ℝ) hf.comp_neg
  --> this : Integrable (fun p => ((ContinuousLinearMap.mul ℝ ℝ) (b p.2)) (f (-(p.1 - p.2)))) (volume.prod m)
  simp only [ContinuousLinearMap.mul_apply', neg_sub] at this
  --> this : Integrable (fun p => b p.2 * f (p.2 - p.1)) (volume.prod m)
  refine ⟨this.integral_prod_left, ?_⟩
  --> ⊢ ∫ (q : Space), ∫ (x : Space), b x * f (x - q) ∂m = (∫ (x : Space), b x ∂m) * ∫ (x : Space), f x
  rw [integral_integral_swap this]
  --> ⊢ ∫ (y : Space), ∫ (x : Space), b y * f (y - x) ∂m = (∫ (x : Space), b x ∂m) * ∫ (x : Space), f x
  simp only [integral_const_mul, integral_sub_left_eq_self f, integral_mul_const]

lemma exists_window {δ : ℝ} (hδ : 0 < δ) :
    ∃ g : Space → ℝ, Sm g ∧ ∫ x, g x ^ 2 = 1 ∧ ∀ x, g x ≠ 0 → ‖x‖ < δ := by
  let b : ContDiffBump (0 : Space) := ⟨δ / 2, δ, by positivity, by linarith⟩
  have hb : Sm b := ⟨b.contDiff, b.hasCompactSupport⟩
  have hp : 0 < ∫ x, b x ^ 2 :=
    hb.cc.sq.c.integral_pos_of_hasCompactSupport_nonneg_nonzero (x := 0) hb.cc.sq.s (fun x => sq_nonneg _)
      (by rw [b.one_of_mem_closedBall (by simp [b]; positivity)]; /-> ⊢ 1 ^ 2 ≠ 0 -/ simp)
  refine ⟨fun x => b x * (√(∫ x, b x ^ 2))⁻¹, hb.mul contDiff_const, ?_, fun x hx => ?_⟩
  --> ⊢ ∫ (x : Space), (fun x => ↑b x * (√(∫ (x : Space), ↑b x ^ 2))⁻¹) x ^ 2 = 1
  · simp only [mul_pow, integral_mul_const, inv_pow, sq_sqrt hp.le]; /-> ⊢ (∫ (a : Space), ↑b a ^ 2) * (∫ (x : Space), ↑b x ^ 2)⁻¹ = 1 -/ field_simp
  --> x : Space;  hx : (fun x => ↑b x * (√(∫ (x : Space), ↑b x ^ 2))⁻¹) x ≠ 0
  · have : x ∈ Function.support b := left_ne_zero_of_mul hx
    rw [b.support_eq] at this; /-> this : x ∈ Metric.ball 0 b.rOut -/ simpa using this

theorem semi_main {W k : Space → ℝ} (hW : UniformContinuous W) (hk : ∀ x, 0 ≤ k x)
    (hki : Integrable fun x => k x ^ 5) (hWk : ∀ᵐ x, W x ≤ k x ^ 2) {ε : ℝ} (hε : 0 < ε) :
    ∃ G : ℝ, ∀ n τ h C, Semi n τ h C → Integrable W n →
      ∫ x, W x ∂n ≤ (1 + ε) * τ.real univ + (ε + h * G) * n.real univ + 2 / (15 * π ^ 2) * ∫ x, k x ^ 5 := by
  obtain ⟨δ, hδ, hd⟩ := Metric.uniformContinuous_iff.1 hW ε hε
  --> δ : ℝ;  hδ : δ > 0;  hd : ∀ ⦃a b : Space⦄, dist a b < δ → dist (W a) (W b) < ε
  obtain ⟨g, hg, g1, gs⟩ := exists_window hδ
  --> g : Space → ℝ;  hg : Sm g;  g1 : ∫ (x : Space), g x ^ 2 = 1;  gs : ∀ (x : Space), g x ≠ 0 → ‖x‖ < δ
  refine ⟨(1 + 1 / ε) * ∫ x, gsq g x, fun n τ h C H hi => ?_⟩
  --> n τ : Measure Space;  h C : ℝ;  H : Semi n τ h C;  hi : Integrable W n
  --> ⊢ ∫ (x : Space), W x ∂n ≤ (1 + ε) * τ.real univ + (ε + h * ((1 + 1 / ε) * ∫ (x : Space), gsq g x)) * n.real univ + …
  have := H.fn
  --> this : IsFiniteMeasure n
  have := H.ft
  --> this : IsFiniteMeasure τ
  obtain ⟨a1, a2⟩ := conv_int (m := n) (b := fun x => W x - ε) (hi.sub (integrable_const ε)) hg.cc.sq.int
  --> a1 : Integrable (fun q => ∫ (x : Space), (W x - ε) * g (x - q) ^ 2 ∂n) volume
  --> a2 : ∫ (q : Space), ∫ (x : Space), (W x - ε) * g (x - q) ^ 2 ∂n = (∫ (x : Space), W x - ε ∂n) * ∫ (x : Space), g x ^ 2
  obtain ⟨b1, b2⟩ := conv_int (m := τ) (integrable_const 1) hg.cc.sq.int
  --> b1 : Integrable (fun q => ∫ (x : Space), 1 * g (x - q) ^ 2 ∂τ) volume
  --> b2 : ∫ (q : Space), ∫ (x : Space), 1 * g (x - q) ^ 2 ∂τ = (∫ (x : Space), 1 ∂τ) * ∫ (x : Space), g x ^ 2
  obtain ⟨c1, c2⟩ := conv_int (m := n) (integrable_const 1) hg.gsq.int
  --> c1 : Integrable (fun q => ∫ (x : Space), 1 * gsq g (x - q) ∂n) volume
  --> c2 : ∫ (q : Space), ∫ (x : Space), 1 * gsq g (x - q) ∂n = (∫ (x : Space), 1 ∂n) * ∫ (x : Space), gsq g x
  simp only [one_mul, integral_const, smul_eq_mul, g1, mul_one] at a2 b1 b2 c1 c2
  --> a2 : ∫ (q : Space), ∫ (x : Space), (W x - ε) * g (x - q) ^ 2 ∂n = ∫ (x : Space), W x - ε ∂n
  --> b1 : Integrable (fun q => ∫ (x : Space), g (x - q) ^ 2 ∂τ) volume
  --> b2 : ∫ (q : Space), ∫ (x : Space), g (x - q) ^ 2 ∂τ = τ.real univ
  --> c1 : Integrable (fun q => ∫ (x : Space), gsq g (x - q) ∂n) volume
  --> c2 : ∫ (q : Space), ∫ (x : Space), gsq g (x - q) ∂n = n.real univ * ∫ (x : Space), gsq g x
  have key : ∀ᵐ q, ∫ x, (W x - ε) * g (x - q) ^ 2 ∂n ≤ (1 + ε) * (∫ x, g (x - q) ^ 2 ∂τ) +
      (1 + 1 / ε) * h * (∫ x, gsq g (x - q) ∂n) + 2 / (15 * π ^ 2) * k q ^ 5 := by
    filter_upwards [hWk] with q hq
    --> q : Space;  hq : W q ≤ k q ^ 2
    have := H.loc _ (hg.shift q) (k q) (hk q) ε hε
    --> this : k q ^ 2 * ∫ (x : Space), g (x - q) ^ 2 ∂n ≤ (1 + ε) * ∫ (x : Space), g (x - q) ^ 2 ∂τ + (1 + 1 / ε) * h * ∫ (x : Space), gsq (fun x => g (x - q)) x ∂n + 2 / (15 * π ^ 2) * k q ^ 5 * ∫ (x : Space), g (x - q) ^ 2
    simp only [gsq_shift, integral_sub_right_eq_self (fun x => g x ^ 2), g1, mul_one] at this
    --> this : … ≤ … + (1 + 1 / ε) * h * ∫ (x : Space), gsq g (x - q) ∂n + 2 / (15 * π ^ 2) * k q ^ 5
    refine le_trans ?_ this
    --> ⊢ ∫ (x : Space), (W x - ε) * g (x - q) ^ 2 ∂n ≤ k q ^ 2 * ∫ (x : Space), g (x - q) ^ 2 ∂n
    rw [← integral_const_mul]
    --> ⊢ ∫ (x : Space), (W x - ε) * g (x - q) ^ 2 ∂n ≤ ∫ (a : Space), k q ^ 2 * g (a - q) ^ 2 ∂n
    refine integral_mono ((hg.shift q).cc.sq.lmul (hW.continuous.sub continuous_const)).int
      ((hg.shift q).cc.sq.cmul _).int fun x => ?_
    --> x : Space  ⊢ (W x - ε) * g (x - q) ^ 2 ≤ k q ^ 2 * g (x - q) ^ 2
    by_cases h0 : g (x - q) = 0
    --> h0 : g (x - q) = 0
    · simp [h0]
    --> h0 : ¬g (x - q) = 0
    · have := (abs_lt.1 (hd (a := x) (b := q) (by rw [dist_eq_norm]; exact gs _ h0))).2
      --> this : W x - W q < ε
      exact mul_le_mul_of_nonneg_right (by linarith) (sq_nonneg _)
  have i1 := (b1.const_mul (1 + ε)).fun_add (c1.const_mul ((1 + 1 / ε) * h))
  --> i1 : Integrable (fun i => (1 + ε) * ∫ (x : Space), g (x - i) ^ 2 ∂τ + (1 + 1 / ε) * h * ∫ (x : Space), gsq g (x - i) ∂n) volume
  have := integral_mono_ae a1 (i1.fun_add (hki.const_mul (2 / (15 * π ^ 2)))) key
  --> this : ∫ (x : Space), ∫ (x_1 : Space), (W x_1 - ε) * g (x_1 - x) ^ 2 ∂n ≤ ∫ (x : Space), (1 + ε) * ∫ (x_1 : Space), g (x_1 - x) ^ 2 ∂τ + (1 + 1 / ε) * h * ∫ (x_1 : Space), gsq g (x_1 - x) ∂n + 2 / (15 * π ^ 2) * k x ^ 5
  rw [integral_add i1 (hki.const_mul _), integral_add (b1.const_mul _) (c1.const_mul _), a2,
    integral_const_mul, integral_const_mul, integral_const_mul, b2, c2,
    integral_sub hi (integrable_const _), integral_const, smul_eq_mul] at this
  --> this : ∫ (a : Space), W a ∂n - n.real univ * ε ≤ (1 + ε) * τ.real univ + (1 + 1 / ε) * h * (n.real univ * ∫ (x : Space), gsq g x) + 2 / (15 * π ^ 2) * ∫ (a : Space), k a ^ 5
  linarith

lemma semi_ball {C : ℝ} (hC : 0 ≤ C) : ∃ A : ℝ, 0 ≤ A ∧ ∀ n τ h, Semi n τ h C → ∀ s : ℝ, 0 < s →
    n.real (Metric.ball 0 (s ^ 5)) ≤ A * (1 + τ.real univ) * s ^ 6 := by
  let b : ContDiffBump (0 : Space) := ⟨1, 2, by positivity, by linarith⟩
  have hb : Sm b := ⟨b.contDiff, b.hasCompactSupport⟩
  obtain ⟨M, hM⟩ := hb.gsq.c.bounded_above_of_compact_support hb.gsq.s
  --> M : ℝ;  hM : ∀ (x : Space), ‖gsq (↑b) x‖ ≤ M
  have M0 : 0 ≤ M := (norm_nonneg _).trans (hM 0)
  obtain ⟨R, R0, hR⟩ := hb.gsq.s.exists_pos_le_norm
  --> R : ℝ;  R0 : 0 < R;  hR : ∀ (x : Space), R ≤ ‖x‖ → gsq (↑b) x = 0
  set c := 2 / (15 * π ^ 2) * ∫ x, b x ^ 2 with hc
  have c0 : 0 ≤ c := by positivity
  refine ⟨(2 + 2 * M * C * R ^ 2) + c, by positivity, fun n τ h H s hs => ?_⟩
  --> n τ : Measure Space;  h : ℝ;  H : Semi n τ h C;  s : ℝ;  hs : 0 < s
  --> ⊢ n.real (Metric.ball 0 (s ^ 5)) ≤ (2 + 2 * M * C * R ^ 2 + c) * (1 + τ.real univ) * s ^ 6
  have := H.fn
  --> this : IsFiniteMeasure n
  have := H.ft
  --> this : IsFiniteMeasure τ
  have h0 := H.pos
  --> h0 : 0 < h
  set r := s ^ 5 with hr
  --> ⊢ n.real (Metric.ball 0 r) ≤ (2 + 2 * M * C * R ^ 2 + c) * (1 + τ.real univ) * s ^ 6
  have r0 : 0 < r := by positivity
  have hχ := hb.scale (inv_ne_zero r0.ne')
  --> hχ : Sm fun x => ↑b (r⁻¹ • x)
  have key := H.loc _ hχ (1 / s ^ 3) (by positivity) 1 one_pos
  --> key : (1 / s ^ 3) ^ 2 * ∫ (x : Space), ↑b (r⁻¹ • x) ^ 2 ∂n ≤ (1 + 1) * ∫ (x : Space), ↑b (r⁻¹ • x) ^ 2 ∂τ + (1 + 1 / 1) * h * ∫ (x : Space), gsq (fun x => ↑b (r⁻¹ • x)) x ∂n + 2 / (15 * π ^ 2) * (1 / s ^ 3) ^ 5 * ∫ (x : Space), ↑b (r⁻¹ • x) ^ 2
  have nr : ∀ x : Space, ‖r⁻¹ • x‖ = ‖x‖ / r := fun x => by
    --> x : Space  ⊢ ‖r⁻¹ • x‖ = ‖x‖ / r
    rw [norm_smul, norm_inv, norm_of_nonneg r0.le]; /-> ⊢ r⁻¹ * ‖x‖ = ‖x‖ / r -/ ring
  have h1 : n.real (Metric.ball 0 r) ≤ ∫ x, b (r⁻¹ • x) ^ 2 ∂n := by
    rw [← integral_indicator_one measurableSet_ball]
    --> ⊢ ∫ (x : Space), (Metric.ball 0 r).indicator 1 x ∂n ≤ ∫ (x : Space), ↑b (r⁻¹ • x) ^ 2 ∂n
    refine integral_mono ((integrable_const _).indicator measurableSet_ball) hχ.cc.sq.int fun x => ?_
    --> x : Space  ⊢ (Metric.ball 0 r).indicator 1 x ≤ ↑b (r⁻¹ • x) ^ 2
    by_cases hx : x ∈ Metric.ball 0 r
    --> hx : x ∈ Metric.ball 0 r
    · simp only [indicator_of_mem hx]
      --> ⊢ 1 x ≤ ↑b (r⁻¹ • x) ^ 2
      rw [b.one_of_mem_closedBall]; /-> ⊢ 1 x ≤ 1 ^ 2 -/ simp
      --> ⊢ r⁻¹ • x ∈ Metric.closedBall 0 b.rIn
      rw [mem_closedBall_zero_iff, nr]; /-> ⊢ ‖x‖ / r ≤ b.rIn -/ exact (div_le_one r0).2 (mem_ball_zero_iff.1 hx).le
    --> hx : x ∉ Metric.ball 0 r
    · simp only [indicator_of_notMem hx]; /-> ⊢ 0 ≤ ↑b (r⁻¹ • x) ^ 2 -/ positivity
  have h2 : ∫ x, b (r⁻¹ • x) ^ 2 ∂τ ≤ τ.real univ := by
    simpa using integral_mono (μ := τ) hχ.cc.sq.int (integrable_const 1) fun x => pow_le_one₀ b.nonneg b.le_one
  have h3 : ∫ x, gsq (fun x => b (r⁻¹ • x)) x ∂n ≤ n.real (Metric.ball 0 (R * r)) * (r⁻¹ ^ 2 * M) := by
    rw [← smul_eq_mul (n.real _), ← integral_indicator_const _ measurableSet_ball]
    --> ⊢ … ≤ ∫ (x : Space), (Metric.ball 0 (R * r)).indicator (fun x => r⁻¹ ^ 2 * M) x ∂n
    refine integral_mono hχ.gsq.int ((integrable_const _).indicator measurableSet_ball) fun x => ?_
    --> x : Space
    --> ⊢ gsq (fun x => ↑b (r⁻¹ • x)) x ≤ (Metric.ball 0 (R * r)).indicator (fun x => r⁻¹ ^ 2 * M) x
    rw [gsq_scale]
    --> ⊢ r⁻¹ ^ 2 * gsq (↑b) (r⁻¹ • x) ≤ (Metric.ball 0 (R * r)).indicator (fun x => r⁻¹ ^ 2 * M) x
    by_cases hx : x ∈ Metric.ball 0 (R * r)
    --> hx : x ∈ Metric.ball 0 (R * r)
    · rw [indicator_of_mem hx]; gcongr; /-> ⊢ gsq (↑b) (r⁻¹ • x) ≤ M -/ exact (le_abs_self _).trans (hM _)
    --> hx : x ∉ Metric.ball 0 (R * r)
    · rw [indicator_of_notMem hx, hR, mul_zero]
      --> ⊢ R ≤ ‖r⁻¹ • x‖
      rw [nr, le_div_iff₀ r0]; /-> ⊢ R * r ≤ ‖x‖ -/ simpa using hx
  have h4 : h * ∫ x, gsq (fun x => b (r⁻¹ • x)) x ∂n ≤ M * C * R ^ 2 * τ.real univ := by
    grw [h3, ← mul_assoc, H.hardy _ (by positivity)]
    --> ⊢ C * (R * r) ^ 2 * τ.real univ * (r⁻¹ ^ 2 * M) ≤ M * C * R ^ 2 * τ.real univ
    apply le_of_eq; /-> ⊢ C * (R * r) ^ 2 * τ.real univ * (r⁻¹ ^ 2 * M) = M * C * R ^ 2 * τ.real univ -/ field_simp
  have h5 : 2 / (15 * π ^ 2) * (1 / s ^ 3) ^ 5 * ∫ x, b (r⁻¹ • x) ^ 2 = c := by
    rw [integral_scale (fun x => b x ^ 2) r0, hc, hr]; /-> ⊢ 2 / (15 * π ^ 2) * (1 / s ^ 3) ^ 5 * ((s ^ 5) ^ 3 * ∫ (x : Space), ↑b x ^ 2) = 2 / (15 * π ^ 2) * ∫ (x : Space), ↑b x ^ 2 -/ field_simp
  grw [h5, ← h1] at key
  --> key : (1 / s ^ 3) ^ 2 * n.real (Metric.ball 0 r) ≤ … + c
  have t0 : 0 ≤ τ.real univ := by positivity
  have : 0 ≤ M * C * R ^ 2 := by positivity
  rw [← div_le_iff₀ (by positivity), show n.real (Metric.ball 0 r) / s ^ 6 =
    (1 / s ^ 3) ^ 2 * n.real (Metric.ball 0 r) by field_simp]
  --> ⊢ (1 / s ^ 3) ^ 2 * n.real (Metric.ball 0 r) ≤ (2 + 2 * M * C * R ^ 2 + c) * (1 + τ.real univ)
  linarith [mul_nonneg c0 t0]

/-- The nuclear attraction, cut off at radius `δ`. -/
def vcut (δ : ℝ) (x : Space) : ℝ := 1 / max ‖x‖ δ

lemma vcut_nonneg (δ x) : 0 ≤ vcut δ x := by unfold vcut; /-> ⊢ 0 ≤ 1 / max ‖x‖ δ -/ positivity

lemma vcut_uc {δ : ℝ} (hδ : 0 < δ) : UniformContinuous (vcut δ) := by
  refine (LipschitzWith.of_dist_le' (K := 1 / (δ * δ)) fun x y => ?_).uniformContinuous
  --> x y : Space  ⊢ dist (vcut δ x) (vcut δ y) ≤ 1 / (δ * δ) * dist x y
  have a : 0 < max ‖x‖ δ := by positivity
  have b : 0 < max ‖y‖ δ := by positivity
  rw [vcut, vcut, one_div, one_div, dist_inv_inv₀ a.ne' b.ne', norm_of_nonneg a.le, norm_of_nonneg b.le,
    one_div_mul_eq_div]
  --> ⊢ dist (max ‖x‖ δ) (max ‖y‖ δ) / (max ‖x‖ δ * max ‖y‖ δ) ≤ dist x y / (δ * δ)
  gcongr
  --> ⊢ dist (max ‖x‖ δ) (max ‖y‖ δ) ≤ dist x y
  · exact (abs_max_sub_max_le_abs _ _ _).trans (by rw [dist_eq_norm]; /-> ⊢ |‖x‖ - ‖y‖| ≤ ‖x - y‖ -/ exact abs_norm_sub_norm_le x y)
  --> ⊢ δ ≤ max ‖x‖ δ
  all_goals exact le_max_right _ _

lemma vcut_int {δ : ℝ} (hδ : 0 < δ) (n : Measure Space) [IsFiniteMeasure n] : Integrable (vcut δ) n :=
  .of_bound (vcut_uc hδ).continuous.aestronglyMeasurable (1 / δ) (.of_forall fun x => by
    --> ⊢ ‖vcut δ x‖ ≤ 1 / δ
    rw [norm_of_nonneg (vcut_nonneg _ _)]; /-> ⊢ vcut δ x ≤ 1 / δ -/ exact one_div_le_one_div_of_le hδ (le_max_right _ _))

theorem semi_sing {C : ℝ} (hC : 0 ≤ C) {ε : ℝ} (hε : 0 < ε) : ∃ δ : ℝ, 0 < δ ∧ ∀ n τ h, Semi n τ h C →
    Integrable (fun x => 1 / ‖x‖) n ∧ ∫ x, 1 / ‖x‖ ∂n ≤ (∫ x, vcut δ x ∂n) + ε * (1 + τ.real univ) := by
  obtain ⟨A, A0, hA⟩ := semi_ball hC
  --> A : ℝ;  A0 : 0 ≤ A
  --> hA : ∀ (n τ : Measure Space) (h : ℝ), Semi n τ h C → ∀ (s : ℝ), 0 < s → n.real (Metric.ball 0 (s ^ 5)) ≤ A * (1 + τ.real univ) * s ^ 6
  obtain ⟨s, s0, hs⟩ := exists_pos_mul_lt hε (64 * A)
  --> s : ℝ;  s0 : 0 < s;  hs : 64 * A * s < ε
  refine ⟨s ^ 5, by positivity, fun n τ h H => ?_⟩
  --> n τ : Measure Space;  h : ℝ;  H : Semi n τ h C
  --> ⊢ Integrable (fun x => 1 / ‖x‖) n ∧ ∫ (x : Space), 1 / ‖x‖ ∂n ≤ ∫ (x : Space), vcut (s ^ 5) x ∂n + ε * (1 + τ.real univ)
  have := H.fn
  --> this : IsFiniteMeasure n
  have v0 : 0 ≤ ∫ x, vcut (s ^ 5) x ∂n := integral_nonneg (vcut_nonneg _)
  refine of_lintegral_le (by fun_prop) (fun x => by positivity) (by positivity) ?_
  --> ⊢ ∫⁻ (x : Space), ENNReal.ofReal (1 / ‖x‖) ∂n ≤ ENNReal.ofReal (∫ (x : Space), vcut (s ^ 5) x ∂n + ε * (1 + τ.real univ))
  have h1 : ∀ x : Space, ENNReal.ofReal (1 / ‖x‖) ≤ ENNReal.ofReal (vcut (s ^ 5) x) +
      ∑' j : ℕ, (Metric.ball 0 ((s / 2 ^ j) ^ 5)).indicator (fun _ => ENNReal.ofReal (32 / (s / 2 ^ j) ^ 5)) x := by
    intro x
    --> x : Space
    rcases (norm_nonneg x).eq_or_lt with h0 | h0
    --> h0 : 0 = ‖x‖
    · simp [← h0]
    --> h0 : 0 < ‖x‖
    rcases le_or_gt (s ^ 5) ‖x‖ with h1 | h1
    --> h1 : s ^ 5 ≤ ‖x‖
    · rw [vcut, max_eq_left h1]; /-> ⊢ ENNReal.ofReal (1 / ‖x‖) ≤ ENNReal.ofReal (1 / ‖x‖) + … -/ exact le_self_add
    --> h1 : ‖x‖ < s ^ 5
    have : ∃ j : ℕ, ‖x‖ < (s / 2 ^ j) ^ 5 ∧ (s / 2 ^ (j + 1)) ^ 5 ≤ ‖x‖ := by
      by_contra! Hc
      --> Hc : ∀ (j : ℕ), ‖x‖ < (s / 2 ^ j) ^ 5 → ‖x‖ < (s / 2 ^ (j + 1)) ^ 5  ⊢ False
      have a : ∀ j : ℕ, ‖x‖ < (s / 2 ^ j) ^ 5 := fun j => Nat.rec (by simpa using h1) Hc j
      have b : Tendsto (fun j : ℕ => (s / 2 ^ j) ^ 5) atTop (𝓝 (0 ^ 5)) :=
        (tendsto_const_nhds.div_atTop (tendsto_pow_atTop_atTop_of_one_lt one_lt_two)).pow 5
      have := ge_of_tendsto' b fun j => (a j).le
      --> this : ‖x‖ ≤ 0 ^ 5
      linarith
    obtain ⟨j, j1, j2⟩ := this
    --> this : IsFiniteMeasure n;  j : ℕ;  j1 : ‖x‖ < (s / 2 ^ j) ^ 5;  j2 : (s / 2 ^ (j + 1)) ^ 5 ≤ ‖x‖
    refine le_add_left (le_trans ?_ (ENNReal.le_tsum j))
    --> ⊢ ENNReal.ofReal (1 / ‖x‖) ≤ …
    rw [indicator_of_mem (mem_ball_zero_iff.2 j1)]
    --> ⊢ ENNReal.ofReal (1 / ‖x‖) ≤ ENNReal.ofReal (32 / (s / 2 ^ j) ^ 5)
    apply ENNReal.ofReal_le_ofReal
    --> ⊢ 1 / ‖x‖ ≤ 32 / (s / 2 ^ j) ^ 5
    refine (one_div_le_one_div_of_le (by positivity) j2).trans_eq ?_
    --> ⊢ 1 / (s / 2 ^ (j + 1)) ^ 5 = 32 / (s / 2 ^ j) ^ 5
    field_simp; /-> ⊢ (2 ^ (j + 1)) ^ 5 = 32 * (2 ^ j) ^ 5 -/ ring
  --> h1 : ∀ (x : Space), ENNReal.ofReal (1 / ‖x‖) ≤ ENNReal.ofReal (vcut (s ^ 5) x) + ∑' (j : ℕ), (Metric.ball 0 ((s / 2 ^ j) ^ 5)).indicator (fun x => ENNReal.ofReal (32 / (s / 2 ^ j) ^ 5)) x
  refine (lintegral_mono h1).trans ?_
  --> ⊢ ∫⁻ (a : Space), ENNReal.ofReal (vcut (s ^ 5) a) + ∑' (j : ℕ), (Metric.ball 0 ((s / 2 ^ j) ^ 5)).indicator (fun x => ENNReal.ofReal (32 / (s / 2 ^ j) ^ 5)) a ∂n ≤ …
  rw [lintegral_add_left (vcut_uc (by positivity)).continuous.measurable.ennreal_ofReal,
    lint (vcut_int (by positivity) n) (vcut_nonneg _), ENNReal.ofReal_add v0 (by positivity),
    lintegral_tsum fun j => (measurable_const.indicator measurableSet_ball).aemeasurable]
  --> ⊢ ENNReal.ofReal (∫ (x : Space), vcut (s ^ 5) x ∂n) + ∑' (i : ℕ), ∫⁻ (a : Space), (Metric.ball 0 ((s / 2 ^ i) ^ 5)).indicator (fun x => ENNReal.ofReal (32 / (s / 2 ^ i) ^ 5)) a ∂n ≤ ENNReal.ofReal (∫ (x : Space), vcut (s ^ 5) x ∂n) + ENNReal.ofReal (ε * (1 + τ.real univ))
  gcongr 1
  --> ⊢ ∑' (i : ℕ), ∫⁻ (a : Space), (Metric.ball 0 ((s / 2 ^ i) ^ 5)).indicator (fun x => ENNReal.ofReal (32 / (s / 2 ^ i) ^ 5)) a ∂n ≤ ENNReal.ofReal (ε * (1 + τ.real univ))
  rw [← tsum_geometric_two' (ε * _), ENNReal.ofReal_tsum_of_nonneg (fun _ => by positivity) (summable_geometric_two' _)]
  --> ⊢ … ≤ ∑' (n : ℕ), ENNReal.ofReal (ε * (1 + τ.real univ) / 2 / 2 ^ n)
  refine ENNReal.tsum_le_tsum fun j => ?_
  --> j : ℕ
  --> ⊢ ∫⁻ (a : Space), (Metric.ball 0 ((s / 2 ^ j) ^ 5)).indicator (fun x => ENNReal.ofReal (32 / (s / 2 ^ j) ^ 5)) a ∂n ≤ ENNReal.ofReal (ε * (1 + τ.real univ) / 2 / 2 ^ j)
  rw [lintegral_indicator_const measurableSet_ball, ← ofReal_measureReal, ← ENNReal.ofReal_mul (by positivity)]
  --> ⊢ ENNReal.ofReal (32 / (s / 2 ^ j) ^ 5 * n.real (Metric.ball 0 ((s / 2 ^ j) ^ 5))) ≤ …
  apply ENNReal.ofReal_le_ofReal
  --> ⊢ 32 / (s / 2 ^ j) ^ 5 * n.real (Metric.ball 0 ((s / 2 ^ j) ^ 5)) ≤ ε * (1 + τ.real univ) / 2 / 2 ^ j
  grw [hA n τ h H _ (by positivity), ← hs]
  --> ⊢ 32 / (s / 2 ^ j) ^ 5 * (A * (1 + τ.real univ) * (s / 2 ^ j) ^ 6) ≤ 64 * A * s * (1 + τ.real univ) / 2 / 2 ^ j
  apply le_of_eq; field_simp; /-> ⊢ 32 * A * 2 = A * 64 -/ ring

end TF
end

/-! ## From the wave function to its densities -/
noncomputable section
namespace TF
open MeasureTheory Real Filter Topology Set

variable {n up : ℕ} {ψ : Conf (n + 1) → ℝ}

def kin (ψ : Conf (n + 1) → ℝ) (i : Fin (n + 1)) (x : Conf (n + 1)) : ℝ :=
  ∑ k, fderiv ℝ ψ x (Pi.single i (ee k)) ^ 2

lemma kin_cc (hψ : Sm ψ) (i) : CC (kin ψ i) := CC.sum _ fun _ => (hψ.der _).sq
lemma kin_nonneg (i x) : 0 ≤ kin ψ i x := by unfold kin; /-> ⊢ 0 ≤ ∑ k, (fderiv ℝ ψ x) (Pi.single i (ee k)) ^ 2 -/ positivity

lemma fsq_cc {U : Conf n × Space → ℝ} (h : CC U) {K : ℝ} (hK : 0 ≤ K) :
    CC fun q : Conf n × Space => cap K q.2 * fsq (fun y => U (q.1, y)) q.2 := by
  have hU := h.c
  --> hU : Continuous U
  have a : ∀ c : ℝ → ℝ, Continuous c →
      Continuous fun q : Conf n × Space => ∫ y, c (-2 * π * inner ℝ y q.2) * U (q.1, y) := by
    intro c hc
    --> c : ℝ → ℝ;  hc : Continuous c
    rw [← continuousOn_univ]
    --> ⊢ ContinuousOn (fun q => ∫ (y : Space), c (-2 * π * inner ℝ y q.2) * U (q.1, y)) univ
    refine continuousOn_integral_of_compact_support (h.s.image continuous_snd)
      (Continuous.continuousOn (by fun_prop)) fun x y _ hy => ?_
    --> x : Conf n × Space;  y : Space;  x✝ : x ∈ univ;  hy : y ∉ Prod.snd '' tsupport U
    --> ⊢ c (-2 * π * inner ℝ y x.2) * U (x.1, y) = 0
    rw [image_eq_zero_of_notMem_tsupport (f := U) fun H => hy ⟨_, H, rfl⟩, mul_zero]
  refine ⟨((cap_cc hK).c.comp continuous_snd).mul (((a _ continuous_cos).pow 2).add ((a _ continuous_sin).pow 2)),
    .intro ((h.s.image continuous_fst).prod (cap_cc hK).s) fun q hq => ?_⟩
  --> q : Conf n × Space;  hq : q ∉ (Prod.fst '' tsupport U) ×ˢ tsupport (cap K)
  --> ⊢ cap K q.2 * fsq (fun y => U (q.1, y)) q.2 = 0
  rcases not_and_or.1 hq with hx | hx
  --> hx : q.1 ∉ Prod.fst '' tsupport U
  · have : ∀ y, U (q.1, y) = 0 := fun y => image_eq_zero_of_notMem_tsupport fun H => hx ⟨_, H, rfl⟩
    simp [this, fsq]
  --> hx : q.2 ∉ tsupport (cap K)
  · simp [image_eq_zero_of_notMem_tsupport hx]

lemma local_bound (hψ : Sm ψ) (ha : Anti (n + 1) up ψ) {χ : Space → ℝ} (hχ : Sm χ) {K ε : ℝ}
    (hK : 0 ≤ K) (hε : 0 < ε) :
    4 * π ^ 2 * K ^ 2 * ∑ i, ∫ x, ψ x ^ 2 * χ (x i) ^ 2 ≤ (1 + ε) * (∑ i, ∫ x, kin ψ i x * χ (x i) ^ 2) +
      (1 + 1 / ε) * (∑ i, ∫ x, ψ x ^ 2 * gsq χ (x i)) +
      4 * π ^ 2 * (8 * π / 15 * K ^ 5 * (2 * ((∫ y, χ y ^ 2) * ∫ x, ψ x ^ 2))) := by
  have hc := hχ.cc.c
  --> hc : Continuous χ
  have hg := hχ.gsq.c
  --> hg : Continuous (gsq χ)
  let F := fun i (q : Conf n × Space) => cap K q.2 * fsq (fun y => ψ (ins i (q.1, y)) * χ y) q.2
  have hF : ∀ i, Integrable (F i) (volume.prod volume) := fun i =>
    (fsq_cc ((hψ.cc.ins i).mul (hc.comp continuous_snd)) hK).int
  have h1 : ∀ i, 4 * π ^ 2 * K ^ 2 * ∫ x, ψ x ^ 2 * χ (x i) ^ 2 ≤ (1 + ε) * (∫ x, kin ψ i x * χ (x i) ^ 2) +
      (1 + 1 / ε) * (∫ x, ψ x ^ 2 * gsq χ (x i)) + 4 * π ^ 2 * ∫ p, ∫ z, F i (z, p) := by
    intro i
    --> i : Fin (n + 1)
    have a : CC fun x => ψ x ^ 2 * χ (x i) ^ 2 := hψ.cc.sq.mul (by fun_prop)
    have b : CC fun x => (1 + ε) * (kin ψ i x * χ (x i) ^ 2) := ((kin_cc hψ i).mul (by fun_prop)).cmul _
    have c : CC fun x => (1 + 1 / ε) * (ψ x ^ 2 * gsq χ (x i)) := (hψ.cc.sq.mul (by fun_prop)).cmul _
    have d := ((b.add c).ins i).integral.int (μ := volume)
    --> d : Integrable (fun x => ∫ (y : Space), (1 + ε) * (kin ψ i ((ins i) (x, y)) * χ ((ins i) (x, y) i) ^ 2) + (1 + 1 / ε) * (ψ ((ins i) (x, y)) ^ 2 * gsq χ ((ins i) (x, y) i))) volume
    have e := (hF i).integral_prod_left.const_mul (4 * π ^ 2)
    --> e : Integrable (fun x => 4 * π ^ 2 * ∫ (y : Space), F i (x, y)) volume
    rw [← integral_const_mul (1 + ε), ← integral_const_mul (1 + 1 / ε), ← integral_add b.int c.int,
      integral_ins a.int i, integral_ins (b.add c).int i,
      ← integral_integral_swap (f := fun z p => F i (z, p)) (hF i), ← integral_const_mul,
      ← integral_const_mul, ← integral_add d e]
    --> ⊢ ∫ (a : Conf n), 4 * π ^ 2 * K ^ 2 * ∫ (y : Space), ψ ((ins i) (a, y)) ^ 2 * χ ((ins i) (a, y) i) ^ 2 ≤ ∫ (a : Conf n), (∫ (y : Space), (1 + ε) * (kin ψ i ((ins i) (a, y)) * χ ((ins i) (a, y) i) ^ 2) + (1 + 1 / ε) * (ψ ((ins i) (a, y)) ^ 2 * gsq χ ((ins i) (a, y) i))) + 4 * π ^ 2 * ∫ (y : Space), F i (a, y)
    refine integral_mono ((a.ins i).integral.cmul _).int (d.add e) fun z => ?_
    --> z : Conf n
    --> ⊢ 4 * π ^ 2 * K ^ 2 * ∫ (y : Space), ψ ((ins i) (z, y)) ^ 2 * χ ((ins i) (z, y) i) ^ 2 ≤ (∫ (y : Space), (1 + ε) * (kin ψ i ((ins i) (z, y)) * χ ((ins i) (z, y) i) ^ 2) + (1 + 1 / ε) * (ψ ((ins i) (z, y)) ^ 2 * gsq χ ((ins i) (z, y) i))) + 4 * π ^ 2 * ∫ (y : Space), F i (z, y)
    have hu := (hψ.slice i z).mul hχ.d
    --> hu : Sm fun x => ψ ((ins i) (z, x)) * χ x
    have := one_fourier hu hK
    --> this : 4 * π ^ 2 * K ^ 2 * ∫ (y : Space), (ψ ((ins i) (z, y)) * χ y) ^ 2 ≤ (∫ (y : Space), gsq (fun x => ψ ((ins i) (z, x)) * χ x) y) + 4 * π ^ 2 * ∫ (p : Space), cap K p * fsq (fun x => ψ ((ins i) (z, x)) * χ x) p
    refine le_trans (by simp only [ins_same, mul_pow]; rfl) (this.trans (add_le_add ?_ le_rfl))
    --> ⊢ ∫ (y : Space), gsq (fun x => ψ ((ins i) (z, x)) * χ x) y ≤ ∫ (y : Space), …
    refine integral_mono hu.gsq.int (((b.add c).ins i).slice z).int fun y => ?_
    --> y : Space
    --> ⊢ gsq (fun x => ψ ((ins i) (z, x)) * χ x) y ≤ (1 + ε) * (kin ψ i ((ins i) (z, y)) * χ ((ins i) (z, y) i) ^ 2) + (1 + 1 / ε) * (ψ ((ins i) (z, y)) ^ 2 * gsq χ ((ins i) (z, y) i))
    simp only [gsq, kin, ins_same, Finset.sum_mul, Finset.mul_sum, ← Finset.sum_add_distrib]
    --> ⊢ ∑ k, (fderiv ℝ (fun x => ψ ((ins i) (z, x)) * χ x) y) (ee k) ^ 2 ≤ ∑ x, ((1 + ε) * ((fderiv ℝ ψ ((ins i) (z, y))) (Pi.single i (ee x)) ^ 2 * χ y ^ 2) + (1 + 1 / ε) * (ψ ((ins i) (z, y)) ^ 2 * (fderiv ℝ χ y) (ee x) ^ 2))
    refine Finset.sum_le_sum fun k _ => ?_
    --> k : Fin 3;  x✝ : k ∈ Finset.univ
    --> ⊢ … ≤ (1 + ε) * ((fderiv ℝ ψ ((ins i) (z, y))) (Pi.single i (ee k)) ^ 2 * χ y ^ 2) + (1 + 1 / ε) * (ψ ((ins i) (z, y)) ^ 2 * (fderiv ℝ χ y) (ee k) ^ 2)
    rw [fderiv_fun_mul ((hψ.slice i z).diff y) (hχ.diff y)]
    --> ⊢ (ψ ((ins i) (z, y)) • fderiv ℝ χ y + χ y • fderiv ℝ (fun y => ψ ((ins i) (z, y))) y) (ee k) ^ 2 ≤ …
    simp only [ContinuousLinearMap.add_apply, ContinuousLinearMap.smul_apply, smul_eq_mul, slice_fderiv hψ]
    --> ⊢ (ψ ((ins i) (z, y)) * (fderiv ℝ χ y) (ee k) + χ y * …) ^ 2 ≤ (1 + ε) * ((fderiv ℝ ψ ((ins i) (z, y))) (Pi.single i (ee k)) ^ 2 * χ y ^ 2) + …
    have : ∀ a b : ℝ, (a + b) ^ 2 ≤ (1 + ε) * b ^ 2 + (1 + 1 / ε) * a ^ 2 := by
      intro a b; field_simp; /-> a b : ℝ  ⊢ (a + b) ^ 2 * ε ≤ b ^ 2 * ε * (1 + ε) + a ^ 2 * (ε + 1) -/ nlinarith [sq_nonneg (a - ε * b)]
    exact (this _ _).trans_eq (by ring)
  have h2 : ∑ i, ∫ p, ∫ z, F i (z, p) ≤ 8 * π / 15 * K ^ 5 * (2 * ((∫ y, χ y ^ 2) * ∫ x, ψ x ^ 2)) := by
    rw [← cap_int hK, ← integral_mul_const (2 * _), ← integral_finset_sum _ fun i _ => (hF i).integral_prod_right]
    --> ⊢ ∫ (a : Space), ∑ i, ∫ (x : Conf n), F i (x, a) ≤ ∫ (a : Space), cap K a * …
    refine integral_mono (integrable_finset_sum _ fun i _ => (hF i).integral_prod_right)
      ((cap_cc hK).int.mul_const _) fun p => ?_
    --> p : Space
    --> ⊢ ∑ i, ∫ (x : Conf n), F i (x, p) ≤ cap K p * (2 * ((∫ (y : Space), χ y ^ 2) * ∫ (x : Conf (n + 1)), ψ x ^ 2))
    simp only [F, integral_const_mul, ← Finset.mul_sum]
    --> ⊢ cap K p * ∑ i, ∫ (a : Conf n), fsq (fun y => ψ ((ins i) (a, y)) * χ y) p ≤ …
    refine mul_le_mul_of_nonneg_left ?_ (le_max_right _ _)
    --> ⊢ ∑ i, ∫ (a : Conf n), fsq (fun y => ψ ((ins i) (a, y)) * χ y) p ≤ 2 * ((∫ (y : Space), χ y ^ 2) * ∫ (x : Conf (n + 1)), ψ x ^ 2)
    have a : CC fun y => χ y * cos (-2 * π * inner ℝ y p) := hχ.cc.mul (by fun_prop)
    have b : CC fun y => χ y * sin (-2 * π * inner ℝ y p) := hχ.cc.mul (by fun_prop)
    refine le_trans (le_of_eq ?_) ((add_le_add (pauli a hψ.cc ha) (pauli b hψ.cc ha)).trans_eq ?_)
    --> ⊢ … = (∑ i, ∫ (z : Conf n), amp (fun y => χ y * cos (-2 * π * inner ℝ y p)) ψ i z ^ 2) + ∑ i, ∫ (z : Conf n), amp (fun y => χ y * sin (-2 * π * inner ℝ y p)) ψ i z ^ 2
    · rw [← Finset.sum_add_distrib]
      --> ⊢ … = ∑ x, ((∫ (z : Conf n), amp … ψ x z ^ 2) + ∫ (z : Conf n), amp … ψ x z ^ 2)
      refine Finset.sum_congr rfl fun i _ => ?_
      --> i : Fin (n + 1);  x✝ : i ∈ Finset.univ
      --> ⊢ … = (∫ (z : Conf n), amp … ψ i z ^ 2) + ∫ (z : Conf n), amp … ψ i z ^ 2
      rw [← integral_add (amp_cc a.c hψ.cc i).sq.int (amp_cc b.c hψ.cc i).sq.int]
      --> ⊢ … = ∫ (a : Conf n), amp … ψ i a ^ 2 + amp … ψ i a ^ 2 ∂volume
      congr 1; ext z; unfold fsq amp
      --> z : Conf n
      --> ⊢ (∫ (y : Space), cos (-2 * π * inner ℝ y p) * (fun y => ψ ((ins i) (z, y)) * χ y) y) ^ 2 + (∫ (y : Space), sin (-2 * π * inner ℝ y p) * (fun y => ψ ((ins i) (z, y)) * χ y) y) ^ 2 = (∫ (y : Space), … y * ψ ((ins i) (z, y))) ^ 2 + (∫ (y : Space), … y * ψ ((ins i) (z, y))) ^ 2
      congr 3 <;> ext y <;> ring
    --> ⊢ 2 * ((∫ (y : Space), (χ y * cos (-2 * π * inner ℝ y p)) ^ 2) * ∫ (x : Conf (n + 1)), ψ x ^ 2) + 2 * ((∫ (y : Space), (χ y * sin (-2 * π * inner ℝ y p)) ^ 2) * ∫ (x : Conf (n + 1)), ψ x ^ 2) = …
    · rw [← mul_add, ← add_mul, ← integral_add a.sq.int b.sq.int]
      --> ⊢ 2 * ((∫ (a : Space), (χ a * cos (-2 * π * inner ℝ a p)) ^ 2 + (χ a * sin (-2 * π * inner ℝ a p)) ^ 2 ∂volume) * ∫ (x : Conf (n + 1)), ψ x ^ 2) = …
      simp only [mul_pow, ← mul_add, cos_sq_add_sin_sq, mul_one]
  have := Finset.sum_le_sum (s := Finset.univ) fun i _ => h1 i
  --> this : ∑ i, 4 * π ^ 2 * K ^ 2 * ∫ (x : Conf (n + 1)), ψ x ^ 2 * χ (x i) ^ 2 ≤ ∑ i, ((((1 + ε) * ∫ (x : Conf (n + 1)), kin ψ i x * χ (x i) ^ 2) + (1 + 1 / ε) * ∫ (x : Conf (n + 1)), ψ x ^ 2 * gsq χ (x i)) + 4 * π ^ 2 * ∫ (p : Space) (z : Conf n), F i (z, p))
  simp only [Finset.sum_add_distrib, ← Finset.mul_sum] at this
  --> this : 4 * π ^ 2 * K ^ 2 * ∑ i, … ≤ (((1 + ε) * ∑ i, …) + (1 + 1 / ε) * ∑ i, …) + 4 * π ^ 2 * ∑ i, …
  grw [this, h2]

/-- The sum of the one-electron marginals of the weights `F i`. -/
def dens (F : Fin (n + 1) → Conf (n + 1) → ℝ) (c : ℝ) : Measure Space :=
  ∑ i, (volume.withDensity fun x => ENNReal.ofReal (c * F i x)).map fun x => x i

section
variable {F : Fin (n + 1) → Conf (n + 1) → ℝ} {c : ℝ} {g : Space → ℝ}
  (hF : ∀ i, CC (F i)) (h0 : ∀ i x, 0 ≤ F i x) (hc : 0 < c)
include hF h0 hc

lemma dens_integrable (hg : Measurable g) :
    Integrable g (dens F c) ↔ ∀ i, Integrable fun x => F i x * g (x i) := by
  simp only [dens, integrable_finset_sum_measure, Finset.mem_univ, true_implies]
  --> ⊢ (∀ (i : Fin (n + 1)), Integrable g (Measure.map (fun x => x i) (volume.withDensity fun x => ENNReal.ofReal (c * F i x)))) ↔ …
  refine forall_congr' fun i => ?_
  --> i : Fin (n + 1)
  --> ⊢ Integrable g (Measure.map (fun x => x i) (volume.withDensity fun x => ENNReal.ofReal (c * F i x))) ↔ Integrable (fun x => F i x * g (x i)) volume
  have := (hF i).c
  --> this : Continuous (F i)
  rw [integrable_map_measure hg.aestronglyMeasurable (measurable_pi_apply i).aemeasurable, integrable_withDensity_iff_integrable_smul' (by fun_prop) (by simp)]
  --> ⊢ Integrable (fun x => (ENNReal.ofReal (c * F i x)).toReal • (g ∘ fun x => x i) x) volume ↔ …
  simp only [ENNReal.toReal_ofReal (mul_nonneg hc.le (h0 i _)), smul_eq_mul, mul_assoc]
  --> ⊢ Integrable (fun x => c * (F i x * (g ∘ fun x => x i) x)) volume ↔ Integrable (fun x => F i x * g (x i)) volume
  exact integrable_const_mul_iff hc.ne'.isUnit _

lemma dens_integral (hg : Measurable g) (hi : ∀ i, Integrable fun x => F i x * g (x i)) :
    ∫ y, g y ∂dens F c = c * ∑ i, ∫ x, F i x * g (x i) := by
  rw [dens, integral_finset_sum_measure (integrable_finset_sum_measure.1 ((dens_integrable hF h0 hc hg).2 hi)),
    Finset.mul_sum]
  --> ⊢ ∑ i, ∫ (a : Space), g a ∂Measure.map (fun x => x i) (volume.withDensity fun x => ENNReal.ofReal (c * F i x)) = ∑ i, c * …
  refine Finset.sum_congr rfl fun i _ => ?_
  --> i : Fin (n + 1);  x✝ : i ∈ Finset.univ
  --> ⊢ ∫ (a : Space), g a ∂Measure.map (fun x => x i) (volume.withDensity fun x => ENNReal.ofReal (c * F i x)) = c * ∫ (x : Conf (n + 1)), F i x * g (x i)
  have := (hF i).c
  --> this : Continuous (F i)
  rw [integral_map (measurable_pi_apply i).aemeasurable hg.aestronglyMeasurable,
    integral_withDensity_eq_integral_toReal_smul (by fun_prop) (by simp)]
  --> ⊢ ∫ (x : Fin (n + 1) → Space), (ENNReal.ofReal (c * F i x)).toReal • g (x i) ∂volume = …
  simp only [ENNReal.toReal_ofReal (mul_nonneg hc.le (h0 i _)), smul_eq_mul, mul_assoc, integral_const_mul]

lemma dens_cont (hg : Continuous g) : ∫ y, g y ∂dens F c = c * ∑ i, ∫ x, F i x * g (x i) :=
  dens_integral hF h0 hc hg.measurable fun i => ((hF i).mul (by fun_prop)).int

lemma dens_cont_int (hg : Continuous g) : Integrable g (dens F c) :=
  (dens_integrable hF h0 hc hg.measurable).2 fun i => ((hF i).mul (by fun_prop)).int

lemma dens_finite : IsFiniteMeasure (dens F c) :=
  (integrable_const_iff_isFiniteMeasure one_ne_zero).1 (dens_cont_int hF h0 hc continuous_const)

lemma dens_univ : (dens F c).real univ = c * ∑ i, ∫ x, F i x := by
  simpa using dens_cont hF h0 hc (continuous_const (y := 1))
end

theorem many_semi : ∃ C : ℝ, 0 ≤ C ∧ ∀ (n up : ℕ) (ψ : Conf (n + 1) → ℝ) (L M : ℝ), Sm ψ →
    Anti (n + 1) up ψ → 0 < L → 0 < M → ∫ x, ψ x ^ 2 = M →
    Semi (dens (fun _ x => ψ x ^ 2) (1 / (L ^ 3 * M))) (dens (kin ψ) (1 / (L ^ 5 * M))) (1 / L ^ 2) C := by
  obtain ⟨C, C0, hC⟩ := one_hardy
  --> C : ℝ;  C0 : 0 ≤ C
  --> hC : ∀ (u : Space → ℝ), Sm u → ∀ (r : ℝ), 0 < r → ∫ (y : Space) in Metric.ball 0 r, u y ^ 2 ≤ C * r ^ 2 * ∫ (y : Space), gsq u y
  refine ⟨C, C0, fun n up ψ L M hψ ha hL hM eM => ?_⟩
  --> n up : ℕ;  ψ : Conf (n + 1) → ℝ;  L M : ℝ;  hψ : Sm ψ;  ha : Anti (n + 1) up ψ;  hL : 0 < L
  --> hM : 0 < M;  eM : ∫ (x : Conf (n + 1)), ψ x ^ 2 = M
  have a1 : ∀ _ : Fin (n + 1), CC fun x => ψ x ^ 2 := fun _ => hψ.cc.sq
  --> a1 : ∀ (x : Fin (n + 1)), CC fun x => ψ x ^ 2
  have a2 : ∀ (_ : Fin (n + 1)) x, 0 ≤ ψ x ^ 2 := fun _ _ => sq_nonneg _
  --> a2 : ∀ (x : Fin (n + 1)) (x : Conf (n + 1)), 0 ≤ ψ x ^ 2
  have a3 : 0 < 1 / (L ^ 3 * M) := by positivity
  have b3 : 0 < 1 / (L ^ 5 * M) := by positivity
  have fn := dens_finite a1 a2 a3
  --> fn : IsFiniteMeasure (dens (fun i x => ψ x ^ 2) (1 / (L ^ 3 * M)))
  refine ⟨fn, dens_finite (kin_cc hψ) kin_nonneg b3, by positivity, fun χ hχ k hk ε hε => ?_, fun r hr => ?_⟩
  --> χ : Space → ℝ;  hχ : Sm χ;  k : ℝ;  hk : 0 ≤ k;  ε : ℝ;  hε : 0 < ε
  --> ⊢ k ^ 2 * ∫ (x : Space), χ x ^ 2 ∂dens (fun x x_1 => ψ x_1 ^ 2) (1 / (L ^ 3 * M)) ≤ (1 + ε) * ∫ (x : Space), χ x ^ 2 ∂dens (kin ψ) (1 / (L ^ 5 * M)) + (1 + 1 / ε) * (1 / L ^ 2) * ∫ (x : Space), gsq χ x ∂dens (fun x x_1 => ψ x_1 ^ 2) (1 / (L ^ 3 * M)) + 2 / (15 * π ^ 2) * k ^ 5 * ∫ (x : Space), χ x ^ 2
  · rw [dens_cont a1 a2 a3 hχ.cc.sq.c, dens_cont a1 a2 a3 hχ.gsq.c, dens_cont (kin_cc hψ) kin_nonneg b3 hχ.cc.sq.c]
    --> ⊢ k ^ 2 * (1 / (L ^ 3 * M) * ∑ i, ∫ (x : Conf (n + 1)), ψ x ^ 2 * χ (x i) ^ 2) ≤ (1 + ε) * (1 / (L ^ 5 * M) * ∑ i, ∫ (x : Conf (n + 1)), kin ψ i x * χ (x i) ^ 2) + (1 + 1 / ε) * (1 / L ^ 2) * (1 / (L ^ 3 * M) * ∑ i, ∫ (x : Conf (n + 1)), ψ x ^ 2 * gsq χ (x i)) + …
    have := mul_le_mul_of_nonneg_left (local_bound hψ ha hχ (K := L * k / (2 * π)) (by positivity) hε) b3.le
    --> this : 1 / (L ^ 5 * M) * (4 * π ^ 2 * (L * k / (2 * π)) ^ 2 * ∑ i, ∫ (x : Conf (n + 1)), ψ x ^ 2 * χ (x i) ^ 2) ≤ 1 / (L ^ 5 * M) * ((((1 + ε) * ∑ i, ∫ (x : Conf (n + 1)), kin ψ i x * χ (x i) ^ 2) + (1 + 1 / ε) * ∑ i, ∫ (x : Conf (n + 1)), ψ x ^ 2 * gsq χ (x i)) + 4 * π ^ 2 * (8 * π / 15 * (L * k / (2 * π)) ^ 5 * (2 * ((∫ (y : Space), χ y ^ 2) * ∫ (x : Conf (n + 1)), ψ x ^ 2))))
    rw [eM] at this
    --> this : … ≤ 1 / (L ^ 5 * M) * (… + 4 * π ^ 2 * (8 * π / 15 * (L * k / (2 * π)) ^ 5 * (2 * ((∫ (y : Space), χ y ^ 2) * M))))
    generalize (∑ i, ∫ x, ψ x ^ 2 * χ (x i) ^ 2) = A at *
    --> A : ℝ;  this : 1 / (L ^ 5 * M) * (4 * π ^ 2 * (L * k / (2 * π)) ^ 2 * A) ≤ …
    --> ⊢ k ^ 2 * (1 / (L ^ 3 * M) * A) ≤ …
    generalize (∑ i, ∫ x, kin ψ i x * χ (x i) ^ 2) = B at *
    --> B : ℝ;  this : … ≤ 1 / (L ^ 5 * M) * (((1 + ε) * B + …) + …)
    --> ⊢ k ^ 2 * (1 / (L ^ 3 * M) * A) ≤ (1 + ε) * (1 / (L ^ 5 * M) * B) + … + …
    refine le_trans (le_of_eq ?_) (this.trans_eq ?_) <;> field_simp <;> ring
  --> r : ℝ;  hr : 0 < r
  --> ⊢ 1 / L ^ 2 * ….real (Metric.ball 0 r) ≤ C * r ^ 2 * (dens (kin ψ) (1 / (L ^ 5 * M))).real univ
  · have hm : Measurable ((Metric.ball (0 : Space) r).indicator (1 : Space → ℝ)) :=
      measurable_const.indicator measurableSet_ball
    have hi := (dens_integrable a1 a2 a3 hm).1 ((integrable_const _).indicator measurableSet_ball)
    --> hi : ∀ (i : Fin (n + 1)), Integrable (fun x => ψ x ^ 2 * (Metric.ball 0 r).indicator 1 (x i)) volume
    rw [← integral_indicator_one measurableSet_ball, dens_integral a1 a2 a3 hm hi, dens_univ (kin_cc hψ) kin_nonneg b3]
    --> ⊢ 1 / L ^ 2 * (1 / (L ^ 3 * M) * ∑ i, ∫ (x : Conf (n + 1)), ψ x ^ 2 * (Metric.ball 0 r).indicator 1 (x i)) ≤ C * r ^ 2 * (1 / (L ^ 5 * M) * ∑ i, ∫ (x : Conf (n + 1)), kin ψ i x)
    have : ∀ i, ∫ x, ψ x ^ 2 * (Metric.ball (0 : Space) r).indicator 1 (x i) ≤ C * r ^ 2 * ∫ x, kin ψ i x := by
      intro i
      --> i : Fin (n + 1)
      rw [integral_ins (hi i) i, integral_ins (kin_cc hψ i).int i, ← integral_const_mul]
      --> ⊢ ∫ (z : Conf n) (y : Space), ψ ((ins i) (z, y)) ^ 2 * (Metric.ball 0 r).indicator 1 ((ins i) (z, y) i) ≤ ∫ (a : Conf n), C * r ^ 2 * ∫ (y : Space), kin ψ i ((ins i) (a, y))
      refine integral_mono ((ins_mp i).integrable_comp_of_integrable (hi i)).integral_prod_left
        (((kin_cc hψ i).ins i).integral.cmul _).int fun z => ?_
      --> z : Conf n  ⊢ ∫ (y : Space), … ≤ C * r ^ 2 * ∫ (y : Space), kin ψ i ((ins i) (z, y))
      have := hC _ (hψ.slice i z) r hr
      --> this : ∫ (y : Space) in Metric.ball 0 r, ψ ((ins i) (z, y)) ^ 2 ≤ C * r ^ 2 * ∫ (y : Space), gsq (fun y => ψ ((ins i) (z, y))) y
      rw [← integral_indicator measurableSet_ball] at this
      --> this : ∫ (x : Space), (Metric.ball 0 r).indicator (fun y => ψ ((ins i) (z, y)) ^ 2) x ≤ …
      simpa [gsq, kin, slice_fderiv hψ, indicator] using this
    grw [Finset.sum_le_sum fun i _ => this i, ← Finset.mul_sum]
    --> ⊢ 1 / L ^ 2 * (1 / (L ^ 3 * M) * (C * r ^ 2 * …)) ≤ C * r ^ 2 * (1 / (L ^ 5 * M) * ∑ i, ∫ (x : Conf (n + 1)), kin ψ i x)
    apply le_of_eq; /-> ⊢ 1 / L ^ 2 * (1 / (L ^ 3 * M) * (C * r ^ 2 * ∑ i, ∫ (x : Conf (n + 1)), kin ψ i x)) = C * r ^ 2 * (1 / (L ^ 5 * M) * ∑ i, ∫ (x : Conf (n + 1)), kin ψ i x) -/ field_simp

end TF
end

/-! ## The Coulomb kernel as a positive superposition of products -/
noncomputable section
namespace TF
open MeasureTheory Real Filter Topology Set

def ga (t r : ℝ) : ℝ := 2 / √π * exp (-t ^ 2 * r ^ 2)
def gg (p : ℝ × Space) (x : Space) : ℝ := √(16 / π ^ 2 * p.1 ^ 3) * exp (-2 * p.1 ^ 2 * ‖x - p.2‖ ^ 2)

lemma ga_nonneg (t r) : 0 ≤ ga t r := by unfold ga; /-> ⊢ 0 ≤ 2 / √π * rexp (-t ^ 2 * r ^ 2) -/ positivity
lemma gg_nonneg (p x) : 0 ≤ gg p x := by unfold gg; /-> ⊢ 0 ≤ √(16 / π ^ 2 * p.1 ^ 3) * rexp (-2 * p.1 ^ 2 * ‖x - p.2‖ ^ 2) -/ positivity
@[fun_prop] lemma ga_cont : Continuous fun p : ℝ × ℝ => ga p.1 p.2 := by unfold ga; /-> ⊢ Continuous fun p => 2 / √π * rexp (-p.1 ^ 2 * p.2 ^ 2) -/ fun_prop
@[fun_prop] lemma gg_cont : Continuous fun p : (ℝ × Space) × Space => gg p.1 p.2 := by unfold gg; /-> ⊢ Continuous fun p => √(16 / π ^ 2 * p.1.1 ^ 3) * rexp (-2 * p.1.1 ^ 2 * ‖p.2 - p.1.2‖ ^ 2) -/ fun_prop
@[fun_prop] lemma ga_meas : Measurable fun p : ℝ × ℝ => ga p.1 p.2 := ga_cont.measurable
@[fun_prop] lemma gg_meas : Measurable fun p : (ℝ × Space) × Space => gg p.1 p.2 := gg_cont.measurable

lemma gauss3 {t c : ℝ} (ht : 0 < t) (hc : 0 < c) (x : Space) :
    ∫⁻ z, ENNReal.ofReal (c * exp (-t ^ 2 * ‖x - z‖ ^ 2)) = ENNReal.ofReal (c * (π * √π / t ^ 3)) := by
  have : ∫ z, c * exp (-t ^ 2 * ‖x - z‖ ^ 2) = c * (π * √π / t ^ 3) := by
    rw [integral_const_mul, integral_sub_left_eq_self (fun z : Space => exp (-t ^ 2 * ‖z‖ ^ 2)),
      GaussianFourier.integral_rexp_neg_mul_sq_norm (by positivity), rpow_div_two_eq_sqrt _ (by positivity),
      rpow_natCast, sqrt_div pi_pos.le, sqrt_sq ht.le, finrank_euclideanSpace_fin, div_pow, pow_succ √π,
      sq_sqrt pi_pos.le]
  rw [lint (.of_integral_ne_zero (by rw [this]; positivity)) (fun _ => by positivity), this]

lemma gg_int {t : ℝ} (ht : 0 < t) (x y : Space) :
    ∫⁻ z, ENNReal.ofReal (gg (t, z) x) * ENNReal.ofReal (gg (t, z) y) = ENNReal.ofReal (ga t ‖x - y‖) := by
  have : ∀ z, gg (t, z) x * gg (t, z) y = (16 / π ^ 2 * t ^ 3 * exp (-t ^ 2 * ‖x - y‖ ^ 2)) *
      exp (-(2 * t) ^ 2 * ‖(1 / 2 : ℝ) • (x + y) - z‖ ^ 2) := by
    intro z
    --> z : Space
    rw [gg, gg, mul_mul_mul_comm, mul_self_sqrt (by positivity), mul_assoc _ (exp _) (exp _), ← exp_add, ← exp_add]
    --> ⊢ 16 / π ^ 2 * (t, z).1 ^ 3 * rexp (-2 * (t, z).1 ^ 2 * ‖x - (t, z).2‖ ^ 2 + -2 * (t, z).1 ^ 2 * ‖y - (t, z).2‖ ^ 2) = 16 / π ^ 2 * t ^ 3 * rexp (-t ^ 2 * ‖x - y‖ ^ 2 + -(2 * t) ^ 2 * ‖(1 / 2) • (x + y) - z‖ ^ 2)
    congr 2
    --> ⊢ … + … = -t ^ 2 * ‖x - y‖ ^ 2 + …
    simp [EuclideanSpace.norm_sq_eq, Fin.sum_univ_three]; ring
  simp only [← ENNReal.ofReal_mul (gg_nonneg _ _), this]
  --> ⊢ ∫⁻ (z : Space), ENNReal.ofReal (16 / π ^ 2 * t ^ 3 * rexp (-t ^ 2 * ‖x - y‖ ^ 2) * rexp (-(2 * t) ^ 2 * ‖(1 / 2) • (x + y) - z‖ ^ 2)) = ENNReal.ofReal (ga t ‖x - y‖)
  rw [gauss3 (by positivity) (by positivity), ga]
  --> ⊢ ENNReal.ofReal (… * (π * √π / (2 * t) ^ 3)) = ENNReal.ofReal (2 / √π * rexp (-t ^ 2 * ‖x - y‖ ^ 2))
  congr 1
  --> ⊢ … * (π * √π / (2 * t) ^ 3) = 2 / √π * rexp (-t ^ 2 * ‖x - y‖ ^ 2)
  field_simp
  --> ⊢ 16 * √π ^ 2 = π * 2 ^ 4
  rw [sq_sqrt pi_pos.le]; /-> ⊢ 16 * π = π * 2 ^ 4 -/ ring

lemma ga_int {r : ℝ} (hr : 0 < r) : ∫⁻ t in Ioi 0, ENNReal.ofReal (ga t r) = ENNReal.ofReal (1 / r) := by
  have : ∫ t in Ioi 0, ga t r = 1 / r := by
    simp only [ga, show ∀ t : ℝ, -t ^ 2 * r ^ 2 = -(r * r) * t ^ 2 from fun t => by ring]
    --> ⊢ ∫ (t : ℝ) in Ioi 0, 2 / √π * rexp (-(r * r) * t ^ 2) = 1 / r
    rw [integral_const_mul, integral_gaussian_Ioi, sqrt_div pi_pos.le, sqrt_mul_self hr.le]; /-> ⊢ 2 / √π * (√π / r / 2) = 1 / r -/ field_simp
  rw [lint (.of_integral_ne_zero (by rw [this]; positivity)) (fun _ => ga_nonneg _ _), this]

lemma gg_pair {S : Set ℝ} (hS : MeasurableSet S) (h0 : S ⊆ Ioi 0) (x y : Space) :
    ∫⁻ p, ENNReal.ofReal (gg p x) * ENNReal.ofReal (gg p y) ∂(volume.restrict S).prod volume =
      ∫⁻ t in S, ENNReal.ofReal (ga t ‖x - y‖) := by
  rw [lintegral_prod _ (by fun_prop)]
  --> ⊢ ∫⁻ (x_1 : ℝ) in S, ∫⁻ (y_1 : Space), ENNReal.ofReal (gg (x_1, y_1) x) * ENNReal.ofReal (gg (x_1, y_1) y) = …
  exact setLIntegral_congr_fun hS fun t ht => gg_int (h0 ht) x y

lemma gg_energy {S : Set ℝ} (hS : MeasurableSet S) (h0 : S ⊆ Ioi 0) (α β : Measure Space) [SFinite α] [SFinite β] :
    ∫⁻ p, (∫⁻ x, ENNReal.ofReal (gg p x) ∂α) * (∫⁻ y, ENNReal.ofReal (gg p y) ∂β) ∂(volume.restrict S).prod volume =
      ∫⁻ x, ∫⁻ y, (∫⁻ t in S, ENNReal.ofReal (ga t ‖x - y‖)) ∂β ∂α := by
  have : ∀ p, (∫⁻ x, ENNReal.ofReal (gg p x) ∂α) * (∫⁻ y, ENNReal.ofReal (gg p y) ∂β) =
      ∫⁻ q, ENNReal.ofReal (gg p q.1) * ENNReal.ofReal (gg p q.2) ∂α.prod β := fun p =>
    (lintegral_prod_mul (by fun_prop) (by fun_prop)).symm
  simp only [this]
  --> ⊢ ∫⁻ (p : ℝ × Space), ∫⁻ (q : Space × Space), ENNReal.ofReal (gg p q.1) * ENNReal.ofReal (gg p q.2) ∂α.prod β ∂(volume.restrict S).prod volume = …
  rw [lintegral_lintegral_swap (by fun_prop), lintegral_prod _ (Measurable.lintegral_prod_right (by fun_prop)).aemeasurable]
  --> ⊢ ∫⁻ (x : Space), ∫⁻ (y : Space), ∫⁻ (y_1 : ℝ × Space), ENNReal.ofReal (gg y_1 (x, y).1) * ENNReal.ofReal (gg y_1 (x, y).2) ∂(volume.restrict S).prod volume ∂β ∂α = …
  simp only [gg_pair hS h0]

lemma gg_coulomb (ρ σ : Space → ℝ) :
    ∫⁻ p, (∫⁻ x, ENNReal.ofReal (gg p x) ∂wd ρ) * (∫⁻ y, ENNReal.ofReal (gg p y) ∂wd σ)
      ∂(volume.restrict (Ioi 0)).prod volume = ∫⁻ x, pot (wd σ) x ∂wd ρ := by
  rw [gg_energy measurableSet_Ioi le_rfl]
  --> ⊢ ∫⁻ (x : Space), ∫⁻ (y : Space), ∫⁻ (t : ℝ) in Ioi 0, ENNReal.ofReal (ga t ‖x - y‖) ∂wd σ ∂wd ρ = ∫⁻ (x : Space), pot (wd σ) x ∂wd ρ
  refine lintegral_congr fun x => lintegral_congr_ae ?_
  --> x : Space
  --> ⊢ (fun y => ∫⁻ (t : ℝ) in Ioi 0, ENNReal.ofReal (ga t ‖x - y‖)) =ᵐ[wd σ] fun y => ENNReal.ofReal (1 / ‖x - y‖)
  filter_upwards [(withDensity_absolutelyContinuous volume _).ae_le (Measure.ae_ne volume x)] with y hy
  --> y : Space;  hy : y ≠ x
  --> ⊢ ∫⁻ (t : ℝ) in Ioi 0, ENNReal.ofReal (ga t ‖x - y‖) = ENNReal.ofReal (1 / ‖x - y‖)
  exact ga_int (norm_pos_iff.2 (sub_ne_zero.2 (Ne.symm hy)))

lemma le_ga_int {r : ℝ} (hr : 0 ≤ r) : ENNReal.ofReal (1 / r) ≤ ∫⁻ t in Ioi 0, ENNReal.ofReal (ga t r) := by
  rcases hr.eq_or_lt with h | h
  --> h : 0 = r
  · simp [← h]
  --> h : 0 < r
  · exact (ga_int h).ge

/-- The long-range part of the Coulomb kernel, `erf (T r) / r`. -/
def wT (T r : ℝ) : ℝ := ∫ t in Ioc 0 T, ga t r

lemma ga_intOn (T r : ℝ) : IntegrableOn (fun t => ga t r) (Ioc 0 T) := Continuous.integrableOn_Ioc (by fun_prop)
lemma wT_eq (T r) : ∫⁻ t in Ioc 0 T, ENNReal.ofReal (ga t r) = ENNReal.ofReal (wT T r) :=
  lint (ga_intOn T r) fun _ => ga_nonneg _ _
lemma wT_nonneg (T r) : 0 ≤ wT T r := integral_nonneg fun _ => ga_nonneg _ _
lemma wT_le (T r) : wT T r ≤ wT T 0 := integral_mono (ga_intOn T r) (ga_intOn T 0) fun t => by
  --> ⊢ ga t r ≤ ga t 0
  unfold ga; gcongr 2; /-> ⊢ -t ^ 2 * r ^ 2 ≤ -t ^ 2 * 0 ^ 2 -/ nlinarith [sq_nonneg (t * r)]
lemma wT_le_inv (T) {r : ℝ} (hr : 0 < r) : wT T r ≤ 1 / r := by
  rw [← ENNReal.ofReal_le_ofReal_iff (by positivity), ← wT_eq, ← ga_int hr]
  --> ⊢ ∫⁻ (t : ℝ) in Ioc 0 T, ENNReal.ofReal (ga t r) ≤ ∫⁻ (t : ℝ) in Ioi 0, ENNReal.ofReal (ga t r)
  exact lintegral_mono_set Ioc_subset_Ioi_self

lemma wT_lip (T : ℝ) : ∃ K : ℝ, 0 ≤ K ∧ ∀ r s, ‖wT T r - wT T s‖ ≤ K * |r - s| := by
  have h1 : ∀ a b : ℝ, ‖exp (-a ^ 2) - exp (-b ^ 2)‖ ≤ 1 * ‖a - b‖ := fun a b =>
    convex_univ.norm_image_sub_le_of_norm_hasDerivWithin_le (f := fun a => exp (-a ^ 2))
      (fun x _ => (hasDerivAt_pow 2 x).fun_neg.exp.hasDerivWithinAt) (fun x _ => by
        --> a b x : ℝ;  x✝ : x ∈ univ  ⊢ ‖rexp (-x ^ 2) * -(↑2 * x ^ (2 - 1))‖ ≤ 1
        simp [exp_neg]
        --> ⊢ (rexp (x ^ 2))⁻¹ * (2 * |x|) ≤ 1
        rw [inv_mul_le_one₀ (exp_pos _)]
        --> ⊢ 2 * |x| ≤ rexp (x ^ 2)
        nlinarith [add_one_le_exp (x ^ 2), sq_abs x, sq_nonneg (|x| - 1)]) trivial trivial
  refine ⟨2 / √π * |T| * volume.real (Ioc 0 T), by positivity, fun r s => ?_⟩
  --> r s : ℝ  ⊢ ‖wT T r - wT T s‖ ≤ 2 / √π * |T| * volume.real (Ioc 0 T) * |r - s|
  rw [wT, wT, ← integral_sub (ga_intOn T r) (ga_intOn T s), mul_right_comm]
  --> ⊢ ‖∫ (a : ℝ) in Ioc 0 T, ga a r - ga a s‖ ≤ 2 / √π * |T| * |r - s| * volume.real (Ioc 0 T)
  refine norm_setIntegral_le_of_norm_le_const (by simp) fun t ht => ?_
  --> t : ℝ;  ht : t ∈ Ioc 0 T  ⊢ ‖ga t r - ga t s‖ ≤ 2 / √π * |T| * |r - s|
  have := h1 (t * r) (t * s)
  --> this : ‖rexp (-(t * r) ^ 2) - rexp (-(t * s) ^ 2)‖ ≤ 1 * ‖t * r - t * s‖
  rw [ga, ga, ← mul_sub, norm_mul, norm_of_nonneg (by positivity), mul_assoc]
  --> ⊢ 2 / √π * ‖rexp (-t ^ 2 * r ^ 2) - rexp (-t ^ 2 * s ^ 2)‖ ≤ 2 / √π * (|T| * |r - s|)
  gcongr
  --> ⊢ ‖rexp (-t ^ 2 * r ^ 2) - rexp (-t ^ 2 * s ^ 2)‖ ≤ |T| * |r - s|
  simp only [mul_pow, ← neg_mul, one_mul, ← mul_sub, norm_mul] at this
  --> this : ‖rexp (-t ^ 2 * r ^ 2) - rexp (-t ^ 2 * s ^ 2)‖ ≤ ‖t‖ * ‖r - s‖
  exact this.trans (mul_le_mul_of_nonneg_right (abs_le_abs_of_nonneg ht.1.le ht.2) (abs_nonneg _))

def uT (m : Measure Space) (T : ℝ) (x : Space) : ℝ := ∫ y, wT T ‖x - y‖ ∂m

section
variable (m : Measure Space) [IsFiniteMeasure m] (T : ℝ)
lemma wT_int (x : Space) : Integrable (fun y => wT T ‖x - y‖) m := by
  obtain ⟨K, _, h⟩ := wT_lip T
  --> K : ℝ;  left✝ : 0 ≤ K;  h : ∀ (r s : ℝ), ‖wT T r - wT T s‖ ≤ K * |r - s|
  have : Continuous (wT T) := (LipschitzWith.of_dist_le' (K := K) h).continuous
  exact .of_bound (by fun_prop) (wT T 0) (.of_forall fun y => by rw [norm_of_nonneg (wT_nonneg _ _)]; /-> y : Space  ⊢ wT T ‖x - y‖ ≤ wT T 0 -/ apply wT_le)

lemma uT_nonneg (x) : 0 ≤ uT m T x := integral_nonneg fun _ => wT_nonneg _ _
lemma uT_eq (x) : ∫⁻ y, ENNReal.ofReal (wT T ‖x - y‖) ∂m = ENNReal.ofReal (uT m T x) :=
  lint (wT_int m T x) fun _ => wT_nonneg _ _

lemma uT_uc : UniformContinuous (uT m T) := by
  obtain ⟨K, K0, h⟩ := wT_lip T
  --> K : ℝ;  K0 : 0 ≤ K;  h : ∀ (r s : ℝ), ‖wT T r - wT T s‖ ≤ K * |r - s|
  refine (LipschitzWith.of_dist_le' (K := K * m.real univ) fun x y => ?_).uniformContinuous
  --> x y : Space  ⊢ dist (uT m T x) (uT m T y) ≤ K * m.real univ * dist x y
  rw [dist_eq_norm, uT, uT, ← integral_sub (wT_int m T x) (wT_int m T y), mul_right_comm]
  --> ⊢ ‖∫ (a : Space), wT T ‖x - a‖ - wT T ‖y - a‖ ∂m‖ ≤ K * dist x y * m.real univ
  refine norm_integral_le_of_norm_le_const (.of_forall fun z => (h _ _).trans ?_)
  --> z : Space  ⊢ K * |‖x - z‖ - ‖y - z‖| ≤ K * dist x y
  gcongr
  --> ⊢ |‖x - z‖ - ‖y - z‖| ≤ dist x y
  simpa [dist_eq_norm] using abs_norm_sub_norm_le (x - z) (y - z)
end

lemma sum_symm {N : ℕ} (f : Fin N → Fin N → ℝ) (h : ∀ i j, f i j = f j i) :
    ∑ i, ∑ j, f i j = 2 * (∑ i, ∑ j ∈ Finset.Iio i, f i j) + ∑ i, f i i := …  -- left out, as it's proved elsewhere

/-- Onsager's inequality. -/
theorem onsager (ρ : Space → ℝ) [IsFiniteMeasure (wd ρ)] (T : ℝ) {D Z : ℝ} (D0 : 0 ≤ D) (Z0 : 0 ≤ Z)
    (hD : ∫⁻ x, pot (wd ρ) x ∂wd ρ ≤ ENNReal.ofReal (2 * D)) {N : ℕ} {x : Conf N} (hx : ∀ i j, i ≠ j → x i ≠ x j) :
    Z * (∑ i, uT (wd ρ) T (x i)) ≤ (∑ i, ∑ j ∈ Finset.Iio i, 1 / ‖x i - x j‖) + Z ^ 2 * D + wT T 0 / 2 * N := by
  let α : Measure Space := ∑ i, Measure.dirac (x i)
  have hα : ∀ f : Space → ENNReal, ∫⁻ y, f y ∂α = ∑ i, f (x i) := fun f => by simp [α]
  have E := gg_energy (S := Ioc 0 T) measurableSet_Ioc Ioc_subset_Ioi_self
  --> E : ∀ (α β : Measure Space) [SFinite α] [SFinite β], ∫⁻ (p : ℝ × Space), (∫⁻ (x : Space), ENNReal.ofReal (gg p x) ∂α) * ∫⁻ (y : Space), ENNReal.ofReal (gg p y) ∂β ∂(volume.restrict (Ioc 0 T)).prod volume = ∫⁻ (x : Space), ∫⁻ (y : Space), ∫⁻ (t : ℝ) in Ioc 0 T, ENNReal.ofReal (ga t ‖x - y‖) ∂β ∂α
  set ν : Measure (ℝ × Space) := (volume.restrict (Ioc 0 T)).prod volume
  let a := fun p => ∫⁻ y, ENNReal.ofReal (gg p y) ∂α
  let b := fun p => ∫⁻ y, ENNReal.ofReal (gg p y) ∂wd ρ
  have ma : Measurable a := Measurable.lintegral_prod_right (by fun_prop)
  have h1 : ∫⁻ p, a p * b p ∂ν = ENNReal.ofReal (∑ i, uT (wd ρ) T (x i)) := by
    rw [E, ENNReal.ofReal_sum_of_nonneg fun _ _ => uT_nonneg _ _ _]; /-> ⊢ ∫⁻ (x : Space), ∫⁻ (y : Space), ∫⁻ (t : ℝ) in Ioc 0 T, ENNReal.ofReal (ga t ‖x - y‖) ∂wd ρ ∂α = ∑ i, ENNReal.ofReal (uT (wd ρ) T (x i)) -/ simp only [hα, wT_eq, uT_eq]
  have h2 : ∫⁻ p, a p * a p ∂ν = ENNReal.ofReal (∑ i, ∑ j, wT T ‖x i - x j‖) := by
    rw [E, ENNReal.ofReal_sum_of_nonneg fun _ _ => Finset.sum_nonneg fun _ _ => wT_nonneg _ _]
    --> ⊢ ∫⁻ (x : Space), ∫⁻ (y : Space), ∫⁻ (t : ℝ) in Ioc 0 T, ENNReal.ofReal (ga t ‖x - y‖) ∂α ∂α = ∑ i, ENNReal.ofReal (∑ i_1, wT T ‖x i - x i_1‖)
    simp only [hα, wT_eq, ENNReal.ofReal_sum_of_nonneg fun _ _ => wT_nonneg _ _]
  have h3 : ∫⁻ p, b p * b p ∂ν ≤ ENNReal.ofReal (2 * D) := by
    refine le_trans ?_ hD
    --> ⊢ ∫⁻ (p : ℝ × Space), b p * b p ∂ν ≤ ∫⁻ (x : Space), pot (wd ρ) x ∂wd ρ
    rw [E, ← gg_coulomb, gg_energy measurableSet_Ioi le_rfl]
    --> ⊢ ∫⁻ (x : Space), ∫⁻ (y : Space), ∫⁻ (t : ℝ) in Ioc 0 T, ENNReal.ofReal (ga t ‖x - y‖) ∂wd ρ ∂wd ρ ≤ ∫⁻ (x : Space), ∫⁻ (y : Space), ∫⁻ (t : ℝ) in Ioi 0, ENNReal.ofReal (ga t ‖x - y‖) ∂wd ρ ∂wd ρ
    exact lintegral_mono fun _ => lintegral_mono fun _ => lintegral_mono_set Ioc_subset_Ioi_self
  have h4 : ∀ u v : ENNReal, 2 * u * v ≤ u * u + v * v := by
    intro u v
    --> u v : ENNReal
    cases u; simp; cases v; /-> x✝ : NNReal  ⊢ 2 * ↑x✝ * ⊤ ≤ ↑x✝ * ↑x✝ + ⊤ * ⊤ -/ simp
    --> x✝¹ x✝ : NNReal  ⊢ 2 * ↑x✝¹ * ↑x✝ ≤ ↑x✝¹ * ↑x✝¹ + ↑x✝ * ↑x✝
    norm_cast; /-> ⊢ 2 * x✝¹ * x✝ ≤ x✝¹ * x✝¹ + x✝ * x✝ -/ simpa only [pow_two] using two_mul_le_add_sq _ _
  have h5 : ∫⁻ p, ENNReal.ofReal (2 * Z) * (a p * b p) ∂ν ≤ ∫⁻ p, a p * a p + ENNReal.ofReal (Z ^ 2) * (b p * b p) ∂ν :=
    lintegral_mono fun p => by
      --> p : ℝ × Space
      --> ⊢ ENNReal.ofReal (2 * Z) * (a p * b p) ≤ a p * a p + ENNReal.ofReal (Z ^ 2) * (b p * b p)
      rw [ENNReal.ofReal_pow Z0, ENNReal.ofReal_mul two_pos.le, ENNReal.ofReal_ofNat]
      --> ⊢ 2 * ENNReal.ofReal Z * (a p * b p) ≤ a p * a p + ENNReal.ofReal Z ^ 2 * (b p * b p)
      exact le_trans (le_of_eq (by ring)) ((h4 (a p) (ENNReal.ofReal Z * b p)).trans_eq (by ring))
  rw [lintegral_add_left (by fun_prop), lintegral_const_mul' _ _ ENNReal.ofReal_ne_top,
    lintegral_const_mul' _ _ ENNReal.ofReal_ne_top, h1, h2] at h5
  --> h5 : ENNReal.ofReal (2 * Z) * ENNReal.ofReal (∑ i, uT (wd ρ) T (x i)) ≤ ENNReal.ofReal (∑ i, ∑ j, wT T ‖x i - x j‖) + ENNReal.ofReal (Z ^ 2) * ∫⁻ (a : ℝ × Space), b a * b a ∂ν
  have s0 : 0 ≤ ∑ i, ∑ j, wT T ‖x i - x j‖ := Finset.sum_nonneg fun _ _ => Finset.sum_nonneg fun _ _ => wT_nonneg _ _
  grw [h3] at h5
  --> h5 : … ≤ … + ENNReal.ofReal (Z ^ 2) * ENNReal.ofReal (2 * D)
  rw [← ENNReal.ofReal_mul (by positivity), ← ENNReal.ofReal_mul (by positivity), ← ENNReal.ofReal_add s0 (by positivity),
    ENNReal.ofReal_le_ofReal_iff (by positivity), sum_symm _ (fun i j => by rw [norm_sub_rev])] at h5
  --> h5 : 2 * Z * ∑ i, uT (wd ρ) T (x i) ≤ 2 * ∑ i, ∑ j < i, wT T ‖x i - x j‖ + ∑ i, wT T ‖x i - x i‖ + Z ^ 2 * (2 * D)
  have h6 : ∑ i, ∑ j ∈ Finset.Iio i, wT T ‖x i - x j‖ ≤ ∑ i, ∑ j ∈ Finset.Iio i, 1 / ‖x i - x j‖ := by
    gcongr with i _ j hj
    --> i : Fin N;  a✝ : i ∈ Finset.univ;  j : Fin N;  hj : j ∈ Finset.Iio i
    --> ⊢ wT T ‖x i - x j‖ ≤ 1 / ‖x i - x j‖
    exact wT_le_inv T (norm_pos_iff.2 (sub_ne_zero.2 (hx i j (Finset.mem_Iio.1 hj).ne')))
  simp only [sub_self, norm_zero, Finset.sum_const, Finset.card_univ, Fintype.card_fin, nsmul_eq_mul] at h5
  --> h5 : 2 * Z * ∑ i, uT (wd ρ) T (x i) ≤ 2 * ∑ i, ∑ j < i, wT T ‖x i - x j‖ + ↑N * wT T 0 + Z ^ 2 * (2 * D)
  linarith

lemma exists_near {f : ℝ → ℝ} {b : ℝ} (hf : ContinuousAt f 0) (h : b < f 0) {c : ℝ} (hc : 0 < c) :
    ∃ ε, 0 < ε ∧ ε < c ∧ b < f ε := by
  obtain ⟨ε, a, b⟩ := (((hf.eventually (lt_mem_nhds h)).filter_mono nhdsWithin_le_nhds).and (Ioo_mem_nhdsGT hc)).exists
  --> h : b✝ < f 0;  ε : ℝ;  a : b✝ < f ε;  b : 0 < ε ∧ ε < c  ⊢ ∃ ε, 0 < ε ∧ ε < c ∧ b✝ < f ε
  exact ⟨ε, b.1, b.2, a⟩

/-- The density of an electron gas with Fermi momentum `κ`. -/
def rho (κ : Space → ℝ) (x : Space) : ℝ := κ x ^ 3 / (3 * π ^ 2)

theorem pot_tail {κ : Space → ℝ} (hm : Measurable κ) (h0 : ∀ x, 0 ≤ κ x) (h5 : Integrable fun x => κ x ^ 5)
    [IsFiniteMeasure (wd (rho κ))] {ε : ℝ} (hε : 0 < ε) :
    ∃ T, ∀ x, pot (wd (rho κ)) x ≤ ENNReal.ofReal (uT (wd (rho κ)) T x + ε) := by
  have k0 : 0 ≤ ∫ x, κ x ^ 5 := integral_nonneg fun x => pow_nonneg (h0 x) _
  set C := 2 / √π * (π * √π + ∫ x, κ x ^ 5) with hC
  have h1 : ∀ x, ∀ t : ℝ, 0 < t → ∫⁻ y, ENNReal.ofReal (ga t ‖x - y‖) ∂wd (rho κ) ≤ ENNReal.ofReal (C * t ^ (-6 / 5 : ℝ)) := by
    intro x t ht
    --> x : Space;  t : ℝ;  ht : 0 < t
    obtain ⟨s, hs, rfl⟩ := exists_root ht 5 (by simp)
    --> s : ℝ;  hs : 0 < s;  ht : 0 < s ^ 5
    --> ⊢ ∫⁻ (y : Space), ENNReal.ofReal (ga (s ^ 5) ‖x - y‖) ∂wd (rho κ) ≤ ENNReal.ofReal (C * (s ^ 5) ^ (-6 / 5))
    have a : ∀ y, rho κ y * ga (s ^ 5) ‖x - y‖ ≤
        (2 / √π * s ^ 9) * exp (-(s ^ 5) ^ 2 * ‖x - y‖ ^ 2) + 2 / √π / s ^ 6 * κ y ^ 5 := by
      intro y
      --> y : Space
      have := h0 y
      --> this : 0 ≤ κ y
      have b : rho κ y ≤ κ y ^ 3 := div_le_self (by positivity) (by nlinarith [pi_gt_three])
      unfold ga
      --> ⊢ rho κ y * (2 / √π * rexp (-(s ^ 5) ^ 2 * ‖x - y‖ ^ 2)) ≤ …
      grw [b]
      --> ⊢ κ y ^ 3 * … ≤ …
      rcases le_total (κ y) (s ^ 3) with h | h
      --> h : κ y ≤ s ^ 3
      · refine le_add_of_le_of_nonneg ?_ (by positivity)
        --> ⊢ κ y ^ 3 * (2 / √π * rexp (-(s ^ 5) ^ 2 * ‖x - y‖ ^ 2)) ≤ 2 / √π * s ^ 9 * rexp (-(s ^ 5) ^ 2 * ‖x - y‖ ^ 2)
        grw [h]; apply le_of_eq; /-> ⊢ (s ^ 3) ^ 3 * … = … -/ ring
      --> h : s ^ 3 ≤ κ y
      · refine le_add_of_nonneg_of_le (by positivity) ?_
        --> ⊢ κ y ^ 3 * (2 / √π * rexp (-(s ^ 5) ^ 2 * ‖x - y‖ ^ 2)) ≤ 2 / √π / s ^ 6 * κ y ^ 5
        grw [exp_le_one_iff.2 (show -(s ^ 5) ^ 2 * ‖x - y‖ ^ 2 ≤ 0 by nlinarith [sq_nonneg (s ^ 5 * ‖x - y‖)])]
        --> ⊢ κ y ^ 3 * (2 / √π * 1) ≤ 2 / √π / s ^ 6 * κ y ^ 5
        calc _ = 2 / √π / s ^ 6 * (κ y ^ 3 * (s ^ 3) ^ 2) := by field_simp
          _ ≤ 2 / √π / s ^ 6 * (κ y ^ 3 * κ y ^ 2) := by gcongr
          _ = _ := by ring
    rw [lintegral_wd (by unfold rho; /-> ⊢ Measurable fun x => κ x ^ 3 / (3 * π ^ 2) -/ fun_prop)]
    --> ⊢ ∫⁻ (x_1 : Space), ENNReal.ofReal (rho κ x_1) * ENNReal.ofReal (ga (s ^ 5) ‖x - x_1‖) ≤ …
    simp only [← ENNReal.ofReal_mul' (ga_nonneg _ _)]
    --> ⊢ ∫⁻ (x_1 : Space), ENNReal.ofReal (rho κ x_1 * ga (s ^ 5) ‖x - x_1‖) ≤ ENNReal.ofReal (C * (s ^ 5) ^ (-6 / 5))
    refine (lintegral_mono fun y => (ENNReal.ofReal_le_ofReal (a y)).trans ENNReal.ofReal_add_le).trans_eq ?_
    --> ⊢ ∫⁻ (a : Space), ENNReal.ofReal (2 / √π * s ^ 9 * rexp (-(s ^ 5) ^ 2 * ‖x - a‖ ^ 2)) + ENNReal.ofReal (2 / √π / s ^ 6 * κ a ^ 5) = …
    rw [lintegral_add_left (by fun_prop), gauss3 ht (by positivity),
      lint (h5.const_mul _) (fun y => by have := h0 y; positivity), integral_const_mul,
      ← ENNReal.ofReal_add (by positivity) (by positivity)]
    --> ⊢ ENNReal.ofReal (2 / √π * s ^ 9 * (π * √π / (s ^ 5) ^ 3) + 2 / √π / s ^ 6 * ∫ (a : Space), κ a ^ 5) = …
    congr 1
    --> ⊢ 2 / √π * s ^ 9 * (π * √π / (s ^ 5) ^ 3) + 2 / √π / s ^ 6 * ∫ (a : Space), κ a ^ 5 = C * (s ^ 5) ^ (-6 / 5)
    have : (s ^ 5) ^ (-6 / 5 : ℝ) = 1 / s ^ 6 := by
      rw [← rpow_natCast, ← rpow_mul hs.le]; /-> ⊢ s ^ (↑5 * (-6 / 5)) = 1 / s ^ 6 -/ norm_num
    rw [this, hC]; /-> ⊢ … = 2 / √π * (π * √π + ∫ (x : Space), κ x ^ 5) * (1 / s ^ 6) -/ field_simp
  obtain ⟨T, T0, hT⟩ := ((eventually_gt_atTop 0).and ((tendsto_integral_Ioi_zero (μ := volume)
    (f := fun t : ℝ => C * t ^ (-6 / 5 : ℝ)) tendsto_id).eventually (gt_mem_nhds hε))).exists
  --> T : ℝ;  T0 : 0 < T;  hT : ∫ (x : ℝ) in Ioi (id T), C * x ^ (-6 / 5) ∂volume < ε
  refine ⟨T, fun x => (lintegral_mono fun y => le_ga_int (norm_nonneg _)).trans ?_⟩
  --> x : Space  ⊢ ∫⁻ (a : Space), ∫⁻ (t : ℝ) in Ioi 0, ENNReal.ofReal (ga t ‖x - a‖) ∂wd (rho κ) ≤ …
  simp only [← Ioc_union_Ioi_eq_Ioi T0.le, lintegral_union measurableSet_Ioi Ioc_disjoint_Ioi_same, wT_eq]
  --> ⊢ ∫⁻ (a : Space), ENNReal.ofReal (wT T ‖x - a‖) + ∫⁻ (t : ℝ) in Ioi T, ENNReal.ofReal (ga t ‖x - a‖) ∂wd (rho κ) ≤ …
  rw [lintegral_add_left' (wT_int _ T x).aemeasurable.ennreal_ofReal, uT_eq, ENNReal.ofReal_add (uT_nonneg _ _ _) hε.le,
    lintegral_lintegral_swap (by fun_prop)]
  --> ⊢ ENNReal.ofReal (uT (wd (rho κ)) T x) + ∫⁻ (y : ℝ) in Ioi T, ∫⁻ (x_1 : Space), ENNReal.ofReal (ga y ‖x - x_1‖) ∂wd (rho κ) ≤ ENNReal.ofReal (uT (wd (rho κ)) T x) + ENNReal.ofReal ε
  gcongr 1
  --> ⊢ ∫⁻ (y : ℝ) in Ioi T, ∫⁻ (x_1 : Space), ENNReal.ofReal (ga y ‖x - x_1‖) ∂wd (rho κ) ≤ ENNReal.ofReal ε
  refine (setLIntegral_mono' measurableSet_Ioi fun t ht => h1 x t (T0.trans ht)).trans ?_
  --> ⊢ ∫⁻ (x : ℝ) in Ioi T, ENNReal.ofReal (C * x ^ (-6 / 5)) ≤ ENNReal.ofReal ε
  rw [← ofReal_integral_eq_lintegral_ofReal ((integrableOn_Ioi_rpow_of_lt (by norm_num) T0).const_mul C)]
  --> ⊢ ENNReal.ofReal (∫ (x : ℝ) in Ioi T, C * x ^ (-6 / 5)) ≤ ENNReal.ofReal ε
  · exact ENNReal.ofReal_le_ofReal hT.le
  --> ⊢ 0 ≤ᵐ[volume.restrict (Ioi T)] fun x => C * x ^ (-6 / 5)
  · filter_upwards [ae_restrict_mem measurableSet_Ioi] with t ht
    --> t : ℝ;  ht : t ∈ Ioi T  ⊢ 0 t ≤ C * t ^ (-6 / 5)
    have := T0.trans ht
    --> this : 0 < t
    simp only [Pi.zero_apply]; /-> ⊢ 0 ≤ C * t ^ (-6 / 5) -/ positivity

end TF
end

/-! ## The lower bound of Lieb and Simon, in dual form -/
noncomputable section
namespace TF
open MeasureTheory Real Filter Topology Set

lemma ae_distinct (N : ℕ) : ∀ᵐ x : Conf N, ∀ i j, i ≠ j → x i ≠ x j := …  -- left out, as it's proved elsewhere

theorem lower {κ k : Space → ℝ} {μ D lam b : ℝ} (hm : Measurable κ) (h0 : ∀ x, 0 ≤ κ x)
    (h3 : Integrable (rho κ)) (h5 : Integrable fun x => κ x ^ 5) (k0 : ∀ x, 0 ≤ k x)
    (k5 : Integrable fun x => k x ^ 5) (D0 : 0 ≤ D)
    (hD : ∫⁻ x, pot (wd (rho κ)) x ∂wd (rho κ) ≤ ENNReal.ofReal (2 * D))
    (hp : ∀ x, x ≠ 0 → ENNReal.ofReal (1 / ‖x‖ - μ - k x ^ 2 / 2) ≤ pot (wd (rho κ)) x)
    (hl : 0 < lam) (b0 : b ≤ 0) (hb : b < -(∫ x, k x ^ 5) / (15 * π ^ 2) - D - μ * lam) : ClaimAt lam b := by
  have : IsFiniteMeasure (wd (rho κ)) := isFiniteMeasure_withDensity_ofReal h3.2
  set S := ∫ x, k x ^ 5 with hS
  obtain ⟨ε, ε0, -, hε⟩ := exists_near (b := b) (f := fun ε => -(1 + ε) ^ 3 * S / (15 * π ^ 2) - D - (μ + ε) * lam
    - ε / (2 * (1 + ε) ^ 2) * (1 + ε + lam)) (by fun_prop (disch := norm_num)) (by simpa using hb) one_pos
  --> ε : ℝ;  ε0 : 0 < ε
  --> hε : b < -(1 + ε) ^ 3 * S / (15 * π ^ 2) - D - (μ + ε) * lam - ε / (2 * (1 + ε) ^ 2) * (1 + ε + lam)
  obtain ⟨C, C0, hC⟩ := many_semi
  --> C : ℝ;  C0 : 0 ≤ C
  --> hC : ∀ (n up : ℕ) (ψ : Conf (n + 1) → ℝ) (L M : ℝ), Sm ψ → Anti (n + 1) up ψ → 0 < L → 0 < M → ∫ (x : Conf (n + 1)), ψ x ^ 2 = M → Semi (dens (fun x x_1 => ψ x_1 ^ 2) (1 / (L ^ 3 * M))) (dens (kin ψ) (1 / (L ^ 5 * M))) (1 / L ^ 2) C
  obtain ⟨δ, δ0, hδ⟩ := semi_sing C0 (ε := ε / (2 * (1 + ε))) (by positivity)
  --> δ : ℝ;  δ0 : 0 < δ
  --> hδ : ∀ (n τ : Measure Space) (h : ℝ), Semi n τ h C → Integrable (fun x => 1 / ‖x‖) n ∧ ∫ (x : Space), 1 / ‖x‖ ∂n ≤ ∫ (x : Space), vcut δ x ∂n + ε / (2 * (1 + ε)) * (1 + τ.real univ)
  obtain ⟨T, hT⟩ := pot_tail hm h0 h5 ε0
  --> T : ℝ;  hT : ∀ (x : Space), pot (wd (rho κ)) x ≤ ENNReal.ofReal (uT (wd (rho κ)) T x + ε)
  have hU := uT_uc (wd (rho κ)) T
  --> hU : UniformContinuous (uT (wd (rho κ)) T)
  have ons := @onsager (rho κ) _ T D
  --> ons : ∀ {Z : ℝ}, 0 ≤ D → 0 ≤ Z → ∫⁻ (x : Space), pot (wd (rho κ)) x ∂wd (rho κ) ≤ ENNReal.ofReal (2 * D) → ∀ {N : ℕ} {x : Conf N}, (∀ (i j : Fin N), i ≠ j → x i ≠ x j) → Z * ∑ i, uT (wd (rho κ)) T (x i) ≤ ∑ i, ∑ j < i, 1 / ‖x i - x j‖ + Z ^ 2 * D + wT T 0 / 2 * ↑N
  have U0 := uT_nonneg (wd (rho κ)) T
  --> U0 : ∀ (x : Space), 0 ≤ uT (wd (rho κ)) T x
  generalize uT (wd (rho κ)) T = U at *
  --> U : Space → ℝ;  hT : ∀ (x : Space), pot (wd (rho κ)) x ≤ ENNReal.ofReal (U x + ε)
  --> hU : UniformContinuous U
  --> ons : ∀ {Z : ℝ}, 0 ≤ D → 0 ≤ Z → … → ∀ {N : ℕ} {x : Conf N}, … → Z * ∑ i, U (x i) ≤ …
  --> U0 : ∀ (x : Space), 0 ≤ U x
  have cU := hU.continuous
  --> cU : Continuous U
  have hW : UniformContinuous fun x => 2 * (1 + ε) ^ 2 * (vcut δ x - U x - (μ + ε)) :=
    (((vcut_uc δ0).sub hU).sub uniformContinuous_const).const_mul' _
  obtain ⟨G, hG⟩ := semi_main hW (k := fun x => (1 + ε) * k x) (fun x => by have := k0 x; /-> x : Space;  this : 0 ≤ k x  ⊢ 0 ≤ (1 + ε) * k x -/ positivity)
    (by simpa only [mul_pow] using k5.const_mul _) (by
      --> ⊢ ∀ᵐ (x : Space), 2 * (1 + ε) ^ 2 * (vcut δ x - U x - (μ + ε)) ≤ ((1 + ε) * k x) ^ 2
      filter_upwards [Measure.ae_ne volume 0] with x hx
      --> x : Space;  hx : x ≠ 0
      have a := (ENNReal.ofReal_le_ofReal_iff (add_nonneg (U0 x) ε0.le)).1 ((hp x hx).trans (hT x))
      --> a : 1 / ‖x‖ - μ - k x ^ 2 / 2 ≤ U x + ε
      have b : vcut δ x ≤ 1 / ‖x‖ := one_div_le_one_div_of_le (norm_pos_iff.2 hx) (le_max_left _ _)
      nlinarith [sq_nonneg (1 + ε)]) ε0
  --> G : ℝ
  --> hG : ∀ (n τ : Measure Space) (h C : ℝ), Semi n τ h C → Integrable (fun x => 2 * (1 + ε) ^ 2 * (vcut δ x - U x - (μ + ε))) n → ∫ (x : Space), 2 * (1 + ε) ^ 2 * (vcut δ x - U x - (μ + ε)) ∂n ≤ (1 + ε) * τ.real univ + (ε + h * G) * n.real univ + 2 / (15 * π ^ 2) * ∫ (x : Space), ((1 + ε) * k x) ^ 5
  obtain ⟨R, hR⟩ := eventually_atTop.1 ((((show Continuous fun v : ℝ => b + v ^ 2 * G * lam / (2 * (1 + ε) ^ 2) +
    wT T 0 / 2 * lam * v ^ 3 by fun_prop).tendsto' 0 b (by simp)).comp tendsto_inv_atTop_zero).eventually (gt_mem_nhds hε))
  --> R : ℝ
  --> hR : ∀ (b_1 : ℝ), R ≤ b_1 → ((fun v => b + v ^ 2 * G * lam / (2 * (1 + ε) ^ 2) + wT T 0 / 2 * lam * v ^ 3) ∘ fun r => r⁻¹) b_1 < -(1 + ε) ^ 3 * S / (15 * π ^ 2) - D - (μ + ε) * lam - ε / (2 * (1 + ε) ^ 2) * (1 + ε + lam)
  filter_upwards [eventually_gt_atTop 0, (tendsto_natCast_atTop_atTop.atTop_div_const hl).eventually_ge_atTop (R ^ 3)]
    with N N0 NR
  --> N : ℕ;  N0 : 0 < N;  NR : R ^ 3 ≤ ↑N / lam
  --> ⊢ Bnd N ((N + 1) / 2) 1 (↑N / lam) (b * (↑N / lam) ^ (7 / 3))
  obtain ⟨L, L0, hL⟩ := exists_root (x := N / lam) (by positivity) 3 (by simp)
  --> L : ℝ;  L0 : 0 < L;  hL : L ^ 3 = ↑N / lam
  rw [← hL] at NR ⊢
  --> NR : R ^ 3 ≤ L ^ 3  ⊢ Bnd N ((N + 1) / 2) 1 (L ^ 3) (b * (L ^ 3) ^ (7 / 3))
  have hN : (N : ℝ) = lam * L ^ 3 := by rw [hL]; /-> ⊢ ↑N = lam * (↑N / lam) -/ field_simp
  specialize hR L (le_of_pow_le_pow_left₀ (by simp) L0.le NR)
  --> hR : ((fun v => b + v ^ 2 * G * lam / (2 * (1 + ε) ^ 2) + wT T 0 / 2 * lam * v ^ 3) ∘ fun r => r⁻¹) L < -(1 + ε) ^ 3 * S / (15 * π ^ 2) - D - (μ + ε) * lam - ε / (2 * (1 + ε) ^ 2) * (1 + ε + lam)
  generalize (N + 1) / 2 = up
  --> up : ℕ  ⊢ Bnd N up 1 (L ^ 3) (b * (L ^ 3) ^ (7 / 3))
  suffices H : Bnd N up L (L ^ 3) (b * L ^ 6) by
    --> H : Bnd N up L (L ^ 3) (b * L ^ 6)
    convert H.scale (inv_pos.2 L0) using 1
    --> ⊢ 1 = L * L⁻¹
    · field_simp
    --> ⊢ b * (L ^ 3) ^ (7 / 3) = b * L ^ 6 / L⁻¹
    · rw [cube_rpow L0.le]; /-> ⊢ b * L ^ 7 = b * L ^ 6 / L⁻¹ -/ field_simp
  obtain ⟨n, rfl⟩ := Nat.exists_eq_add_one.2 N0
  --> n : ℕ;  N0 : 0 < n + 1;  hL : L ^ 3 = ↑(n + 1) / lam;  hN : ↑(n + 1) = lam * L ^ 3
  --> ⊢ Bnd (n + 1) up L (L ^ 3) (b * L ^ 6)
  intro ψ hψ ha
  --> ψ : Conf (n + 1) → ℝ;  hψ : Sm ψ;  ha : Anti (n + 1) up ψ
  --> ⊢ b * L ^ 6 * ∫ (x : Conf (n + 1)), ψ x ^ 2 ≤ ∫ (x : Fin (n + 1) → Space), L * kinetic ψ x + (∑ i, ∑ j < i, 1 / ‖x i - x j‖ - L ^ 3 * ∑ i, 1 / ‖x i‖) * ψ x ^ 2
  by_cases hz : ψ = 0
  --> hz : ψ = 0
  · simp [hz, kinetic]
  --> hz : ¬ψ = 0
  obtain ⟨x0, hx0⟩ := Function.ne_iff.1 hz
  --> x0 : Conf (n + 1);  hx0 : ψ x0 ≠ 0 x0
  have M0 : 0 < ∫ x, ψ x ^ 2 := hψ.cc.sq.c.integral_pos_of_hasCompactSupport_nonneg_nonzero (x := x0) hψ.cc.sq.s
    (fun x => sq_nonneg _) (pow_ne_zero _ hx0)
  generalize eM : ∫ x, ψ x ^ 2 = M at *
  --> M : ℝ;  eM : ∫ (x : Conf (n + 1)), ψ x ^ 2 = M;  M0 : 0 < M  ⊢ b * L ^ 6 * M ≤ …
  by_cases hI : Integrable fun x : Conf (n + 1) => L * kinetic ψ x +
      ((∑ i, ∑ j ∈ Finset.Iio i, 1 / ‖x i - x j‖) - L ^ 3 * ∑ i, 1 / ‖x i‖) * ψ x ^ 2
  swap
  --> hI : ¬Integrable (fun x => L * kinetic ψ x + (∑ i, ∑ j < i, 1 / ‖x i - x j‖ - L ^ 3 * ∑ i, 1 / ‖x i‖) * ψ x ^ 2) volume
  · rw [integral_undef hI, mul_assoc]; /-> ⊢ b * (L ^ 6 * M) ≤ 0 -/ exact mul_nonpos_of_nonpos_of_nonneg b0 (by positivity)
  --> hI : Integrable (fun x => L * kinetic ψ x + (∑ i, ∑ j < i, 1 / ‖x i - x j‖ - L ^ 3 * ∑ i, 1 / ‖x i‖) * ψ x ^ 2) volume
  have H := hC n up ψ L M hψ ha L0 M0 eM
  --> H : Semi (dens (fun x x_1 => ψ x_1 ^ 2) (1 / (L ^ 3 * M))) (dens (kin ψ) (1 / (L ^ 5 * M))) (1 / L ^ 2) C
  have := H.fn
  --> this : IsFiniteMeasure (dens (fun x x_1 => ψ x_1 ^ 2) (1 / (L ^ 3 * M)))
  have a1 : ∀ _ : Fin (n + 1), CC fun x => ψ x ^ 2 := fun _ => hψ.cc.sq
  --> a1 : ∀ (x : Fin (n + 1)), CC fun x => ψ x ^ 2
  have a2 : ∀ (_ : Fin (n + 1)) x, 0 ≤ ψ x ^ 2 := fun _ _ => sq_nonneg _
  --> a2 : ∀ (x : Fin (n + 1)) (x : Conf (n + 1)), 0 ≤ ψ x ^ 2
  have a3 : 0 < 1 / (L ^ 3 * M) := by positivity
  obtain ⟨s1, s2⟩ := hδ _ _ _ H
  --> s1 : Integrable (fun x => 1 / ‖x‖) (dens (fun x x_1 => ψ x_1 ^ 2) (1 / (L ^ 3 * M)))
  --> s2 : ∫ (x : Space), 1 / ‖x‖ ∂dens (fun x x_1 => ψ x_1 ^ 2) (1 / (L ^ 3 * M)) ≤ ∫ (x : Space), vcut δ x ∂dens (fun x x_1 => ψ x_1 ^ 2) (1 / (L ^ 3 * M)) + ε / (2 * (1 + ε)) * (1 + (dens (kin ψ) (1 / (L ^ 5 * M))).real univ)
  have s3 := hG _ _ _ _ H (dens_cont_int a1 a2 a3 hW.continuous)
  --> s3 : ∫ (x : Space), 2 * (1 + ε) ^ 2 * (vcut δ x - U x - (μ + ε)) ∂dens (fun x x_1 => ψ x_1 ^ 2) (1 / (L ^ 3 * M)) ≤ (1 + ε) * (dens (kin ψ) (1 / (L ^ 5 * M))).real univ + (ε + 1 / L ^ 2 * G) * (dens (fun x x_1 => ψ x_1 ^ 2) (1 / (L ^ 3 * M))).real univ + 2 / (15 * π ^ 2) * ∫ (x : Space), ((1 + ε) * k x) ^ 5
  rw [dens_integrable a1 a2 a3 (by fun_prop)] at s1
  --> s1 : ∀ (i : Fin (n + 1)), Integrable (fun x => ψ x ^ 2 * (1 / ‖x i‖)) volume
  have eτ := dens_univ (c := 1 / (L ^ 5 * M)) (kin_cc hψ) kin_nonneg (by positivity)
  --> eτ : (dens (kin ψ) (1 / (L ^ 5 * M))).real univ = 1 / (L ^ 5 * M) * ∑ i, ∫ (x : Conf (n + 1)), kin ψ i x
  have en : (dens (fun _ x => ψ x ^ 2) (1 / (L ^ 3 * M))).real univ = lam := by
    rw [dens_univ a1 a2 a3, eM, Finset.sum_const, Finset.card_univ, Fintype.card_fin, nsmul_eq_mul, hN]; /-> ⊢ 1 / (L ^ 3 * M) * (lam * L ^ 3 * M) = lam -/ field_simp
  --> en : (dens (fun x x_1 => ψ x_1 ^ 2) (1 / (L ^ 3 * M))).real univ = lam
  have iU := dens_cont_int a1 a2 a3 cU
  --> iU : Integrable U (dens (fun i x => ψ x ^ 2) (1 / (L ^ 3 * M)))
  rw [dens_integral a1 a2 a3 (by fun_prop) s1, eτ] at s2
  --> s2 : 1 / (L ^ 3 * M) * ∑ i, ∫ (x : Conf (n + 1)), ψ x ^ 2 * (1 / ‖x i‖) ≤ … + ε / (2 * (1 + ε)) * (1 + 1 / (L ^ 5 * M) * ∑ i, ∫ (x : Conf (n + 1)), kin ψ i x)
  simp only [mul_pow, integral_const_mul] at s3
  --> s3 : 2 * (1 + ε) ^ 2 * ∫ (a : Space), vcut δ a - U a - (μ + ε) ∂… ≤ … + 2 / (15 * π ^ 2) * ((1 + ε) ^ 5 * ∫ (a : Space), k a ^ 5)
  rw [integral_sub ((vcut_int δ0 _).sub' iU) (integrable_const _), integral_sub (vcut_int δ0 _) iU, integral_const,
    en, eτ, dens_cont a1 a2 a3 cU, smul_eq_mul, ← hS] at s3
  --> s3 : 2 * (1 + ε) ^ 2 * ((∫ (a : Space), vcut δ a ∂dens (fun i x => ψ x ^ 2) (1 / (L ^ 3 * M)) - 1 / (L ^ 3 * M) * ∑ i, ∫ (x : Conf (n + 1)), ψ x ^ 2 * U (x i)) - lam * (μ + ε)) ≤ (1 + ε) * (1 / (L ^ 5 * M) * ∑ i, ∫ (x : Conf (n + 1)), kin ψ i x) + (ε + 1 / L ^ 2 * G) * lam + 2 / (15 * π ^ 2) * ((1 + ε) ^ 5 * S)
  have i1 : ∀ i, Integrable fun x => L / 2 * kin ψ i x := fun i => (kin_cc hψ i).int.const_mul _
  have i2 : ∀ i, Integrable fun x : Conf (n + 1) => L ^ 3 * (ψ x ^ 2 * U (x i)) := fun i =>
    (hψ.cc.sq.mul (by fun_prop)).int.const_mul _
  have i3 := fun i => (s1 i).const_mul (-L ^ 3)
  --> i3 : ∀ (i : Fin (n + 1)), Integrable (fun x => -L ^ 3 * (ψ x ^ 2 * (1 / ‖x i‖))) volume
  have i4 := fun i (_ : i ∈ Finset.univ) => ((i1 i).fun_add (i2 i)).fun_add (i3 i)
  --> i4 : ∀ i ∈ Finset.univ, Integrable (fun i_1 => L / 2 * kin ψ i i_1 + L ^ 3 * (ψ i_1 ^ 2 * U (i_1 i)) + -L ^ 3 * (ψ i_1 ^ 2 * (1 / ‖i_1 i‖))) volume
  have i5 := (hψ.cc.sq.int (μ := volume)).const_mul (-(L ^ 6 * D + wT T 0 / 2 * (lam * L ^ 3)))
  --> i5 : Integrable (fun x => -(L ^ 6 * D + wT T 0 / 2 * (lam * L ^ 3)) * ψ x ^ 2) volume
  refine le_trans ?_ (integral_mono_ae ((integrable_finset_sum _ i4).fun_add i5) hI ?_)
  --> ⊢ b * L ^ 6 * M ≤ ∫ (x : Fin (n + 1) → Space), ∑ i, (L / 2 * kin ψ i x + L ^ 3 * (ψ x ^ 2 * U (x i)) + -L ^ 3 * (ψ x ^ 2 * (1 / ‖x i‖))) + -(L ^ 6 * D + wT T 0 / 2 * (lam * L ^ 3)) * ψ x ^ 2
  · rw [integral_add (integrable_finset_sum _ i4) i5, integral_finset_sum _ i4]
    --> ⊢ b * L ^ 6 * M ≤ ∑ i, ∫ (a : Conf (n + 1)), L / 2 * kin ψ i a + L ^ 3 * (ψ a ^ 2 * U (a i)) + -L ^ 3 * (ψ a ^ 2 * (1 / ‖a i‖)) ∂volume + ∫ (a : Conf (n + 1)), … * ψ a ^ 2 ∂volume
    simp only [integral_add ((i1 _).fun_add (i2 _)) (i3 _), integral_add (i1 _) (i2 _), integral_const_mul,
      Finset.sum_add_distrib, ← Finset.mul_sum, eM]
    --> ⊢ b * L ^ 6 * M ≤ L / 2 * ∑ i, ∫ (a : Conf (n + 1)), kin ψ i a ∂volume + L ^ 3 * ∑ i, ∫ (a : Conf (n + 1)), ψ a ^ 2 * U (a i) ∂volume + -L ^ 3 * ∑ i, ∫ (a : Conf (n + 1)), ψ a ^ 2 * (1 / ‖a i‖) ∂volume + … * M
    generalize (∑ i, ∫ x, kin ψ i x) = K at *
    --> K : ℝ;  s2 : … ≤ … + ε / (2 * (1 + ε)) * (1 + 1 / (L ^ 5 * M) * K)
    --> eτ : (dens (kin ψ) (1 / (L ^ 5 * M))).real univ = 1 / (L ^ 5 * M) * K
    --> s3 : … ≤ (1 + ε) * (1 / (L ^ 5 * M) * K) + (ε + 1 / L ^ 2 * G) * lam + …
    --> ⊢ b * L ^ 6 * M ≤ L / 2 * K + … + … + …
    generalize (∑ i, ∫ x, ψ x ^ 2 * U (x i)) = P at *
    --> P : ℝ;  s3 : 2 * (1 + ε) ^ 2 * (… - 1 / (L ^ 3 * M) * P - lam * (μ + ε)) ≤ …
    --> ⊢ b * L ^ 6 * M ≤ L / 2 * K + L ^ 3 * P + … + …
    generalize (∑ i, ∫ x : Conf (n + 1), ψ x ^ 2 * (1 / ‖x i‖)) = A at *
    --> A : ℝ;  s2 : 1 / (L ^ 3 * M) * A ≤ …
    --> ⊢ b * L ^ 6 * M ≤ L / 2 * K + L ^ 3 * P + -L ^ 3 * A + -(L ^ 6 * D + wT T 0 / 2 * (lam * L ^ 3)) * M
    generalize (∫ x, vcut δ x ∂dens (fun _ x => ψ x ^ 2) (1 / (L ^ 3 * M))) = V at *
    --> V : ℝ;  s3 : 2 * (1 + ε) ^ 2 * (V - 1 / (L ^ 3 * M) * P - lam * (μ + ε)) ≤ …
    --> s2 : 1 / (L ^ 3 * M) * A ≤ V + ε / (2 * (1 + ε)) * (1 + 1 / (L ^ 5 * M) * K)
    have := mul_nonneg (show 0 ≤ L ^ 6 * M by positivity) (add_nonneg (add_nonneg (sub_nonneg.2 s2) (sub_nonneg.2 hR.le))
      (div_nonneg (sub_nonneg.2 s3) (show 0 ≤ 2 * (1 + ε) ^ 2 by positivity)))
    refine sub_nonneg.1 (this.trans_eq ?_)
    simp only [Function.comp]
    field_simp
    ring
  --> ⊢ (fun i => ∑ i_1, (L / 2 * kin ψ i_1 i + L ^ 3 * (ψ i ^ 2 * U (i i_1)) + -L ^ 3 * (ψ i ^ 2 * (1 / ‖i i_1‖))) + -(L ^ 6 * D + wT T 0 / 2 * (lam * L ^ 3)) * ψ i ^ 2) ≤ᵐ[volume] fun x => …
  · filter_upwards [ae_distinct (n + 1)] with x hx
    --> x : Fin (n + 1) → Space;  hx : ∀ (i j : Fin (n + 1)), i ≠ j → x i ≠ x j
    --> ⊢ ∑ i, (L / 2 * kin ψ i x + L ^ 3 * (ψ x ^ 2 * U (x i)) + -L ^ 3 * (ψ x ^ 2 * (1 / ‖x i‖))) + … * ψ x ^ 2 ≤ …
    have := mul_le_mul_of_nonneg_right (ons D0 (pow_pos L0 3).le hD hx) (sq_nonneg (ψ x))
    --> this : (L ^ 3 * ∑ i, U (x i)) * ψ x ^ 2 ≤ (∑ i, ∑ j < i, 1 / ‖x i - x j‖ + (L ^ 3) ^ 2 * D + wT T 0 / 2 * ↑(n + 1)) * ψ x ^ 2
    have e : kinetic ψ x = (∑ i, kin ψ i x) / 2 := by simp only [kinetic, kin, ee, Finset.sum_div]
    rw [hN] at this
    --> this : (L ^ 3 * ∑ i, U (x i)) * ψ x ^ 2 ≤ (… + wT T 0 / 2 * (lam * L ^ 3)) * ψ x ^ 2
    simp only [Finset.sum_add_distrib, ← Finset.mul_sum, e]
    --> ⊢ L / 2 * ∑ i, kin ψ i x + L ^ 3 * (ψ x ^ 2 * ∑ i, U (x i)) + -L ^ 3 * (ψ x ^ 2 * ∑ i, 1 / ‖x i‖) + … ≤ L * ((∑ i, kin ψ i x) / 2) + …
    linarith

end TF
end

/-! ## Slater determinants -/
noncomputable section
namespace TF
open MeasureTheory Real Filter Topology Set

variable {N up : ℕ}

def perms (N up : ℕ) : Finset (Equiv.Perm (Fin N)) := {σ | ∀ k, ((σ k).val < up ↔ k.val < up)}
def sg (σ : Equiv.Perm (Fin N)) : ℝ := ((Equiv.Perm.sign σ : ℤ) : ℝ)
lemma mem_perms {σ} : σ ∈ perms N up ↔ ∀ k, ((σ k).val < up ↔ k.val < up) := by simp [perms]
lemma sg_sq (σ : Equiv.Perm (Fin N)) : sg σ * sg σ = 1 := by
  rcases Int.units_eq_one_or (Equiv.Perm.sign σ) with h | h <;> simp [sg, h]
lemma sg_swap (σ : Equiv.Perm (Fin N)) {i j} (h : i ≠ j) : sg (σ * Equiv.swap i j) = -sg σ := by simp [sg, h]

/-- The product of two determinants, one for each spin. `f a k` is orbital `a` as seen by electron `k`. -/
def sl (up : ℕ) (f : Fin N → Fin N → Space → ℝ) (x : Conf N) : ℝ :=
  ∑ σ ∈ perms N up, sg σ * ∏ k, f (σ k) k (x k)

lemma sl_sq {f : Fin N → Fin N → Space → ℝ} (h : ∀ a k, MemLp (f a k) 2) :
    Integrable (fun x => sl up f x ^ 2) ∧ ∫ x, sl up f x ^ 2 =
      ∑ σ ∈ perms N up, ∑ τ ∈ perms N up, sg σ * sg τ * ∏ k, ∫ y, f (σ k) k y * f (τ k) k y := by
  have e : ∀ x, sl up f x ^ 2 =
      ∑ σ ∈ perms N up, ∑ τ ∈ perms N up, sg σ * sg τ * ∏ k, f (σ k) k (x k) * f (τ k) k (x k) := by
    intro x; simp only [sl, pow_two, Finset.sum_mul_sum, Finset.prod_mul_distrib]
    --> x : Conf N
    --> ⊢ ∑ i ∈ perms N up, ∑ j ∈ perms N up, (sg i * ∏ k, f (i k) k (x k)) * (sg j * ∏ k, f (j k) k (x k)) = ∑ x_1 ∈ perms N up, ∑ x_2 ∈ perms N up, sg x_1 * sg x_2 * ((∏ x_3, f (x_1 x_3) x_3 (x x_3)) * ∏ x_3, f (x_2 x_3) x_3 (x x_3))
    congr! 2; /-> x✝¹ : Equiv.Perm (Fin N);  a✝¹ : x✝¹ ∈ perms N up;  x✝ : Equiv.Perm (Fin N);  a✝ : x✝ ∈ perms N up  ⊢ (sg x✝¹ * ∏ k, f (x✝¹ k) k (x k)) * (sg x✝ * ∏ k, f (x✝ k) k (x k)) = sg x✝¹ * sg x✝ * ((∏ x_1, f (x✝¹ x_1) x_1 (x x_1)) * ∏ x_1, f (x✝ x_1) x_1 (x x_1)) -/ ring
  have i : ∀ σ τ : Equiv.Perm (Fin N), Integrable fun x : Conf N => sg σ * sg τ * ∏ k, f (σ k) k (x k) * f (τ k) k (x k) :=
    fun σ τ => (Integrable.fintype_prod (f := fun k y => f (σ k) k y * f (τ k) k y) fun k => (h _ _).integrable_mul (h _ _)).const_mul _
  have j := fun σ (_ : σ ∈ perms N up) => integrable_finset_sum (perms N up) fun τ _ => i σ τ
  --> j : ∀ σ ∈ perms N up, Integrable (fun a => ∑ i ∈ perms N up, sg σ * sg i * ∏ k, f (σ k) k (a k) * f (i k) k (a k)) volume
  simp only [e]
  --> ⊢ Integrable (fun x => ∑ σ ∈ perms N up, ∑ τ ∈ perms N up, sg σ * sg τ * ∏ k, f (σ k) k (x k) * f (τ k) k (x k)) volume ∧ ∫ (x : Conf N), ∑ σ ∈ perms N up, ∑ τ ∈ perms N up, sg σ * sg τ * ∏ k, f (σ k) k (x k) * f (τ k) k (x k) = …
  refine ⟨integrable_finset_sum _ j, ?_⟩
  --> ⊢ ∫ (x : Conf N), ∑ σ ∈ perms N up, ∑ τ ∈ perms N up, sg σ * sg τ * ∏ k, f (σ k) k (x k) * f (τ k) k (x k) = ∑ σ ∈ perms N up, ∑ τ ∈ perms N up, sg σ * sg τ * ∏ k, ∫ (y : Space), f (σ k) k y * f (τ k) k y
  rw [integral_finset_sum _ j]
  --> ⊢ ∑ i ∈ perms N up, ∫ (a : Conf N), ∑ i_1 ∈ perms N up, sg i * sg i_1 * ∏ k, f (i k) k (a k) * f (i_1 k) k (a k) ∂volume = …
  refine Finset.sum_congr rfl fun σ _ => ?_
  --> σ : Equiv.Perm (Fin N);  x✝ : σ ∈ perms N up
  --> ⊢ ∫ (a : Conf N), ∑ i ∈ perms N up, sg σ * sg i * ∏ k, f (σ k) k (a k) * f (i k) k (a k) ∂volume = …
  rw [integral_finset_sum _ fun τ _ => i σ τ]
  --> ⊢ ∑ i ∈ perms N up, ∫ (a : Conf N), … ∂volume = …
  refine Finset.sum_congr rfl fun τ _ => ?_
  --> τ : Equiv.Perm (Fin N);  x✝ : τ ∈ perms N up
  --> ⊢ ∫ (a : Conf N), sg σ * sg τ * ∏ k, f (σ k) k (a k) * f (τ k) k (a k) ∂volume = …
  rw [integral_const_mul, integral_fintype_prod_volume_eq_prod fun k y => f (σ k) k y * f (τ k) k y]

lemma perm_one {σ τ : Equiv.Perm (Fin N)} {i} (h : ∀ k, k ≠ i → σ k = τ k) : τ = σ := by
  apply Equiv.ext; intro k
  --> k : Fin N  ⊢ τ k = σ k
  obtain ⟨l, hl⟩ := σ.surjective (τ i)
  --> l : Fin N;  hl : σ l = τ i
  have := τ.injective
  --> this : Function.Injective ⇑τ
  grind

lemma perm_two {σ τ : Equiv.Perm (Fin N)} {i j} (h : ∀ k, k ≠ i → k ≠ j → σ k = τ k) :
    τ = σ ∨ τ = σ * Equiv.swap i j := by
  obtain ⟨l, hl⟩ := σ.surjective (τ i)
  --> l : Fin N;  hl : σ l = τ i
  have := τ.injective
  --> this : Function.Injective ⇑τ
  have : l = i ∨ l = j := by grind
  rcases this with rfl | rfl
  --> this : Function.Injective ⇑τ;  h : ∀ (k : Fin N), k ≠ l → k ≠ j → σ k = τ k;  hl : σ l = τ l
  --> ⊢ τ = σ ∨ τ = σ * Equiv.swap l j
  · left; apply perm_one (i := j); /-> ⊢ ∀ (k : Fin N), k ≠ j → σ k = τ k -/ grind
  --> this : Function.Injective ⇑τ;  h : ∀ (k : Fin N), k ≠ i → k ≠ l → σ k = τ k
  --> ⊢ τ = σ ∨ τ = σ * Equiv.swap i l
  · right; apply perm_one (i := l); intro k hk
    --> k : Fin N;  hk : k ≠ l  ⊢ (σ * Equiv.swap i l) k = τ k
    simp only [Equiv.Perm.mul_apply, Equiv.swap_apply_def]; /-> ⊢ σ (if k = i then l else if k = l then i else k) = τ k -/ grind

lemma CC.l2 {f : Space → ℝ} (h : CC f) : MemLp f 2 := h.c.memLp_of_hasCompactSupport h.s

structure Orb (up : ℕ) (φ : Fin N → Space → ℝ) : Prop where
  sm : ∀ a, Sm (φ a)
  on : ∀ a b : Fin N, (a.val < up ↔ b.val < up) → ∫ y, φ a y * φ b y = if a = b then 1 else 0

variable {φ : Fin N → Space → ℝ}

def slater (up : ℕ) (φ : Fin N → Space → ℝ) : Conf N → ℝ := sl up fun a _ => φ a

lemma Orb.perm (h : Orb up φ) {σ τ} (hσ : σ ∈ perms N up) (hτ : τ ∈ perms N up) (k) :
    ∫ y, φ (σ k) y * φ (τ k) y = if σ k = τ k then 1 else 0 :=
  h.on _ _ ((mem_perms.1 hσ k).trans (mem_perms.1 hτ k).symm)

lemma Orb.norm (h : Orb up φ) : ∫ x, slater up φ x ^ 2 = (perms N up).card := by
  rw [slater, (sl_sq fun a _ => (h.sm a).cc.l2).2, Finset.card_eq_sum_ones, Nat.cast_sum]
  --> ⊢ ∑ σ ∈ perms N up, ∑ τ ∈ perms N up, sg σ * sg τ * ∏ k, ∫ (y : Space), φ (σ k) y * φ (τ k) y = ∑ x ∈ perms N up, ↑1
  refine Finset.sum_congr rfl fun σ hσ => ?_
  --> σ : Equiv.Perm (Fin N);  hσ : σ ∈ perms N up
  --> ⊢ ∑ τ ∈ perms N up, sg σ * sg τ * ∏ k, ∫ (y : Space), φ (σ k) y * φ (τ k) y = ↑1
  rw [Finset.sum_eq_single_of_mem σ hσ]
  --> ⊢ sg σ * sg σ * ∏ k, ∫ (y : Space), φ (σ k) y * φ (σ k) y = ↑1
  · simp [h.perm hσ hσ, sg_sq]
  --> ⊢ ∀ b ∈ perms N up, b ≠ σ → sg σ * sg b * ∏ k, ∫ (y : Space), φ (σ k) y * φ (b k) y = 0
  · intro τ hτ hne
    --> τ : Equiv.Perm (Fin N);  hτ : τ ∈ perms N up;  hne : τ ≠ σ
    --> ⊢ sg σ * sg τ * ∏ k, ∫ (y : Space), φ (σ k) y * φ (τ k) y = 0
    obtain ⟨k, hk⟩ := DFunLike.ne_iff.1 hne.symm
    --> k : Fin N;  hk : σ k ≠ τ k
    rw [Finset.prod_eq_zero (Finset.mem_univ k) (by simp [h.perm hσ hτ, hk]), mul_zero]

lemma Orb.one (h : Orb up φ) {g : Fin N → Space → ℝ} (hg : ∀ a, MemLp (g a) 2) :
    Integrable (fun x => ∑ i, sl up (fun a k => if k = i then g a else φ a) x ^ 2) ∧
    ∫ x, ∑ i, sl up (fun a k => if k = i then g a else φ a) x ^ 2 = (perms N up).card * ∑ a, ∫ y, g a y ^ 2 := by
  have H := fun i : Fin N => sl_sq (up := up) (f := fun a k => if k = i then g a else φ a) fun a k => by
    --> i a k : Fin N  ⊢ MemLp (if k = i then g a else φ a) 2 volume
    split_ifs; /-> h✝ : k = i  ⊢ MemLp (g a) 2 volume -/ exacts [hg a, (h.sm a).cc.l2]
  --> H : ∀ (i : Fin N), Integrable (fun x => sl up (fun a k => if k = i then g a else φ a) x ^ 2) volume ∧ ∫ (x : Conf N), sl up (fun a k => if k = i then g a else φ a) x ^ 2 = ∑ σ ∈ perms N up, ∑ τ ∈ perms N up, sg σ * sg τ * ∏ k, ∫ (y : Space), (if k = i then g (σ k) else φ (σ k)) y * (if k = i then g (τ k) else φ (τ k)) y
  refine ⟨integrable_finset_sum _ fun i _ => (H i).1, ?_⟩
  --> ⊢ ∫ (x : Conf N), ∑ i, sl up (fun a k => if k = i then g a else φ a) x ^ 2 = ↑(perms N up).card * ∑ a, ∫ (y : Space), g a y ^ 2
  rw [integral_finset_sum _ fun i _ => (H i).1]
  --> ⊢ ∑ i, ∫ (a : Conf N), sl up … a ^ 2 = …
  simp only [(H _).2]
  --> ⊢ ∑ x, ∑ σ ∈ perms N up, ∑ τ ∈ perms N up, sg σ * sg τ * ∏ k, ∫ (y : Space), (if k = x then g (σ k) else φ (σ k)) y * (if k = x then g (τ k) else φ (τ k)) y = …
  rw [Finset.sum_comm, ← nsmul_eq_mul, ← Finset.sum_const]
  --> ⊢ ∑ y ∈ perms N up, ∑ x, ∑ τ ∈ perms N up, sg y * sg τ * ∏ k, ∫ (y_1 : Space), (if k = x then g (y k) else φ (y k)) y_1 * … y_1 = ∑ _x ∈ perms N up, ∑ a, ∫ (y : Space), g a y ^ 2
  refine Finset.sum_congr rfl fun σ hσ => ?_
  --> σ : Equiv.Perm (Fin N);  hσ : σ ∈ perms N up
  --> ⊢ ∑ x, ∑ τ ∈ perms N up, sg σ * sg τ * ∏ k, ∫ (y : Space), (if k = x then g (σ k) else φ (σ k)) y * … y = ∑ a, ∫ (y : Space), g a y ^ 2
  rw [← Equiv.sum_comp σ fun a => ∫ y, g a y ^ 2]
  --> ⊢ … = ∑ i, ∫ (y : Space), g (σ i) y ^ 2
  refine Finset.sum_congr rfl fun i _ => ?_
  --> i : Fin N;  x✝ : i ∈ Finset.univ
  --> ⊢ ∑ τ ∈ perms N up, sg σ * sg τ * ∏ k, ∫ (y : Space), (if k = i then g (σ k) else φ (σ k)) y * (if k = i then g (τ k) else φ (τ k)) y = ∫ (y : Space), g (σ i) y ^ 2
  rw [Finset.sum_eq_single_of_mem σ hσ]
  --> ⊢ sg σ * sg σ * ∏ k, ∫ (y : Space), … * (if k = i then g (σ k) else φ (σ k)) y = ∫ (y : Space), g (σ i) y ^ 2
  · rw [Fintype.prod_eq_single i fun k hk => by simp [hk, h.perm hσ hσ]]
    --> ⊢ sg σ * sg σ * ∫ (y : Space), (if i = i then g (σ i) else φ (σ i)) y * (if i = i then g (σ i) else φ (σ i)) y = ∫ (y : Space), g (σ i) y ^ 2
    simp [sg_sq, pow_two]
  --> ⊢ ∀ b ∈ perms N up, b ≠ σ → sg σ * sg b * ∏ k, ∫ (y : Space), … * (if k = i then g (b k) else φ (b k)) y = 0
  · intro τ hτ hne
    --> τ : Equiv.Perm (Fin N);  hτ : τ ∈ perms N up;  hne : τ ≠ σ
    --> ⊢ sg σ * sg τ * ∏ k, ∫ (y : Space), … * (if k = i then g (τ k) else φ (τ k)) y = 0
    obtain ⟨k, ki, hk⟩ : ∃ k, k ≠ i ∧ σ k ≠ τ k := by by_contra! c; /-> c : ∀ (k : Fin N), k ≠ i → σ k = τ k  ⊢ False -/ exact hne (perm_one c)
    rw [Finset.prod_eq_zero (Finset.mem_univ k) (by simp [h.perm hσ hτ, hk, ki]), mul_zero]

lemma sl_mul (f : Fin N → Fin N → Space → ℝ) (χ : Space → ℝ) (i x) :
    sl up (fun a k => if k = i then fun y => χ y * f a k y else f a k) x = χ (x i) * sl up f x := by
  simp only [sl, Finset.mul_sum]
  --> ⊢ ∑ x_1 ∈ perms N up, sg x_1 * ∏ x_2, (if x_2 = i then fun y => χ y * f (x_1 x_2) x_2 y else f (x_1 x_2) x_2) (x x_2) = ∑ i_1 ∈ perms N up, χ (x i) * (sg i_1 * ∏ k, f (i_1 k) k (x k))
  refine Finset.sum_congr rfl fun σ _ => ?_
  --> σ : Equiv.Perm (Fin N);  x✝ : σ ∈ perms N up
  --> ⊢ sg σ * ∏ x_1, (if x_1 = i then fun y => χ y * f (σ x_1) x_1 y else f (σ x_1) x_1) (x x_1) = χ (x i) * (sg σ * ∏ k, f (σ k) k (x k))
  rw [← Finset.mul_prod_erase _ _ (Finset.mem_univ i), ← Finset.mul_prod_erase _ _ (Finset.mem_univ i),
    Finset.prod_congr rfl fun k hk => by rw [if_neg (Finset.ne_of_mem_erase hk)]]
  --> ⊢ sg σ * ((if i = i then fun y => χ y * f (σ i) i y else f (σ i) i) (x i) * ∏ k ∈ Finset.univ.erase i, f (σ k) k (x k)) = χ (x i) * (sg σ * (f (σ i) i (x i) * ∏ x_1 ∈ Finset.univ.erase i, f (σ x_1) x_1 (x x_1)))
  simp; /-> ⊢ sg σ * (χ (x i) * f (σ i) i (x i) * …) = χ (x i) * (sg σ * (f (σ i) i (x i) * ∏ k ∈ Finset.univ.erase i, f (σ k) k (x k))) -/ ring

lemma Orb.weight (h : Orb up φ) {g : Space → ℝ} (hm : Measurable g) (g0 : ∀ y, 0 ≤ g y)
    (hi : ∀ a, Integrable fun y => φ a y ^ 2 * g y) :
    Integrable (fun x => (∑ i, g (x i)) * slater up φ x ^ 2) ∧
    ∫ x, (∑ i, g (x i)) * slater up φ x ^ 2 = (perms N up).card * ∫ y, (∑ a, φ a y ^ 2) * g y := by
  have e : ∀ a y, (√(g y) * φ a y) ^ 2 = φ a y ^ 2 * g y := fun a y => by rw [mul_pow, sq_sqrt (g0 y), mul_comm]
  have := h.one (g := fun a y => √(g y) * φ a y) fun a => by
    --> a : Fin N  ⊢ MemLp (fun y => √(g y) * φ a y) 2 volume
    have := (h.sm a).cc.c
    --> this : Continuous (φ a)
    rw [memLp_two_iff_integrable_sq (Measurable.aestronglyMeasurable (by fun_prop))]; /-> ⊢ Integrable (fun x => (√(g x) * φ a x) ^ 2) volume -/ simpa only [e] using hi a
  --> this : Integrable (fun x => ∑ i, sl up (fun a k => if k = i then fun y => √(g y) * φ a y else φ a) x ^ 2) volume ∧ ∫ (x : Conf N), ∑ i, sl up (fun a k => if k = i then fun y => √(g y) * φ a y else φ a) x ^ 2 = ↑(perms N up).card * ∑ a, ∫ (y : Space), (√(g y) * φ a y) ^ 2
  simp only [e, sl_mul (fun a _ => φ a) fun y => √(g y)] at this
  --> this : Integrable (fun x => ∑ x_1, (√(g (x x_1)) * sl up (fun a x => φ a) x) ^ 2) volume ∧ ∫ (x : Conf N), ∑ x_1, (√(g (x x_1)) * sl up (fun a x => φ a) x) ^ 2 = ↑(perms N up).card * ∑ x, ∫ (y : Space), φ x y ^ 2 * g y
  simpa only [mul_pow, sq_sqrt (g0 _), Finset.sum_mul, integral_finset_sum _ fun a _ => hi a, slater] using this

lemma Orb.smooth (h : Orb up φ) : Sm (slater up φ) := by
  have hd := fun a => (h.sm a).d
  --> hd : ∀ (a : Fin N), ContDiff ℝ (↑⊤) (φ a)
  have hc := fun a => (h.sm a).cc.c
  --> hc : ∀ (a : Fin N), Continuous (φ a)
  refine ⟨by unfold slater sl; fun_prop, (CC.sum _ fun σ => CC.cmul ⟨by fun_prop, ?_⟩ _).s⟩
  --> σ : Equiv.Perm (Fin N)  ⊢ HasCompactSupport fun x => ∏ k, (fun a x => φ a) (σ k) k (x k)
  refine .intro (isCompact_univ_pi fun k => (h.sm (σ k)).s) fun x hx => ?_
  --> x : Conf N;  hx : x ∉ univ.pi fun k => tsupport (φ (σ k))  ⊢ ∏ k, (fun a x => φ a) (σ k) k (x k) = 0
  obtain ⟨k, hk⟩ := not_forall.1 (mt mem_univ_pi.2 hx)
  --> k : Fin N;  hk : x k ∉ tsupport (φ (σ k))
  exact Finset.prod_eq_zero (Finset.mem_univ k) (image_eq_zero_of_notMem_tsupport hk)

lemma slater_anti : Anti N up (slater up φ) := by
  intro i j hij hs x
  --> i j : Fin N;  hij : i ≠ j;  hs : ↑i < up ↔ ↑j < up;  x : Fin N → Space
  --> ⊢ slater up φ (x ∘ ⇑(Equiv.swap i j)) = -slater up φ x
  simp only [slater, sl, ← Finset.sum_neg_distrib]
  --> ⊢ ∑ x_1 ∈ perms N up, sg x_1 * ∏ x_2, φ (x_1 x_2) ((x ∘ ⇑(Equiv.swap i j)) x_2) = ∑ x_1 ∈ perms N up, -(sg x_1 * ∏ x_2, φ (x_1 x_2) (x x_2))
  have a : ∀ k, ((Equiv.swap i j k).val < up ↔ k.val < up) := by grind
  refine Finset.sum_equiv (Equiv.mulRight (Equiv.swap i j)) (fun σ => ?_) fun σ _ => ?_
  --> σ : Equiv.Perm (Fin N)  ⊢ σ ∈ perms N up ↔ (Equiv.mulRight (Equiv.swap i j)) σ ∈ perms N up
  · simp only [mem_perms, Equiv.coe_mulRight, Equiv.Perm.mul_apply]
    --> ⊢ (∀ (k : Fin N), ↑(σ k) < up ↔ ↑k < up) ↔ ∀ (k : Fin N), ↑(σ ((Equiv.swap i j) k)) < up ↔ ↑k < up
    exact ⟨fun H k => (H _).trans (a k), fun H k => by simpa [a] using H (Equiv.swap i j k)⟩
  --> σ : Equiv.Perm (Fin N);  x✝ : σ ∈ perms N up
  --> ⊢ sg σ * ∏ x_1, φ (σ x_1) ((x ∘ ⇑(Equiv.swap i j)) x_1) = -(sg ((Equiv.mulRight (Equiv.swap i j)) σ) * ∏ x_1, φ (((Equiv.mulRight (Equiv.swap i j)) σ) x_1) (x x_1))
  · rw [Equiv.coe_mulRight, sg_swap σ hij, ← Equiv.prod_comp (Equiv.swap i j)]; /-> ⊢ sg σ * ∏ i_1, φ (σ ((Equiv.swap i j) i_1)) ((x ∘ ⇑(Equiv.swap i j)) ((Equiv.swap i j) i_1)) = -(-sg σ * ∏ x_1, φ (((fun x => x * Equiv.swap i j) σ) x_1) (x x_1)) -/ simp

lemma Orb.deriv (h : Orb up φ) (x i v) : fderiv ℝ (slater up φ) x (Pi.single i v) =
    sl up (fun a k => if k = i then fun y => fderiv ℝ (φ a) y v else φ a) x := by
  have : HasFDerivAt (slater up φ) _ x := HasFDerivAt.fun_sum (u := perms N up) fun σ _ =>
    (HasFDerivAt.finset_prod (u := Finset.univ) fun k _ =>
      ((h.sm (σ k)).diff (x k)).hasFDerivAt.comp x (hasFDerivAt_apply (𝕜 := ℝ) k x)).const_mul (sg σ)
  --> this : HasFDerivAt (slater up φ) (∑ i ∈ perms N up, sg i • ∑ i_1, (∏ j ∈ Finset.univ.erase i_1, (fun a x => φ a) (i j) j (x j)) • fderiv ℝ (φ (i i_1)) (x i_1) ∘SL ContinuousLinearMap.proj i_1) x
  rw [this.fderiv]
  --> ⊢ (∑ i ∈ perms N up, sg i • ∑ i_1, (∏ j ∈ Finset.univ.erase i_1, (fun a x => φ a) (i j) j (x j)) • fderiv ℝ (φ (i i_1)) (x i_1) ∘SL ContinuousLinearMap.proj i_1) (Pi.single i v) = …
  simp only [ContinuousLinearMap.sum_apply, ContinuousLinearMap.smul_apply, smul_eq_mul, sl]
  --> ⊢ ∑ x_1 ∈ perms N up, sg x_1 * ∑ x_2, (∏ x_3 ∈ Finset.univ.erase x_2, φ (x_1 x_3) (x x_3)) * (fderiv ℝ (φ (x_1 x_2)) (x x_2) ∘SL ContinuousLinearMap.proj x_2) (Pi.single i v) = ∑ x_1 ∈ perms N up, sg x_1 * ∏ x_2, (if x_2 = i then fun y => (fderiv ℝ (φ (x_1 x_2)) y) v else φ (x_1 x_2)) (x x_2)
  refine Finset.sum_congr rfl fun σ _ => ?_
  --> σ : Equiv.Perm (Fin N);  x✝ : σ ∈ perms N up
  --> ⊢ sg σ * ∑ x_1, (∏ x_2 ∈ Finset.univ.erase x_1, φ (σ x_2) (x x_2)) * (fderiv ℝ (φ (σ x_1)) (x x_1) ∘SL ContinuousLinearMap.proj x_1) (Pi.single i v) = sg σ * ∏ x_1, (if x_1 = i then fun y => (fderiv ℝ (φ (σ x_1)) y) v else φ (σ x_1)) (x x_1)
  rw [Fintype.sum_eq_single i fun k hk => by simp [hk], ← Finset.prod_erase_mul _ _ (Finset.mem_univ i)]
  --> ⊢ sg σ * ((∏ x_1 ∈ Finset.univ.erase i, φ (σ x_1) (x x_1)) * (fderiv ℝ (φ (σ i)) (x i) ∘SL ContinuousLinearMap.proj i) (Pi.single i v)) = sg σ * ((∏ x_1 ∈ Finset.univ.erase i, …) * (if i = i then fun y => (fderiv ℝ (φ (σ i)) y) v else φ (σ i)) (x i))
  congr 2
  --> ⊢ ∏ x_1 ∈ Finset.univ.erase i, φ (σ x_1) (x x_1) = ∏ x_1 ∈ Finset.univ.erase i, …
  · exact Finset.prod_congr rfl fun k hk => by simp [Finset.ne_of_mem_erase hk]
  --> ⊢ (fderiv ℝ (φ (σ i)) (x i) ∘SL ContinuousLinearMap.proj i) (Pi.single i v) = (if i = i then fun y => (fderiv ℝ (φ (σ i)) y) v else φ (σ i)) (x i)
  · simp

lemma Orb.kinetic (h : Orb up φ) : Integrable (kinetic (slater up φ)) ∧
    ∫ x, kinetic (slater up φ) x = (perms N up).card * (∑ a, ∫ y, gsq (φ a) y) / 2 := by
  have H := fun k => h.one fun a => ((h.sm a).der (ee k)).l2
  --> H : ∀ (k : Fin 3), Integrable (fun x => ∑ i, sl up (fun a k_1 => if k_1 = i then fun x => (fderiv ℝ (φ a) x) (ee k) else φ a) x ^ 2) volume ∧ ∫ (x : Conf N), ∑ i, sl up (fun a k_1 => if k_1 = i then fun x => (fderiv ℝ (φ a) x) (ee k) else φ a) x ^ 2 = ↑(perms N up).card * ∑ a, ∫ (y : Space), (fderiv ℝ (φ a) y) (ee k) ^ 2
  simp only [← h.deriv] at H
  --> H : ∀ (k : Fin 3), Integrable (fun x => ∑ x_1, (fderiv ℝ (slater up φ) x) (Pi.single x_1 (ee k)) ^ 2) volume ∧ ∫ (x : Conf N), ∑ x_1, (fderiv ℝ (slater up φ) x) (Pi.single x_1 (ee k)) ^ 2 = …
  have e : _root_.kinetic (slater up φ) = fun x => (∑ k, ∑ i, fderiv ℝ (slater up φ) x (Pi.single i (ee k)) ^ 2) / 2 := by
    funext x; rw [Finset.sum_comm]; /-> x : Fin N → Space  ⊢ _root_.kinetic (slater up φ) x = (∑ y, ∑ x_1, (fderiv ℝ (slater up φ) x) (Pi.single y (ee x_1)) ^ 2) / 2 -/ simp only [_root_.kinetic, ee, Finset.sum_div]
  rw [e]
  --> ⊢ Integrable (fun x => (∑ k, ∑ i, (fderiv ℝ (slater up φ) x) (Pi.single i (ee k)) ^ 2) / 2) volume ∧ ∫ (x : Fin N → Space), (fun x => (∑ k, ∑ i, (fderiv ℝ (slater up φ) x) (Pi.single i (ee k)) ^ 2) / 2) x = …
  refine ⟨(integrable_finset_sum _ fun k _ => (H k).1).div_const 2, ?_⟩
  --> ⊢ ∫ (x : Fin N → Space), (fun x => (∑ k, ∑ i, (fderiv ℝ (slater up φ) x) (Pi.single i (ee k)) ^ 2) / 2) x = (↑(perms N up).card * ∑ a, ∫ (y : Space), gsq (φ a) y) / 2
  rw [integral_div, integral_finset_sum _ fun k _ => (H k).1]
  --> ⊢ (∑ i, ∫ (a : Conf N), ∑ x, (fderiv ℝ (slater up φ) a) (Pi.single x (ee i)) ^ 2) / 2 = …
  simp only [(H _).2, ← Finset.mul_sum, gsq, integral_finset_sum _ fun k _ => ((h.sm _).der (ee k)).sq.int (μ := volume)]
  --> ⊢ (↑(perms N up).card * ∑ i, ∑ a, ∫ (y : Space), (fderiv ℝ (φ a) y) (ee i) ^ 2) / 2 = (↑(perms N up).card * ∑ a, ∑ i, ∫ (a_1 : Space), (fderiv ℝ (φ a) a_1) (ee i) ^ 2) / 2
  rw [Finset.sum_comm]

lemma Orb.two (h : Orb up φ) {g : Space → ℝ} (hg : Continuous g) (g0 : ∀ y, 0 ≤ g y) {i j : Fin N} (hij : i ≠ j) :
    ∫ x, g (x i) * g (x j) * slater up φ x ^ 2 ≤
      ∑ σ ∈ perms N up, (∫ y, φ (σ i) y ^ 2 * g y) * ∫ y, φ (σ j) y ^ 2 * g y := by
  let f := fun (a k : Fin N) => if k = i ∨ k = j then fun y => √(g y) * φ a y else φ a
  have e : ∀ x, g (x i) * g (x j) * slater up φ x ^ 2 = sl up f x ^ 2 := by
    intro x
    --> x : Conf N
    have : sl up f x = √(g (x i)) * (√(g (x j)) * slater up φ x) := by
      rw [slater, ← sl_mul _ (fun y => √(g y)) j, ← sl_mul _ (fun y => √(g y)) i]
      --> ⊢ sl up f x = sl up (fun a k => if k = i then fun y => √(g y) * (if k = j then fun y => √(g y) * φ a y else φ a) y else if k = j then fun y => √(g y) * φ a y else φ a) x
      congr 1; funext a k
      --> a k : Fin N
      --> ⊢ f a k = if k = i then fun y => √(g y) * (if k = j then fun y => √(g y) * φ a y else φ a) y else if k = j then fun y => √(g y) * φ a y else φ a
      by_cases k = i <;> simp [f, *]
    rw [this, mul_pow, mul_pow, sq_sqrt (g0 _), sq_sqrt (g0 _), mul_assoc]
  simp only [e]
  --> ⊢ ∫ (x : Conf N), sl up f x ^ 2 ≤ …
  rw [(sl_sq (f := f) fun a k => by
    --> a k : Fin N  ⊢ MemLp (f a k) 2 volume
    simp only [f]; split_ifs; exacts [((h.sm a).cc.lmul (by fun_prop)).l2, (h.sm a).cc.l2]).2]
  --> ⊢ ∑ σ ∈ perms N up, ∑ τ ∈ perms N up, sg σ * sg τ * ∏ k, ∫ (y : Space), f (σ k) k y * f (τ k) k y ≤ …
  refine Finset.sum_le_sum fun σ hσ => ?_
  --> σ : Equiv.Perm (Fin N);  hσ : σ ∈ perms N up
  --> ⊢ ∑ τ ∈ perms N up, sg σ * sg τ * ∏ k, ∫ (y : Space), f (σ k) k y * f (τ k) k y ≤ (∫ (y : Space), φ (σ i) y ^ 2 * g y) * ∫ (y : Space), φ (σ j) y ^ 2 * g y
  have p : ∀ τ ∈ perms N up, (∀ k, k ≠ i → k ≠ j → σ k = τ k) → ∏ k, ∫ y, f (σ k) k y * f (τ k) k y =
      (∫ y, φ (σ i) y * φ (τ i) y * g y) * ∫ y, φ (σ j) y * φ (τ j) y * g y := by
    intro τ hτ H
    --> τ : Equiv.Perm (Fin N);  hτ : τ ∈ perms N up;  H : ∀ (k : Fin N), k ≠ i → k ≠ j → σ k = τ k
    rw [Fintype.prod_eq_mul i j hij fun k hk => by
      --> k : Fin N;  hk : k ≠ i ∧ k ≠ j  ⊢ ∫ (y : Space), f (σ k) k y * f (τ k) k y = 1
      simp only [f, hk.1, hk.2, or_self, if_false, h.perm hσ hτ, if_pos (H k hk.1 hk.2)]]
    --> ⊢ (∫ (y : Space), f (σ i) i y * f (τ i) i y) * ∫ (y : Space), f (σ j) j y * f (τ j) j y = …
    have : ∀ y (a b : ℝ), √(g y) * a * (√(g y) * b) = a * b * g y := fun y a b => by
      --> y : Space;  a b : ℝ  ⊢ √(g y) * a * (√(g y) * b) = a * b * g y
      linear_combination a * b * sq_sqrt (g0 y)
    simp only [f, true_or, or_true, if_true, this]
  rw [← Finset.add_sum_erase _ _ hσ, p σ hσ (by simp), sg_sq, one_mul]
  --> ⊢ ((∫ (y : Space), φ (σ i) y * φ (σ i) y * g y) * ∫ (y : Space), φ (σ j) y * φ (σ j) y * g y) + ∑ x ∈ (perms N up).erase σ, sg σ * sg x * ∏ k, ∫ (y : Space), f (σ k) k y * f (x k) k y ≤ …
  simp only [pow_two, add_le_iff_nonpos_right]
  --> ⊢ ∑ x ∈ (perms N up).erase σ, sg σ * sg x * ∏ k, ∫ (y : Space), f (σ k) k y * f (x k) k y ≤ 0
  refine Finset.sum_nonpos fun τ hτ => ?_
  --> τ : Equiv.Perm (Fin N);  hτ : τ ∈ (perms N up).erase σ
  --> ⊢ sg σ * sg τ * ∏ k, ∫ (y : Space), f (σ k) k y * f (τ k) k y ≤ 0
  obtain ⟨hne, hτ⟩ := Finset.mem_erase.1 hτ
  --> hne : τ ≠ σ;  hτ : τ ∈ perms N up
  by_cases! H : ∀ k, k ≠ i → k ≠ j → σ k = τ k
  --> H : ∀ (k : Fin N), k ≠ i → k ≠ j → σ k = τ k
  · rw [p τ hτ H, (perm_two H).resolve_left hne, sg_swap σ hij]
    --> ⊢ sg σ * -sg σ * ((∫ (y : Space), φ (σ i) y * φ ((σ * Equiv.swap i j) i) y * g y) * ∫ (y : Space), φ (σ j) y * φ ((σ * Equiv.swap i j) j) y * g y) ≤ 0
    simp [sg_sq, mul_comm (φ (σ j) _) (φ (σ i) _), mul_self_nonneg]
  --> H : ∃ k, k ≠ i ∧ k ≠ j ∧ σ k ≠ τ k
  · obtain ⟨k, ki, kj, hk⟩ := H
    --> k : Fin N;  ki : k ≠ i;  kj : k ≠ j;  hk : σ k ≠ τ k
    rw [Finset.prod_eq_zero (Finset.mem_univ k) (by simp [f, h.perm hσ hτ, hk, ki, kj]), mul_zero]

end TF
end

/-! ## A Fermi gas in a box with smooth walls -/
noncomputable section
namespace TF
open MeasureTheory Real Filter Topology Set

abbrev Lat := Fin 3 → ℤ
def vec (k : Lat) : Space := WithLp.toLp 2 fun a => (k a : ℝ)
lemma vec_neg (k) : vec (-k) = -vec k := by ext; /-> i✝ : Fin 3  ⊢ (vec (-k)).ofLp i✝ = (-vec k).ofLp i✝ -/ simp [vec]
lemma vec_add (k l) : vec (k + l) = vec k + vec l := by ext; /-> i✝ : Fin 3  ⊢ (vec (k + l)).ofLp i✝ = (vec k + vec l).ofLp i✝ -/ simp [vec]
lemma vec_sub (k l) : vec (k - l) = vec k - vec l := by ext; /-> i✝ : Fin 3  ⊢ (vec (k - l)).ofLp i✝ = (vec k - vec l).ofLp i✝ -/ simp [vec]

lemma lattice {R : ℝ} (hR : 2 ≤ R) : ∃ K : Finset Lat, (∀ k, k ∈ K ↔ -k ∈ K) ∧
    4 * π / 3 * (R - 2) ^ 3 ≤ K.card ∧ ∀ p : ℕ, ∑ k ∈ K, ‖vec k‖ ^ p ≤ 4 * π * ((R + 4) ^ (p + 3) / (p + 3)) := by
  let fl : Space → Lat := fun x a => ⌊x a⌋
  have mf : Measurable fl := by fun_prop
  have d : ∀ x, |‖x‖ - ‖vec (fl x)‖| ≤ 2 := by
    intro x
    --> x : Space
    refine (abs_norm_sub_norm_le _ _).trans (le_of_pow_le_pow_left₀ two_ne_zero two_pos.le ?_)
    --> ⊢ ‖x - vec (fl x)‖ ^ 2 ≤ 2 ^ 2
    have : ∀ a, Int.fract (x a) ^ 2 ≤ 1 := fun a => pow_le_one₀ (Int.fract_nonneg _) (Int.fract_lt_one _).le
    simp [EuclideanSpace.norm_sq_eq, Fin.sum_univ_three, vec, fl]
    --> ⊢ Int.fract (x.ofLp 0) ^ 2 + Int.fract (x.ofLp 1) ^ 2 + Int.fract (x.ofLp 2) ^ 2 ≤ 2 ^ 2
    linarith [this 0, this 1, this 2]
  have v : volume.map fl = Measure.count := by
    refine Measure.ext_of_singleton fun k => ?_
    --> k : Lat  ⊢ (Measure.map fl volume) {k} = Measure.count {k}
    have : fl ⁻¹' {k} = WithLp.ofLp ⁻¹' (univ.pi fun a => Ico (k a : ℝ) (k a + 1)) := by
      ext x; /-> x : Space  ⊢ x ∈ fl ⁻¹' {k} ↔ x ∈ WithLp.ofLp ⁻¹' univ.pi fun a => Ico (↑(k a)) (↑(k a) + 1) -/ simp [fl, funext_iff, Int.floor_eq_iff]
    rw [Measure.map_apply mf (by simp), this, (PiLp.volume_preserving_ofLp _).measure_preimage
      (MeasurableSet.univ_pi fun _ => measurableSet_Ico).nullMeasurableSet, volume_pi_Ico]
    --> ⊢ ∏ i, ENNReal.ofReal (↑(k i) + 1 - ↑(k i)) = Measure.count {k}
    simp
  have s1 : fl ⁻¹' {k | ‖vec k‖ ≤ R} ⊆ Metric.closedBall 0 (R + 2) := fun x hx => by
    --> x : Space;  hx : x ∈ fl ⁻¹' {k | ‖vec k‖ ≤ R}  ⊢ x ∈ Metric.closedBall 0 (R + 2)
    have := abs_le.1 (d x); simp at hx ⊢; /-> hx : ‖vec (fl x)‖ ≤ R;  this : -2 ≤ ‖x‖ - ‖vec (fl x)‖ ∧ ‖x‖ - ‖vec (fl x)‖ ≤ 2  ⊢ ‖x‖ ≤ R + 2 -/ linarith
  have s2 : Metric.ball 0 (R - 2) ⊆ fl ⁻¹' {k | ‖vec k‖ ≤ R} := fun x hx => by
    --> x : Space;  hx : x ∈ Metric.ball 0 (R - 2)  ⊢ x ∈ fl ⁻¹' {k | ‖vec k‖ ≤ R}
    have := abs_le.1 (d x); simp at hx ⊢; /-> this : -2 ≤ ‖x‖ - ‖vec (fl x)‖ ∧ ‖x‖ - ‖vec (fl x)‖ ≤ 2;  hx : ‖x‖ < R - 2  ⊢ ‖vec (fl x)‖ ≤ R -/ linarith
  have fin : {k | ‖vec k‖ ≤ R}.Finite := by
    rw [← Measure.count_apply_lt_top, ← v, Measure.map_apply mf .of_discrete]
    --> ⊢ volume (fl ⁻¹' {k | ‖vec k‖ ≤ R}) < ⊤
    exact (measure_mono s1).trans_lt measure_closedBall_lt_top
  refine ⟨fin.toFinset, by simp [vec_neg], ?_, fun p => ?_⟩
  --> ⊢ 4 * π / 3 * (R - 2) ^ 3 ≤ ↑fin.toFinset.card
  · have := measure_mono (μ := volume) s2
    --> this : volume (Metric.ball 0 (R - 2)) ≤ volume (fl ⁻¹' {k | ‖vec k‖ ≤ R})
    have r0 : 0 ≤ R - 2 := by linarith
    rw [← Measure.map_apply mf .of_discrete, v, Measure.count_apply_finite _ fin, EuclideanSpace.volume_ball_fin_three,
      ← ENNReal.ofReal_pow r0, ← ENNReal.ofReal_mul (by positivity), ENNReal.ofReal_le_natCast] at this
    --> this : (R - 2) ^ 3 * (π * 4 / 3) ≤ ↑fin.toFinset.card
    linarith
  --> p : ℕ  ⊢ ∑ k ∈ fin.toFinset, ‖vec k‖ ^ p ≤ 4 * π * ((R + 4) ^ (p + 3) / (↑p + 3))
  · calc _ = ∫ k in fin.toFinset, ‖vec k‖ ^ p ∂Measure.count := by
          rw [setIntegral_finset _ (by
            --> ⊢ IntegrableOn (fun k => ‖vec k‖ ^ p) (↑fin.toFinset) Measure.count
            rw [← biUnion_of_singleton (fin.toFinset : Set Lat), integrableOn_finite_biUnion (Finset.finite_toSet _)]; /-> ⊢ ∀ i ∈ ↑fin.toFinset, IntegrableOn (fun k => ‖vec k‖ ^ p) {i} Measure.count -/ simp)]
          --> ⊢ ∑ k ∈ fin.toFinset, ‖vec k‖ ^ p = ∑ x ∈ fin.toFinset, Measure.count.real {x} • ‖vec x‖ ^ p
          simp
      _ = ∫ x in fl ⁻¹' {k | ‖vec k‖ ≤ R}, ‖vec (fl x)‖ ^ p := by
          rw [← v, setIntegral_map .of_discrete .of_discrete mf.aemeasurable, Finite.coe_toFinset]
      _ ≤ ∫ x in Metric.closedBall (0 : Space) (R + 2), (‖x‖ + 2) ^ p := by
          have i : IntegrableOn (fun x : Space => (‖x‖ + 2) ^ p) (Metric.closedBall 0 (R + 2)) :=
            ContinuousOn.integrableOn_compact (isCompact_closedBall _ _) (by fun_prop)
          refine le_trans ?_ (setIntegral_mono_set i (.of_forall fun x => by simp only [Pi.zero_apply]; positivity) s1.eventuallyLE)
          --> ⊢ … ≤ ∫ (x : Space) in fl ⁻¹' {k | ‖vec k‖ ≤ R}, (‖x‖ + 2) ^ p
          refine integral_mono_of_nonneg (.of_forall fun x => by simp) (i.mono_set s1) (.of_forall fun x => ?_)
          --> x : Space  ⊢ (fun x => ‖vec (fl x)‖ ^ p) x ≤ (fun x => (‖x‖ + 2) ^ p) x
          have := abs_le.1 (d x)
          --> this : -2 ≤ ‖x‖ - ‖vec (fl x)‖ ∧ ‖x‖ - ‖vec (fl x)‖ ≤ 2
          exact pow_le_pow_left₀ (norm_nonneg _) (by linarith) _
      _ = ∫ x : Space, (Iic (R + 2)).indicator (fun r => (r + 2) ^ p) ‖x‖ := by
          rw [← integral_indicator measurableSet_closedBall]; /-> ⊢ ∫ (x : Space), (Metric.closedBall 0 (R + 2)).indicator (fun x => (‖x‖ + 2) ^ p) x = … -/ simp [indicator]
      _ = 4 * π * ∫ r in 0..R + 2, r ^ 2 * (r + 2) ^ p := by
          rw [integral_radial, intervalIntegral.integral_of_le (by linarith), ← Ioi_inter_Iic, ← setIntegral_indicator measurableSet_Iic]
          --> ⊢ 4 * π * ∫ (r : ℝ) in Ioi 0, r ^ 2 * (Iic (R + 2)).indicator (fun r => (r + 2) ^ p) r = 4 * π * ∫ (x : ℝ) in Ioi 0, (Iic (R + 2)).indicator (fun x => x ^ 2 * (x + 2) ^ p) x ∂volume
          simp [indicator]
      _ ≤ 4 * π * ∫ r in 0..R + 2, (r + 2) ^ (p + 2) := by
          gcongr 1
          --> ⊢ ∫ (r : ℝ) in 0..R + 2, r ^ 2 * (r + 2) ^ p ≤ ∫ (r : ℝ) in 0..R + 2, (r + 2) ^ (p + 2)
          refine intervalIntegral.integral_mono_on (by linarith) (Continuous.intervalIntegrable (by fun_prop) _ _)
            (Continuous.intervalIntegrable (by fun_prop) _ _) fun r hr => ?_
          --> r : ℝ;  hr : r ∈ Icc 0 (R + 2)  ⊢ r ^ 2 * (r + 2) ^ p ≤ (r + 2) ^ (p + 2)
          have := hr.1
          --> this : 0 ≤ r
          rw [pow_add, mul_comm]; gcongr; /-> ⊢ r ≤ r + 2 -/ linarith
      _ ≤ _ := by
          rw [intervalIntegral.integral_comp_add_right (fun r => r ^ (p + 2)), integral_pow]
          --> ⊢ 4 * π * (((R + 2 + 2) ^ (p + 2 + 1) - (0 + 2) ^ (p + 2 + 1)) / (↑(p + 2) + 1)) ≤ …
          gcongr 2
          --> ⊢ (R + 2 + 2) ^ (p + 2 + 1) - (0 + 2) ^ (p + 2 + 1) ≤ (R + 4) ^ (p + 3)
          · rw [show R + 2 + 2 = R + 4 by ring]; /-> ⊢ (R + 4) ^ (p + 2 + 1) - (0 + 2) ^ (p + 2 + 1) ≤ (R + 4) ^ (p + 3) -/ exact sub_le_self _ (by positivity)
          --> ⊢ ↑p + 3 ≤ ↑(p + 2) + 1
          · push_cast; /-> ⊢ ↑p + 3 ≤ ↑p + 2 + 1 -/ linarith

lemma window1 (c : ℝ) {l η : ℝ} (h0 : 0 < η) (hl : η ≤ l) : ∃ χ : ℝ → ℝ, ContDiff ℝ (⊤ : ℕ∞) χ ∧
    (∀ x, χ x ^ 2 ≤ 1) ∧ (∀ x, χ x ≠ 0 → x ∈ Ioc c (c + l + η)) ∧
    ∀ k : ℤ, ∫ x, (χ x ^ 2 : ℝ) * Complex.exp (2 * π * Complex.I * k / l * x) = if k = 0 then (l : ℂ) else 0 := by
  have l0 : 0 < l := by linarith
  have l1 : (l : ℂ) ≠ 0 := by simp [l0.ne']
  let A := fun x => π / 2 * smoothTransition ((x - c) / η)
  have A0 : ∀ x, x ≤ c → A x = 0 := fun x hx => by
    --> x : ℝ;  hx : x ≤ c  ⊢ A x = 0
    simp only [A]; /-> ⊢ π / 2 * ((x - c) / η).smoothTransition = 0 -/ rw [smoothTransition.zero_of_nonpos (div_nonpos_of_nonpos_of_nonneg (by linarith) h0.le), mul_zero]
  have A1 : ∀ x, c + η ≤ x → A x = π / 2 := fun x hx => by
    --> x : ℝ;  hx : c + η ≤ x  ⊢ A x = π / 2
    simp only [A]; /-> ⊢ π / 2 * ((x - c) / η).smoothTransition = π / 2 -/ rw [smoothTransition.one_of_one_le ((one_le_div h0).2 (by linarith)), mul_one]
  have dA : ContDiff ℝ (⊤ : ℕ∞) A := contDiff_const.mul (smoothTransition.contDiff.comp (by fun_prop))
  have cA := dA.continuous
  --> cA : Continuous A
  clear_value A
  let χ := fun x => sin (A x) * cos (A (x - l))
  have hs : ∀ x, χ x ≠ 0 → x ∈ Ioc c (c + l + η) := by
    intro x hx
    --> x : ℝ;  hx : χ x ≠ 0
    constructor <;> by_contra! h
    --> h : x ≤ c  ⊢ False
    · simp [χ, A0 x h] at hx
    --> h : c + l + η < x  ⊢ False
    · simp [χ, A1 (x - l) (by linarith)] at hx
  refine ⟨χ, by fun_prop, fun x => ?_, hs, fun k => ?_⟩
  --> x : ℝ  ⊢ χ x ^ 2 ≤ 1
  · rw [mul_pow]; /-> ⊢ sin (A x) ^ 2 * cos (A (x - l)) ^ 2 ≤ 1 -/ exact mul_le_one₀ (sin_sq_le_one _) (sq_nonneg _) (cos_sq_le_one _)
  --> k : ℤ
  let E := fun x : ℝ => Complex.exp (2 * π * Complex.I * k / l * x)
  have per : ∀ x, E (x + l) = E x := fun x =>
    Complex.exp_eq_exp_iff_exists_int.2 ⟨k, by push_cast; /-> x : ℝ  ⊢ 2 * ↑π * Complex.I * ↑k / ↑l * (↑x + ↑l) = 2 * ↑π * Complex.I * ↑k / ↑l * ↑x + ↑k * (2 * ↑π * Complex.I) -/ field_simp⟩
  let F := fun x => (χ x ^ 2 : ℝ) * E x
  have cF : Continuous F := by fun_prop
  calc ∫ x, F x = ∫ x in c..c + l + l, F x := by
        refine (intervalIntegral.integral_eq_integral_of_support_subset fun x hx => ?_).symm
        --> x : ℝ;  hx : x ∈ Function.support F  ⊢ x ∈ Ioc c (c + l + l)
        have := hs x fun h => hx (by simp [F, h])
        --> this : x ∈ Ioc c (c + l + η)
        exact ⟨this.1, by linarith [this.2]⟩
    _ = ∫ x in c..c + l, (F x + F (x + l)) := by
        rw [intervalIntegral.integral_add (cF.intervalIntegrable _ _) (Continuous.intervalIntegrable (by fun_prop) _ _),
          intervalIntegral.integral_comp_add_right F, intervalIntegral.integral_add_adjacent_intervals
          (cF.intervalIntegrable _ _) (cF.intervalIntegrable _ _)]
    _ = ∫ x in c..c + l, E x := by
        refine intervalIntegral.integral_congr fun x hx => ?_
        --> x : ℝ;  hx : x ∈ uIcc c (c + l)  ⊢ F x + F (x + l) = E x
        rw [uIcc_of_le (by linarith)] at hx
        --> hx : x ∈ Icc c (c + l)
        simp [F, per, χ, A0 (x - l) (by linarith [hx.2]), A1 (x + l) (by linarith [hx.1]), ← add_mul]
    _ = _ := by
        split_ifs with h
        --> h : k = 0  ⊢ ∫ (x : ℝ) in c..c + l, E x = ↑l
        · simp [E, h]
        --> h : ¬k = 0  ⊢ ∫ (x : ℝ) in c..c + l, E x = 0
        · rw [integral_exp_mul_complex (by simp [h, l0.ne'])]
          --> ⊢ (Complex.exp (2 * ↑π * Complex.I * ↑k / ↑l * ↑(c + l)) - Complex.exp (2 * ↑π * Complex.I * ↑k / ↑l * ↑c)) / (2 * ↑π * Complex.I * ↑k / ↑l) = 0
          exact div_eq_zero_iff.2 (.inl (sub_eq_zero.2 (per c)))

/-- The closed cube with centre `c` and side `2 r`. -/
def cube (c : Fin 3 → ℝ) (r : ℝ) : Set Space := WithLp.ofLp ⁻¹' Metric.closedBall c r

lemma cube_compact (c r) : IsCompact (cube c r) :=
  (EuclideanSpace.equiv (Fin 3) ℝ).toHomeomorph.isCompact_preimage.2 (isCompact_closedBall c r)

lemma cube_vol (c) {r : ℝ} (hr : 0 ≤ r) : volume.real (cube c r) = (2 * r) ^ 3 := by
  rw [Measure.real, cube, (PiLp.volume_preserving_ofLp _).measure_preimage measurableSet_closedBall.nullMeasurableSet,
    Real.volume_pi_closedBall c hr, ENNReal.toReal_ofReal (by positivity)]; /-> ⊢ (2 * r) ^ Fintype.card (Fin 3) = (2 * r) ^ 3 -/ simp

def phase (l : ℝ) (k : Lat) : Space →L[ℝ] ℝ := (2 * π / l) • innerSL ℝ (vec k)

lemma window3 (c) {l r : ℝ} (h1 : r ≤ l) (h2 : l < 2 * r) : ∃ X : Space → ℝ, Sm X ∧ (∀ x, X x ^ 2 ≤ 1) ∧
    (∀ x, x ∉ cube c r → X x = 0) ∧ ∀ k, (∫ x, X x ^ 2 * cos (phase l k x) = if k = 0 then l ^ 3 else 0) ∧
      ∫ x, X x ^ 2 * sin (phase l k x) = 0 := by
  choose χ hd hb hs hi using fun a : Fin 3 => window1 (c a - r) (l := l) (η := 2 * r - l) (by linarith) (by linarith)
  --> χ : Fin 3 → ℝ → ℝ;  hd : ∀ (a : Fin 3), ContDiff ℝ (↑⊤) (χ a)
  --> hb : ∀ (a : Fin 3) (x : ℝ), χ a x ^ 2 ≤ 1
  --> hs : ∀ (a : Fin 3) (x : ℝ), χ a x ≠ 0 → x ∈ Ioc (c a - r) (c a - r + l + (2 * r - l))
  --> hi : ∀ (a : Fin 3) (k : ℤ), ∫ (x : ℝ), ↑(χ a x ^ 2) * Complex.exp (2 * ↑π * Complex.I * ↑k / ↑l * ↑x) = if k = 0 then ↑l else 0
  let X : Space → ℝ := fun x => ∏ a, χ a (x a)
  have z : ∀ x, x ∉ cube c r → X x = 0 := by
    intro x hx
    --> x : Space;  hx : x ∉ cube c r
    by_contra h
    --> h : ¬X x = 0  ⊢ False
    refine hx ((dist_pi_le_iff (by linarith)).2 fun a => ?_)
    --> a : Fin 3  ⊢ dist (x.ofLp a) (c a) ≤ r
    have := hs a _ (Finset.prod_ne_zero_iff.1 h a (Finset.mem_univ _))
    --> this : x.ofLp a ∈ Ioc (c a - r) (c a - r + l + (2 * r - l))
    rw [Real.dist_eq, abs_le]; /-> ⊢ -r ≤ x.ofLp a - c a ∧ x.ofLp a - c a ≤ r -/ constructor <;> linarith [this.1, this.2]
  have sm : Sm X := ⟨contDiff_prod fun a _ => (hd a).comp (by fun_prop), .intro (cube_compact c r) z⟩
  refine ⟨X, sm, fun x => ?_, z, fun k => ?_⟩
  --> x : Space  ⊢ X x ^ 2 ≤ 1
  · rw [← Finset.prod_pow]; /-> ⊢ ∏ x_1, χ x_1 (x.ofLp x_1) ^ 2 ≤ 1 -/ exact Finset.prod_le_one (fun _ _ => sq_nonneg _) fun a _ => hb a _
  --> k : Lat
  have e : ∫ x, (X x ^ 2 : ℝ) * Complex.exp (phase l k x * Complex.I) = ((if k = 0 then l ^ 3 else 0 : ℝ) : ℂ) := by
    have := integral_fintype_prod_volume_eq_prod fun a (x : ℝ) => (χ a x ^ 2 : ℝ) * Complex.exp (2 * π * Complex.I * k a / l * x)
    --> this : ∫ (x : Fin 3 → ℝ), ∏ i, ↑(χ i (x i) ^ 2) * Complex.exp (2 * ↑π * Complex.I * ↑(k i) / ↑l * ↑(x i)) = ∏ i, ∫ (x : ℝ), ↑(χ i x ^ 2) * Complex.exp (2 * ↑π * Complex.I * ↑(k i) / ↑l * ↑x)
    rw [← (PiLp.volume_preserving_toLp _).integral_comp (MeasurableEquiv.toLp 2 _).measurableEmbedding]
    --> ⊢ ∫ (x : Fin 3 → ℝ), ↑(X (WithLp.toLp 2 x) ^ 2) * Complex.exp (↑((phase l k) (WithLp.toLp 2 x)) * Complex.I) ∂volume = ↑(if k = 0 then l ^ 3 else 0)
    refine Eq.trans ?_ (this.trans ?_)
    --> ⊢ … = ∫ (x : Fin 3 → ℝ), ∏ i, ↑(χ i (x i) ^ 2) * Complex.exp (2 * ↑π * Complex.I * ↑(k i) / ↑l * ↑(x i))
    · congr 1; ext x
      --> x : Fin 3 → ℝ
      --> ⊢ ↑(X (WithLp.toLp 2 x) ^ 2) * Complex.exp (↑((phase l k) (WithLp.toLp 2 x)) * Complex.I) = ∏ i, ↑(χ i (x i) ^ 2) * Complex.exp (2 * ↑π * Complex.I * ↑(k i) / ↑l * ↑(x i))
      rw [Finset.prod_mul_distrib, ← Complex.exp_sum]
      --> ⊢ … = (∏ x_1, ↑(χ x_1 (x x_1) ^ 2)) * Complex.exp (∑ x_1, 2 * ↑π * Complex.I * ↑(k x_1) / ↑l * ↑(x x_1))
      congr 1
      --> ⊢ ↑(X (WithLp.toLp 2 x) ^ 2) = ∏ x_1, ↑(χ x_1 (x x_1) ^ 2)
      · simp [X, Finset.prod_pow]
      --> ⊢ Complex.exp (↑((phase l k) (WithLp.toLp 2 x)) * Complex.I) = Complex.exp (∑ x_1, 2 * ↑π * Complex.I * ↑(k x_1) / ↑l * ↑(x x_1))
      · congr 1; simp [phase, vec, PiLp.inner_apply, Fin.sum_univ_three]; /-> ⊢ 2 * ↑π / ↑l * (↑(x 0) * ↑(k 0) + ↑(x 1) * ↑(k 1) + ↑(x 2) * ↑(k 2)) * Complex.I = 2 * ↑π * Complex.I * ↑(k 0) / ↑l * ↑(x 0) + 2 * ↑π * Complex.I * ↑(k 1) / ↑l * ↑(x 1) + 2 * ↑π * Complex.I * ↑(k 2) / ↑l * ↑(x 2) -/ ring
    --> ⊢ ∏ i, ∫ (x : ℝ), ↑(χ i x ^ 2) * Complex.exp (2 * ↑π * Complex.I * ↑(k i) / ↑l * ↑x) = ↑(if k = 0 then l ^ 3 else 0)
    · simp only [hi, Fintype.prod_ite_zero, funext_iff, Pi.zero_apply]
      --> ⊢ (if ∀ (i : Fin 3), k i = 0 then ∏ i, ↑l else 0) = ↑(if ∀ (x : Fin 3), k x = 0 then l ^ 3 else 0)
      split_ifs <;> simp
  have cX := sm.cc.c
  --> cX : Continuous X
  clear_value X
  have I : Integrable fun x => (X x ^ 2 : ℝ) * Complex.exp (phase l k x * Complex.I) :=
    Continuous.integrable_of_hasCompactSupport (by fun_prop) (sm.cc.sq.s.comp_left Complex.ofReal_zero).mul_right
  have a := integral_re I
  --> a : ∫ (x : Space), RCLike.re (↑(X x ^ 2) * Complex.exp (↑((phase l k) x) * Complex.I)) = RCLike.re (∫ (x : Space), ↑(X x ^ 2) * Complex.exp (↑((phase l k) x) * Complex.I))
  have b := integral_im I
  --> b : ∫ (x : Space), RCLike.im (↑(X x ^ 2) * Complex.exp (↑((phase l k) x) * Complex.I)) = RCLike.im (∫ (x : Space), ↑(X x ^ 2) * Complex.exp (↑((phase l k) x) * Complex.I))
  simp only [e, RCLike.re_to_complex, RCLike.im_to_complex, Complex.re_ofReal_mul, Complex.im_ofReal_mul,
    Complex.exp_ofReal_mul_I_re, Complex.exp_ofReal_mul_I_im] at a b
  --> a : ∫ (x : Space), X x ^ 2 * cos ((phase l k) x) = (↑(if k = 0 then l ^ 3 else 0)).re
  --> b : ∫ (x : Space), X x ^ 2 * sin ((phase l k) x) = (↑(if k = 0 then l ^ 3 else 0)).im
  exact ⟨a, b⟩

/-- Finitely many orthonormal orbitals, each holding two electrons, with density `ρ` and kinetic energy `T`. -/
def Fam (ρ : Space → ℝ) (T : ℝ) : Prop :=
  ∃ (ι : Type) (_ : Fintype ι) (φ : ι → Space → ℝ), (∀ a, Sm (φ a)) ∧ (∀ a, ∫ y, φ a y * φ a y = 1) ∧
    (∀ a b, a ≠ b → ∫ y, φ a y * φ b y = 0) ∧ (∀ y, ρ y = 2 * ∑ a, φ a y ^ 2) ∧ T = ∑ a, ∫ y, gsq (φ a) y

lemma fermi_gas {X : Space → ℝ} {l : ℝ} (l0 : 0 < l) (hX : Sm X)
    (hi : ∀ k, (∫ x, X x ^ 2 * cos (phase l k x) = if k = 0 then l ^ 3 else 0) ∧ ∫ x, X x ^ 2 * sin (phase l k x) = 0)
    {K : Finset Lat} (hK : ∀ k, k ∈ K ↔ -k ∈ K) :
    Fam (fun x => 2 * K.card / l ^ 3 * X x ^ 2) (K.card * ((∫ x, gsq X x) / l ^ 3) + (2 * π / l) ^ 2 * ∑ k ∈ K, ‖vec k‖ ^ 2) := by
  obtain ⟨c, -, hc⟩ := exists_root (x := 1 / l ^ 3) (by positivity) 2 (by simp)
  --> c : ℝ;  hc : c ^ 2 = 1 / l ^ 3
  let φ := fun k x => X x * (c * (cos (phase l k x) + sin (phase l k x)))
  have sm : ∀ k, Sm (φ k) := fun k => hX.mul (by fun_prop)
  have pn : ∀ k x, phase l (-k) x = -phase l k x := by simp [phase, vec_neg]
  have on : ∀ k j, ∫ x, φ k x * φ j x = if k = j then 1 else 0 := by
    intro k j
    --> k j : Lat
    have : ∀ x, φ k x * φ j x = c ^ 2 * (X x ^ 2 * cos (phase l (k - j) x) + X x ^ 2 * sin (phase l (k + j) x)) := by
      intro x
      --> x : Space
      rw [show phase l (k - j) x = phase l k x - phase l j x by simp [phase, vec_sub, mul_sub],
        show phase l (k + j) x = phase l k x + phase l j x by simp [phase, vec_add, mul_add], cos_sub, sin_add]
      --> ⊢ φ k x * φ j x = c ^ 2 * (X x ^ 2 * (cos ((phase l k) x) * cos ((phase l j) x) + sin ((phase l k) x) * sin ((phase l j) x)) + X x ^ 2 * (sin ((phase l k) x) * cos ((phase l j) x) + cos ((phase l k) x) * sin ((phase l j) x)))
      ring
    simp only [this]
    --> ⊢ ∫ (x : Space), c ^ 2 * (X x ^ 2 * cos ((phase l (k - j)) x) + X x ^ 2 * sin ((phase l (k + j)) x)) = if k = j then 1 else 0
    rw [integral_const_mul, integral_add (hX.cc.sq.mul (by fun_prop)).int (hX.cc.sq.mul (by fun_prop)).int, (hi _).1, (hi _).2, hc]
    --> ⊢ 1 / l ^ 3 * ((if k - j = 0 then l ^ 3 else 0) + 0) = if k = j then 1 else 0
    simp [sub_eq_zero, l0.ne']
  have sym : ∀ f : Lat → ℝ, 2 * ∑ k : K, f k = ∑ k ∈ K, (f k + f (-k)) := by
    intro f
    --> f : Lat → ℝ
    rw [Finset.sum_coe_sort, Finset.sum_add_distrib, two_mul]
    --> ⊢ ∑ i ∈ K, f i + ∑ i ∈ K, f i = ∑ x ∈ K, f x + ∑ x ∈ K, f (-x)
    congr 1; /-> ⊢ ∑ i ∈ K, f i = ∑ x ∈ K, f (-x) -/ exact Finset.sum_equiv (Equiv.neg _) hK (by simp)
  refine ⟨K, inferInstance, fun k => φ k, fun k => sm k, fun k => by simp [on], fun a b h => by simp [on, h], fun x => ?_, ?_⟩
  --> x : Space  ⊢ (fun x => 2 * ↑K.card / l ^ 3 * X x ^ 2) x = 2 * ∑ a, (fun k => φ ↑k) a x ^ 2
  · rw [sym fun k => φ k x ^ 2, Finset.sum_congr rfl (g := fun _ => 2 * c ^ 2 * X x ^ 2)]
    --> ⊢ (fun x => 2 * ↑K.card / l ^ 3 * X x ^ 2) x = ∑ x_1 ∈ K, 2 * c ^ 2 * X x ^ 2
    · simp [hc]; /-> ⊢ 2 * ↑K.card / l ^ 3 * X x ^ 2 = ↑K.card * (2 * (l ^ 3)⁻¹ * X x ^ 2) -/ ring
    --> ⊢ ∀ x_1 ∈ K, φ x_1 x ^ 2 + φ (-x_1) x ^ 2 = 2 * c ^ 2 * X x ^ 2
    · intro k _
      --> k : Lat;  a✝ : k ∈ K  ⊢ φ k x ^ 2 + φ (-k) x ^ 2 = 2 * c ^ 2 * X x ^ 2
      simp only [φ, pn, cos_neg, sin_neg]
      --> ⊢ (X x * (c * (cos ((phase l k) x) + sin ((phase l k) x)))) ^ 2 + (X x * (c * (cos ((phase l k) x) + -sin ((phase l k) x)))) ^ 2 = 2 * c ^ 2 * X x ^ 2
      linear_combination 2 * c ^ 2 * X x ^ 2 * sin_sq_add_cos_sq (phase l k x)
  --> ⊢ … + … = ∑ a, ∫ (y : Space), gsq ((fun k => φ ↑k) a) y
  have der : ∀ k x v, fderiv ℝ (φ k) x v = c * (fderiv ℝ X x v * (cos (phase l k x) + sin (phase l k x)) +
      X x * phase l k v * (cos (phase l k x) - sin (phase l k x))) := by
    intro k x v
    --> k : Lat;  x v : Space
    have : HasFDerivAt (φ k) _ x := (hX.diff x).hasFDerivAt.fun_mul
      (((phase l k).hasFDerivAt.cos.fun_add (phase l k).hasFDerivAt.sin).const_mul c)
    --> this : HasFDerivAt (φ k) (X x • c • (-sin ((phase l k) x) • phase l k + cos ((phase l k) x) • phase l k) + (c * (cos ((phase l k) x) + sin ((phase l k) x))) • fderiv ℝ X x) x
    rw [this.fderiv]; simp; /-> ⊢ -(X x * (c * (sin ((phase l k) x) * (phase l k) v))) + X x * (c * (cos ((phase l k) x) * (phase l k) v)) + c * … * (fderiv ℝ X x) v = c * ((fderiv ℝ X x) v * (cos ((phase l k) x) + sin ((phase l k) x)) + …) -/ ring
  have g : ∀ k x, gsq (φ k) x + gsq (φ (-k)) x = 2 * c ^ 2 * (gsq X x + (2 * π / l) ^ 2 * ‖vec k‖ ^ 2 * X x ^ 2) := by
    intro k x
    --> k : Lat;  x : Space
    have : (2 * π / l) ^ 2 * ‖vec k‖ ^ 2 = ∑ a, phase l k (ee a) ^ 2 := by
      simp [EuclideanSpace.norm_sq_eq, phase, ee, EuclideanSpace.inner_single_right, mul_pow, Finset.mul_sum]
    simp only [this, gsq, Finset.sum_mul, ← Finset.sum_add_distrib, Finset.mul_sum, der, pn, cos_neg, sin_neg]
    --> ⊢ ∑ x_1, ((c * ((fderiv ℝ X x) (ee x_1) * (cos ((phase l k) x) + sin ((phase l k) x)) + X x * (phase l k) (ee x_1) * (cos ((phase l k) x) - sin ((phase l k) x)))) ^ 2 + (c * ((fderiv ℝ X x) (ee x_1) * (cos ((phase l k) x) + -sin ((phase l k) x)) + X x * -(phase l k) (ee x_1) * (cos ((phase l k) x) - -sin ((phase l k) x)))) ^ 2) = ∑ i, 2 * c ^ 2 * ((fderiv ℝ X x) (ee i) ^ 2 + (phase l k) (ee i) ^ 2 * X x ^ 2)
    refine Finset.sum_congr rfl fun a _ => ?_
    --> a : Fin 3;  x✝ : a ∈ Finset.univ
    --> ⊢ (c * ((fderiv ℝ X x) (ee a) * … + X x * (phase l k) (ee a) * …)) ^ 2 + (c * ((fderiv ℝ X x) (ee a) * … + X x * -(phase l k) (ee a) * …)) ^ 2 = 2 * c ^ 2 * ((fderiv ℝ X x) (ee a) ^ 2 + (phase l k) (ee a) ^ 2 * X x ^ 2)
    linear_combination 2 * c ^ 2 * (fderiv ℝ X x (ee a) ^ 2 + phase l k (ee a) ^ 2 * X x ^ 2) * sin_sq_add_cos_sq (phase l k x)
  have x2 : ∫ x, X x ^ 2 = l ^ 3 := by simpa [phase, show vec 0 = 0 by ext; simp [vec]] using (hi 0).1
  apply mul_left_cancel₀ (two_ne_zero (α := ℝ))
  --> ⊢ 2 * (… + …) = 2 * …
  rw [sym fun k => ∫ y, gsq (φ k) y, ← nsmul_eq_mul, ← Finset.sum_const, Finset.mul_sum, ← Finset.sum_add_distrib, Finset.mul_sum]
  --> ⊢ ∑ i ∈ K, 2 * ((∫ (x : Space), gsq X x) / l ^ 3 + (2 * π / l) ^ 2 * ‖vec i‖ ^ 2) = ∑ k ∈ K, ((∫ (y : Space), gsq (φ k) y) + ∫ (y : Space), gsq (φ (-k)) y)
  refine Finset.sum_congr rfl fun k _ => ?_
  --> k : Lat;  x✝ : k ∈ K
  --> ⊢ 2 * ((∫ (x : Space), gsq X x) / l ^ 3 + (2 * π / l) ^ 2 * ‖vec k‖ ^ 2) = (∫ (y : Space), gsq (φ k) y) + ∫ (y : Space), gsq (φ (-k)) y
  rw [← integral_add (sm _).gsq.int (sm _).gsq.int]
  --> ⊢ … = ∫ (a : Space), gsq (φ k) a + gsq (φ (-k)) a ∂volume
  simp only [g]
  --> ⊢ … = ∫ (a : Space), 2 * c ^ 2 * (gsq X a + (2 * π / l) ^ 2 * ‖vec k‖ ^ 2 * X a ^ 2) ∂volume
  rw [integral_const_mul, integral_add hX.gsq.int (hX.cc.sq.cmul _).int, integral_const_mul, x2, hc]
  --> ⊢ … = 2 * (1 / l ^ 3) * (∫ (a : Space), gsq X a ∂volume + (2 * π / l) ^ 2 * ‖vec k‖ ^ 2 * l ^ 3)
  field_simp

/-- The scaled density `σ` can be reached by determinants whose scaled kinetic energy is at most `T`. -/
def Ach (σ : Space → ℝ) (T : ℝ) : Prop :=
  ∀ θ : ℝ, 0 < θ → θ < 1 → ∀ᶠ L : ℝ in atTop, ∃ ρ t, Fam ρ t ∧ t ≤ L ^ 5 * T ∧
    ∀ x, θ * L ^ 3 * σ x ≤ ρ x ∧ ρ x ≤ L ^ 3 * σ x

lemma ev_inv {f g : ℝ → ℝ} (hf : Continuous f) (hg : Continuous g) (h : f 0 < g 0) :
    ∀ᶠ L : ℝ in atTop, f L⁻¹ < g L⁻¹ :=
  ((hf.tendsto 0).comp tendsto_inv_atTop_zero).eventually_lt ((hg.tendsto 0).comp tendsto_inv_atTop_zero) h

theorem box (c) {l r κ : ℝ} (h1 : r ≤ l) (h2 : l < 2 * r) (κ0 : 0 < κ) : ∃ σ, CC σ ∧
    (∀ x, 0 ≤ σ x ∧ σ x ≤ κ ^ 3 / (3 * π ^ 2)) ∧ (∀ x, x ∉ cube c r → σ x = 0) ∧
    ∫ x, σ x = κ ^ 3 / (3 * π ^ 2) * l ^ 3 ∧ Ach σ (κ ^ 5 / (10 * π ^ 2) * l ^ 3) := by
  have l0 : 0 < l := by linarith
  obtain ⟨X, hX, X1, X0, hi⟩ := window3 c h1 h2
  --> X : Space → ℝ;  hX : Sm X;  X1 : ∀ (x : Space), X x ^ 2 ≤ 1;  X0 : ∀ x ∉ cube c r, X x = 0
  --> hi : ∀ (k : Lat), (∫ (x : Space), X x ^ 2 * cos ((phase l k) x) = if k = 0 then l ^ 3 else 0) ∧ ∫ (x : Space), X x ^ 2 * sin ((phase l k) x) = 0
  have x2 : ∫ x, X x ^ 2 = l ^ 3 := by simpa [phase, show vec 0 = 0 by ext; simp [vec]] using (hi 0).1
  refine ⟨fun x => κ ^ 3 / (3 * π ^ 2) * X x ^ 2, hX.cc.sq.cmul _,
    fun x => ⟨by positivity, mul_le_of_le_one_right (by positivity) (X1 x)⟩, fun x hx => by simp [X0 x hx],
    by rw [integral_const_mul, x2], fun θ θ0 θ1 => ?_⟩
  --> θ : ℝ;  θ0 : 0 < θ;  θ1 : θ < 1
  --> ⊢ ∀ᶠ (L : ℝ) in atTop, ∃ ρ t, Fam ρ t ∧ t ≤ L ^ 5 * (κ ^ 5 / (10 * π ^ 2) * l ^ 3) ∧ ∀ (x : Space), θ * L ^ 3 * (fun x => κ ^ 3 / (3 * π ^ 2) * X x ^ 2) x ≤ ρ x ∧ ρ x ≤ L ^ 3 * (fun x => κ ^ 3 / (3 * π ^ 2) * X x ^ 2) x
  obtain ⟨t, t0, ht⟩ := exists_root (x := (1 + θ) / 2) (by positivity) 3 (by simp)
  --> t : ℝ;  t0 : 0 < t;  ht : t ^ 3 = (1 + θ) / 2
  have t1 : t < 1 := lt_of_pow_lt_pow_left₀ 3 one_pos.le (by linarith)
  have t5 : t ^ 5 < 1 := pow_lt_one₀ t0.le t1 (by simp)
  set a := t * κ * l / (2 * π) with ha
  have G0 : 0 ≤ (∫ x, gsq X x) / l ^ 3 := div_nonneg (integral_nonneg (gsq_nonneg X)) (by positivity)
  have F := @fermi_gas X l l0 hX hi
  --> F : ∀ {K : Finset Lat}, (∀ (k : Lat), k ∈ K ↔ -k ∈ K) → Fam (fun x => 2 * ↑K.card / l ^ 3 * X x ^ 2) (↑K.card * ((∫ (x : Space), gsq X x) / l ^ 3) + (2 * π / l) ^ 2 * ∑ k ∈ K, ‖vec k‖ ^ 2)
  generalize (∫ x, gsq X x) / l ^ 3 = G at *
  --> G : ℝ;  G0 : 0 ≤ G;  F : ∀ {K : Finset Lat}, (∀ (k : Lat), k ∈ K ↔ -k ∈ K) → Fam … (↑K.card * G + …)
  filter_upwards [eventually_gt_atTop 0, (tendsto_id.const_mul_atTop (show 0 < a by positivity)).eventually_ge_atTop 2,
    ev_inv (f := fun v => θ * (κ ^ 3 / (3 * π ^ 2))) (g := fun v => 8 * π / 3 * (a - 2 * v) ^ 3 / l ^ 3)
      (by fun_prop) (by fun_prop) (by simp only [ha, mul_zero, sub_zero]; field_simp; /-> ⊢ θ * 2 ^ 3 < 8 * t ^ 3 -/ linarith),
    ev_inv (g := fun v => κ ^ 3 / (3 * π ^ 2)) (f := fun v => 8 * π / 3 * (a + 4 * v) ^ 3 / l ^ 3)
      (by fun_prop) (by fun_prop) (by simp only [ha, mul_zero, add_zero]; field_simp; /-> ⊢ 8 * t ^ 3 < 2 ^ 3 -/ linarith),
    ev_inv (g := fun v => κ ^ 5 / (10 * π ^ 2) * l ^ 3)
      (f := fun v => v * v * (4 * π / 3 * (a + 4 * v) ^ 3 * G) + (2 * π / l) ^ 2 * (4 * π / 5 * (a + 4 * v) ^ 5))
      (by fun_prop) (by fun_prop) (by simp only [ha, mul_zero, add_zero, zero_mul, zero_add]; field_simp; /-> ⊢ 4 * t ^ 5 * 10 < 2 ^ 3 * 5 -/ linarith)]
    with L L0 L2 e1 e2 e3
  --> L : ℝ;  L0 : 0 < L;  L2 : 2 ≤ a * id L
  --> e1 : θ * (κ ^ 3 / (3 * π ^ 2)) < 8 * π / 3 * (a - 2 * L⁻¹) ^ 3 / l ^ 3
  --> e2 : 8 * π / 3 * (a + 4 * L⁻¹) ^ 3 / l ^ 3 < κ ^ 3 / (3 * π ^ 2)
  --> e3 : L⁻¹ * L⁻¹ * (4 * π / 3 * (a + 4 * L⁻¹) ^ 3 * G) + (2 * π / l) ^ 2 * (4 * π / 5 * (a + 4 * L⁻¹) ^ 5) < κ ^ 5 / (10 * π ^ 2) * l ^ 3
  --> ⊢ ∃ ρ t, Fam ρ t ∧ … ∧ ∀ (x : Space), θ * L ^ 3 * (κ ^ 3 / (3 * π ^ 2) * X x ^ 2) ≤ ρ x ∧ ρ x ≤ L ^ 3 * (κ ^ 3 / (3 * π ^ 2) * X x ^ 2)
  obtain ⟨K, hK, k1, k2⟩ := lattice (R := a * L) L2
  --> K : Finset Lat;  hK : ∀ (k : Lat), k ∈ K ↔ -k ∈ K;  k1 : 4 * π / 3 * (a * L - 2) ^ 3 ≤ ↑K.card
  --> k2 : ∀ (p : ℕ), ∑ k ∈ K, ‖vec k‖ ^ p ≤ 4 * π * ((a * L + 4) ^ (p + 3) / (↑p + 3))
  have k3 := k2 0
  --> k3 : ∑ k ∈ K, ‖vec k‖ ^ 0 ≤ 4 * π * ((a * L + 4) ^ (0 + 3) / (↑0 + 3))
  simp only [pow_zero, Finset.sum_const, nsmul_eq_mul, mul_one] at k3
  --> k3 : ↑K.card ≤ 4 * π * ((a * L + 4) ^ (0 + 3) / (↑0 + 3))
  clear_value a
  refine ⟨_, _, F hK, ?_, fun x => ⟨?_, ?_⟩⟩
  --> ⊢ ↑K.card * G + (2 * π / l) ^ 2 * ∑ k ∈ K, ‖vec k‖ ^ 2 ≤ L ^ 5 * (κ ^ 5 / (10 * π ^ 2) * l ^ 3)
  · grw [k3, k2, ← e3]; apply le_of_eq; norm_num; /-> ⊢ 4 * π * ((a * L + 4) ^ 3 / 3) * G + (2 * π / l) ^ 2 * (4 * π * ((a * L + 4) ^ 5 / 5)) = L ^ 5 * (L⁻¹ * L⁻¹ * (4 * π / 3 * (a + 4 * L⁻¹) ^ 3 * G) + (2 * π / l) ^ 2 * (4 * π / 5 * (a + 4 * L⁻¹) ^ 5)) -/ field_simp
  --> x : Space  ⊢ θ * L ^ 3 * (κ ^ 3 / (3 * π ^ 2) * X x ^ 2) ≤ 2 * ↑K.card / l ^ 3 * X x ^ 2
  · calc _ = L ^ 3 * (θ * (κ ^ 3 / (3 * π ^ 2))) * X x ^ 2 := by ring
      _ ≤ _ := by grw [e1, ← k1]; apply le_of_eq; field_simp; /-> ⊢ 8 * (L * a - 2) ^ 3 * X x ^ 2 = 2 * (L * a - 2) ^ 3 * X x ^ 2 * 4 -/ ring
  --> x : Space  ⊢ 2 * ↑K.card / l ^ 3 * X x ^ 2 ≤ L ^ 3 * (κ ^ 3 / (3 * π ^ 2) * X x ^ 2)
  · beta_reduce; grw [k3, ← e2]; apply le_of_eq; push_cast; field_simp; /-> ⊢ 2 * 4 * (a * L + 4) ^ 3 * 3 * X x ^ 2 = (a * L + 4) ^ 3 * (0 + 3) * X x ^ 2 * 8 -/ ring

lemma Fam.nonneg {ρ T} (h : Fam ρ T) (x) : 0 ≤ ρ x := by
  obtain ⟨ι, _, φ, -, -, -, h, -⟩ := h
  --> ι : Type;  w✝ : Fintype ι;  φ : ι → Space → ℝ;  h : ∀ (y : Space), ρ y = 2 * ∑ a, φ a y ^ 2
  rw [h]; /-> ⊢ 0 ≤ 2 * ∑ a, φ a x ^ 2 -/ positivity

lemma Fam.add {ρ σ T S} (h : Fam ρ T) (g : Fam σ S) (d : ∀ x, ρ x ≤ 0 ∨ σ x ≤ 0) :
    Fam (fun x => ρ x + σ x) (T + S) := by
  obtain ⟨ι, _, φ, a1, a2, a3, a4, a5⟩ := h
  --> ι : Type;  w✝ : Fintype ι;  φ : ι → Space → ℝ;  a1 : ∀ (a : ι), Sm (φ a)
  --> a2 : ∀ (a : ι), ∫ (y : Space), φ a y * φ a y = 1
  --> a3 : ∀ (a b : ι), a ≠ b → ∫ (y : Space), φ a y * φ b y = 0
  --> a4 : ∀ (y : Space), ρ y = 2 * ∑ a, φ a y ^ 2;  a5 : T = ∑ a, ∫ (y : Space), gsq (φ a) y
  obtain ⟨ι', _, φ', b1, b2, b3, b4, b5⟩ := g
  --> ι' : Type;  w✝ : Fintype ι';  φ' : ι' → Space → ℝ;  b1 : ∀ (a : ι'), Sm (φ' a)
  --> b2 : ∀ (a : ι'), ∫ (y : Space), φ' a y * φ' a y = 1
  --> b3 : ∀ (a b : ι'), a ≠ b → ∫ (y : Space), φ' a y * φ' b y = 0
  --> b4 : ∀ (y : Space), σ y = 2 * ∑ a, φ' a y ^ 2;  b5 : S = ∑ a, ∫ (y : Space), gsq (φ' a) y
  have z : ∀ a b x, φ a x * φ' b x = 0 := by
    intro a b x
    --> a : ι;  b : ι';  x : Space
    have := Finset.single_le_sum (f := fun a => φ a x ^ 2) (fun _ _ => sq_nonneg _) (Finset.mem_univ a)
    --> this : φ a x ^ 2 ≤ ∑ x_1, φ x_1 x ^ 2
    have := Finset.single_le_sum (f := fun a => φ' a x ^ 2) (fun _ _ => sq_nonneg _) (Finset.mem_univ b)
    --> this : φ' b x ^ 2 ≤ ∑ x_1, φ' x_1 x ^ 2
    refine mul_eq_zero.2 ((d x).imp (fun h => ?_) fun h => ?_) <;> nlinarith [a4 x, b4 x]
  refine ⟨ι ⊕ ι', inferInstance, Sum.elim φ φ', Sum.rec a1 b1, Sum.rec a2 b2, ?_, by simp [a4, b4, mul_add], by simp [a5, b5]⟩
  --> ⊢ ∀ (a b : ι ⊕ ι'), a ≠ b → ∫ (y : Space), Sum.elim φ φ' a y * Sum.elim φ φ' b y = 0
  rintro (a | a) (b | b) h
  --> a b : ι;  h : Sum.inl a ≠ Sum.inl b
  --> ⊢ ∫ (y : Space), Sum.elim φ φ' (Sum.inl a) y * Sum.elim φ φ' (Sum.inl b) y = 0
  · exact a3 a b (by simpa using h)
  --> a : ι;  b : ι';  h : Sum.inl a ≠ Sum.inr b
  --> ⊢ ∫ (y : Space), Sum.elim φ φ' (Sum.inl a) y * Sum.elim φ φ' (Sum.inr b) y = 0
  · simp [z]
  --> a : ι';  b : ι;  h : Sum.inr a ≠ Sum.inl b
  --> ⊢ ∫ (y : Space), Sum.elim φ φ' (Sum.inr a) y * Sum.elim φ φ' (Sum.inl b) y = 0
  · simp [mul_comm (φ' a _), z]
  --> a b : ι';  h : Sum.inr a ≠ Sum.inr b
  --> ⊢ ∫ (y : Space), Sum.elim φ φ' (Sum.inr a) y * Sum.elim φ φ' (Sum.inr b) y = 0
  · exact b3 a b (by simpa using h)

lemma Ach.add {ρ σ T S} (h : Ach ρ T) (g : Ach σ S) (d : ∀ x, ρ x = 0 ∨ σ x = 0) :
    Ach (fun x => ρ x + σ x) (T + S) := by
  intro θ θ0 θ1
  --> θ : ℝ;  θ0 : 0 < θ;  θ1 : θ < 1
  --> ⊢ ∀ᶠ (L : ℝ) in atTop, ∃ ρ_1 t, Fam ρ_1 t ∧ t ≤ L ^ 5 * (T + S) ∧ ∀ (x : Space), θ * L ^ 3 * (fun x => ρ x + σ x) x ≤ ρ_1 x ∧ ρ_1 x ≤ L ^ 3 * (fun x => ρ x + σ x) x
  filter_upwards [h θ θ0 θ1, g θ θ0 θ1] with L ⟨a, t, a1, a2, a3⟩ ⟨b, s, b1, b2, b3⟩
  --> L : ℝ;  a : Space → ℝ;  t : ℝ;  a1 : Fam a t;  a2 : t ≤ L ^ 5 * T
  --> a3 : ∀ (x : Space), θ * L ^ 3 * ρ x ≤ a x ∧ a x ≤ L ^ 3 * ρ x;  b : Space → ℝ;  s : ℝ;  b1 : Fam b s
  --> b2 : s ≤ L ^ 5 * S;  b3 : ∀ (x : Space), θ * L ^ 3 * σ x ≤ b x ∧ b x ≤ L ^ 3 * σ x
  --> ⊢ ∃ ρ_1 t, Fam ρ_1 t ∧ t ≤ L ^ 5 * (T + S) ∧ ∀ (x : Space), θ * L ^ 3 * (ρ x + σ x) ≤ ρ_1 x ∧ ρ_1 x ≤ L ^ 3 * (ρ x + σ x)
  refine ⟨_, _, a1.add b1 fun x => (d x).imp (fun h => by simpa [h] using (a3 x).2) fun h => by simpa [h] using (b3 x).2,
    by linarith, fun x => ?_⟩
  --> x : Space  ⊢ θ * L ^ 3 * (ρ x + σ x) ≤ a x + b x ∧ a x + b x ≤ L ^ 3 * (ρ x + σ x)
  constructor <;> linarith [a3 x, b3 x]

lemma Ach.mono {ρ T S} (h : Ach ρ T) (g : T ≤ S) : Ach ρ S := by
  intro θ θ0 θ1
  --> θ : ℝ;  θ0 : 0 < θ;  θ1 : θ < 1
  --> ⊢ ∀ᶠ (L : ℝ) in atTop, ∃ ρ_1 t, Fam ρ_1 t ∧ t ≤ L ^ 5 * S ∧ ∀ (x : Space), θ * L ^ 3 * ρ x ≤ ρ_1 x ∧ ρ_1 x ≤ L ^ 3 * ρ x
  filter_upwards [h θ θ0 θ1, eventually_gt_atTop 0] with L ⟨a, t, a1, a2, a3⟩ L0
  --> L : ℝ;  a : Space → ℝ;  t : ℝ;  a1 : Fam a t;  a2 : t ≤ L ^ 5 * T
  --> a3 : ∀ (x : Space), θ * L ^ 3 * ρ x ≤ a x ∧ a x ≤ L ^ 3 * ρ x;  L0 : 0 < L
  exact ⟨a, t, a1, by grw [a2, g], a3⟩

lemma Ach.zero : Ach (fun _ => 0) 0 := fun θ _ _ => .of_forall fun L =>
  ⟨0, 0, ⟨Empty, inferInstance, fun _ => 0, by simp⟩, by simp⟩

end TF
end

/-! ## The upper bound of Lieb and Simon -/
noncomputable section
namespace TF
open MeasureTheory Real Filter Topology Set

lemma inv_locInt : LocallyIntegrable fun x : Space => 1 / ‖x‖ :=
  locallyIntegrable_of_norm_le_rpow (C := 1) (α := 1) (by simp) (by simp) (.of_forall fun x => by simp [rpow_neg_one])
    (Measurable.aestronglyMeasurable (by fun_prop))

lemma CC.coul {f : Space → ℝ} (h : CC f) : Integrable fun x => f x * (1 / ‖x‖) :=
  inv_locInt.integrable_smul_left_of_hasCompactSupport h.c h.s

/-- Twice the electrostatic self-energy. -/
def DD (ρ : Space → ℝ) : ENNReal := ∫⁻ x, pot (wd ρ) x ∂wd ρ

lemma Orb.repulsion {N up : ℕ} {φ : Fin N → Space → ℝ} (h : Orb up φ) :
    ∫⁻ x : Conf N, ENNReal.ofReal ((∑ i, ∑ j ∈ Finset.Iio i, 1 / ‖x i - x j‖) * slater up φ x ^ 2) ≤
      ENNReal.ofReal ((perms N up).card / 2) * DD fun y => ∑ a, φ a y ^ 2 := by
  have cψ := h.smooth.cc.c
  --> cψ : Continuous (slater up φ)
  have cρ : CC fun y => ∑ a, φ a y ^ 2 := CC.sum _ fun a => (h.sm a).cc.sq
  have g0 : ∀ p (x : Conf N) i j, 0 ≤ gg p (x i) * gg p (x j) := fun _ _ _ _ => mul_nonneg (gg_nonneg _ _) (gg_nonneg _ _)
  have g1 : ∀ p (x : Conf N) i, 0 ≤ ∑ j ∈ Finset.Iio i, gg p (x i) * gg p (x j) := fun _ _ _ => Finset.sum_nonneg fun _ _ => g0 ..
  calc _ ≤ ∫⁻ x : Conf N, ∫⁻ p, ENNReal.ofReal ((∑ i, ∑ j ∈ Finset.Iio i, gg p (x i) * gg p (x j)) * slater up φ x ^ 2)
          ∂(volume.restrict (Ioi 0)).prod volume := by
        refine lintegral_mono fun x => ?_
        --> x : Conf N
        --> ⊢ ENNReal.ofReal ((∑ i, ∑ j < i, 1 / ‖x i - x j‖) * slater up φ x ^ 2) ≤ ∫⁻ (p : ℝ × Space), ENNReal.ofReal ((∑ i, ∑ j < i, gg p (x i) * gg p (x j)) * slater up φ x ^ 2) ∂(volume.restrict (Ioi 0)).prod volume
        simp only [ENNReal.ofReal_mul' (sq_nonneg _)]
        --> ⊢ ENNReal.ofReal (∑ i, ∑ j < i, 1 / ‖x i - x j‖) * ENNReal.ofReal (slater up φ x ^ 2) ≤ ∫⁻ (p : ℝ × Space), ENNReal.ofReal … * ENNReal.ofReal (slater up φ x ^ 2) ∂…
        rw [lintegral_mul_const' _ _ ENNReal.ofReal_ne_top, ENNReal.ofReal_sum_of_nonneg fun _ _ => by positivity]
        --> ⊢ (∑ i, ENNReal.ofReal (∑ j < i, 1 / ‖x i - x j‖)) * ENNReal.ofReal (slater up φ x ^ 2) ≤ (∫⁻ (a : ℝ × Space), ENNReal.ofReal (∑ i, ∑ j < i, gg a (x i) * gg a (x j)) ∂…) * ENNReal.ofReal (slater up φ x ^ 2)
        simp only [ENNReal.ofReal_sum_of_nonneg fun _ _ => g1 _ x _, ENNReal.ofReal_sum_of_nonneg fun _ _ => g0 _ x _ _]
        --> ⊢ … ≤ (∫⁻ (a : ℝ × Space), ∑ x_1, ∑ i < x_1, ENNReal.ofReal (gg a (x x_1) * gg a (x i)) ∂…) * ENNReal.ofReal (slater up φ x ^ 2)
        rw [lintegral_finset_sum _ fun _ _ => by fun_prop]
        --> ⊢ … ≤ (∑ b, ∫⁻ (a : ℝ × Space), ∑ i < b, ENNReal.ofReal (gg a (x b) * gg a (x i)) ∂…) * ENNReal.ofReal (slater up φ x ^ 2)
        gcongr with i
        --> i : Fin N;  a✝ : i ∈ Finset.univ
        --> ⊢ … ≤ ∫⁻ (a : ℝ × Space), ∑ i_1 < i, ENNReal.ofReal (gg a (x i) * gg a (x i_1)) ∂…
        rw [ENNReal.ofReal_sum_of_nonneg fun _ _ => by positivity, lintegral_finset_sum _ fun _ _ => by fun_prop]
        --> ⊢ ∑ i_1 < i, ENNReal.ofReal (1 / ‖x i - x i_1‖) ≤ ∑ b < i, ∫⁻ (a : ℝ × Space), ENNReal.ofReal (gg a (x i) * gg a (x b)) ∂…
        gcongr with j
        --> j : Fin N;  a✝ : j ∈ Finset.Iio i
        --> ⊢ ENNReal.ofReal (1 / ‖x i - x j‖) ≤ ∫⁻ (a : ℝ × Space), ENNReal.ofReal (gg a (x i) * gg a (x j)) ∂…
        simp only [ENNReal.ofReal_mul (gg_nonneg _ _)]
        --> ⊢ ENNReal.ofReal (1 / ‖x i - x j‖) ≤ ∫⁻ (a : ℝ × Space), ENNReal.ofReal (gg a (x i)) * ENNReal.ofReal (gg a (x j)) ∂…
        rw [gg_pair measurableSet_Ioi le_rfl]; /-> ⊢ ENNReal.ofReal (1 / ‖x i - x j‖) ≤ ∫⁻ (t : ℝ) in Ioi 0, ENNReal.ofReal (ga t ‖x i - x j‖) -/ exact le_ga_int (norm_nonneg _)
    _ ≤ _ := by
        rw [lintegral_lintegral_swap (by apply Measurable.aemeasurable; apply Measurable.ennreal_ofReal; apply Continuous.measurable; fun_prop), DD, ← gg_coulomb,
          ← lintegral_const_mul' _ _ ENNReal.ofReal_ne_top]
        --> ⊢ ∫⁻ (y : ℝ × Space), ∫⁻ (x : Conf N), ENNReal.ofReal ((∑ i, ∑ j < i, gg y (x i) * gg y (x j)) * slater up φ x ^ 2) ∂… ≤ ∫⁻ (a : ℝ × Space), … * ((∫⁻ (x : Space), ENNReal.ofReal (gg a x) ∂wd fun y => ∑ a, φ a y ^ 2) * ∫⁻ (y : Space), ENNReal.ofReal (gg a y) ∂wd fun y => ∑ a, φ a y ^ 2) ∂(volume.restrict (Ioi 0)).prod volume
        refine lintegral_mono fun p => ?_
        --> p : ℝ × Space
        --> ⊢ ∫⁻ (x : Conf N), ENNReal.ofReal ((∑ i, ∑ j < i, gg p (x i) * gg p (x j)) * slater up φ x ^ 2) ≤ … * ((∫⁻ (x : Space), ENNReal.ofReal (gg p x) ∂wd fun y => ∑ a, φ a y ^ 2) * ∫⁻ (y : Space), ENNReal.ofReal (gg p y) ∂wd fun y => ∑ a, φ a y ^ 2)
        have cg : Continuous (gg p) := by fun_prop
        have i1 : ∀ i j, CC fun x : Conf N => gg p (x i) * gg p (x j) * slater up φ x ^ 2 :=
          fun i j => h.smooth.cc.sq.lmul (by fun_prop)
        have n1 : ∀ y, 0 ≤ (∑ a, φ a y ^ 2) * gg p y := fun y => mul_nonneg (by positivity) (gg_nonneg _ _)
        simp only [lintegral_wd cρ.c.measurable, ← ENNReal.ofReal_mul' (gg_nonneg _ _)]
        --> ⊢ … ≤ … * ((∫⁻ (x : Space), ENNReal.ofReal ((∑ a, φ a x ^ 2) * gg p x)) * ∫⁻ (x : Space), ENNReal.ofReal ((∑ a, φ a x ^ 2) * gg p x))
        rw [lint (cρ.mul cg).int n1, lint (h.smooth.cc.sq.lmul (by fun_prop)).int
          fun x => mul_nonneg (Finset.sum_nonneg fun _ _ => g1 ..) (sq_nonneg _),
          ← ENNReal.ofReal_mul (integral_nonneg n1), ← ENNReal.ofReal_mul (by positivity)]
        --> ⊢ ENNReal.ofReal (∫ (x : Conf N), … * slater up φ x ^ 2 ∂volume) ≤ ENNReal.ofReal (↑(perms N up).card / 2 * ((∫ (x : Space), (∑ a, φ a x ^ 2) * gg p x ∂volume) * ∫ (x : Space), (∑ a, φ a x ^ 2) * gg p x ∂volume))
        apply ENNReal.ofReal_le_ofReal
        --> ⊢ ∫ (x : Conf N), … ∂volume ≤ ↑(perms N up).card / 2 * …
        simp only [Finset.sum_mul]
        --> ⊢ ∫ (x : Conf N), ∑ x_1, ∑ i < x_1, gg p (x x_1) * gg p (x i) * slater up φ x ^ 2 ∂volume ≤ ↑(perms N up).card / 2 * ((∫ (x : Space), ∑ i, φ i x ^ 2 * gg p x ∂volume) * ∫ (x : Space), ∑ i, φ i x ^ 2 * gg p x ∂volume)
        rw [integral_finset_sum _ fun i _ => (CC.sum _ (i1 i)).int, integral_finset_sum _ fun a _ => ((h.sm a).cc.sq.mul cg).int]
        --> ⊢ ∑ i, ∫ (a : Conf N), ∑ i_1 < i, gg p (a i) * gg p (a i_1) * slater up φ a ^ 2 ∂volume ≤ ↑(perms N up).card / 2 * ((∑ i, ∫ (a : Space), φ i a ^ 2 * gg p a ∂volume) * ∑ i, ∫ (a : Space), φ i a ^ 2 * gg p a ∂volume)
        let A := fun a => ∫ y, φ a y ^ 2 * gg p y
        calc _ ≤ ∑ i, ∑ σ ∈ perms N up, ∑ j ∈ Finset.Iio i, A (σ i) * A (σ j) := by
              gcongr with i
              --> i : Fin N;  a✝ : i ∈ Finset.univ
              --> ⊢ ∫ (a : Conf N), ∑ i_1 < i, gg p (a i) * gg p (a i_1) * slater up φ a ^ 2 ∂volume ≤ ∑ σ ∈ perms N up, ∑ j < i, A (σ i) * A (σ j)
              rw [integral_finset_sum _ fun j _ => (i1 i j).int, Finset.sum_comm]
              --> ⊢ ∑ i_1 < i, ∫ (a : Conf N), … ∂volume ≤ ∑ y < i, ∑ x ∈ perms N up, A (x i) * A (x y)
              exact Finset.sum_le_sum fun j hj => h.two cg (gg_nonneg p) (Finset.mem_Iio.1 hj).ne'
          _ ≤ ∑ σ ∈ perms N up, (∑ a, A a) * (∑ a, A a) / 2 := by
              rw [Finset.sum_comm]
              --> ⊢ ∑ y ∈ perms N up, ∑ x, ∑ j < x, A (y x) * A (y j) ≤ ∑ σ ∈ perms N up, ((∑ a, A a) * ∑ a, A a) / 2
              gcongr with σ
              --> σ : Equiv.Perm (Fin N);  a✝ : σ ∈ perms N up
              --> ⊢ ∑ x, ∑ j < x, A (σ x) * A (σ j) ≤ ((∑ a, A a) * ∑ a, A a) / 2
              rw [← Equiv.sum_comp σ A, Finset.sum_mul_sum, sum_symm (fun i j => A (σ i) * A (σ j)) fun _ _ => mul_comm _ _]
              --> ⊢ ∑ x, ∑ j < x, A (σ x) * A (σ j) ≤ (2 * ∑ i, ∑ j < i, A (σ i) * A (σ j) + ∑ i, A (σ i) * A (σ i)) / 2
              have : 0 ≤ ∑ i, A (σ i) * A (σ i) := Finset.sum_nonneg fun _ _ => mul_self_nonneg _
              linarith
          _ = _ := by simp only [Finset.sum_const, nsmul_eq_mul, A]; /-> ⊢ ↑(perms N up).card * (((∑ a, ∫ (y : Space), φ a y ^ 2 * gg p y) * ∑ a, ∫ (y : Space), φ a y ^ 2 * gg p y) / 2) = … -/ ring

lemma Orb.hartree {N up : ℕ} {φ : Fin N → Space → ℝ} (h : Orb up φ) {L Z E D : ℝ} (H : Bnd N up L Z E) (D0 : 0 ≤ D)
    (hD : DD (fun y => ∑ a, φ a y ^ 2) ≤ ENNReal.ofReal (2 * D)) :
    E ≤ L * ((∑ a, ∫ y, gsq (φ a) y) / 2) + D - Z * ∫ y, (∑ a, φ a y ^ 2) * (1 / ‖y‖) := by
  have M0 : 0 < ((perms N up).card : ℝ) := Nat.cast_pos.2 (Finset.card_pos.2 ⟨1, by simp [perms]⟩)
  have r := h.repulsion
  --> r : ∫⁻ (x : Conf N), ENNReal.ofReal ((∑ i, ∑ j < i, 1 / ‖x i - x j‖) * slater up φ x ^ 2) ≤ ENNReal.ofReal (↑(perms N up).card / 2) * DD fun y => ∑ a, φ a y ^ 2
  grw [hD] at r
  --> r : … ≤ … * ENNReal.ofReal (2 * D)
  rw [← ENNReal.ofReal_mul (by positivity)] at r
  --> r : … ≤ ENNReal.ofReal (↑(perms N up).card / 2 * (2 * D))
  have cψ := h.smooth.cc.c.measurable
  --> cψ : Measurable (slater up φ)
  obtain ⟨r1, r2⟩ := of_lintegral_le (by fun_prop) (fun _ => by positivity) (by positivity) r
  --> r1 : Integrable (fun x => (∑ i, ∑ j < i, 1 / ‖x i - x j‖) * slater up φ x ^ 2) volume
  --> r2 : ∫ (x : Conf N), (∑ i, ∑ j < i, 1 / ‖x i - x j‖) * slater up φ x ^ 2 ≤ ↑(perms N up).card / 2 * (2 * D)
  obtain ⟨a1, a2⟩ := h.weight (g := fun y => 1 / ‖y‖) (by fun_prop) (fun _ => by positivity) fun a => (h.sm a).cc.sq.coul
  --> a1 : Integrable (fun x => (∑ i, 1 / ‖x i‖) * slater up φ x ^ 2) volume
  --> a2 : ∫ (x : Conf N), (∑ i, 1 / ‖x i‖) * slater up φ x ^ 2 = ↑(perms N up).card * ∫ (y : Space), (∑ a, φ a y ^ 2) * (1 / ‖y‖)
  obtain ⟨k1, k2⟩ := h.kinetic
  --> k1 : Integrable (_root_.kinetic (slater up φ)) volume
  --> k2 : ∫ (x : Fin N → Space), _root_.kinetic (slater up φ) x = (↑(perms N up).card * ∑ a, ∫ (y : Space), gsq (φ a) y) / 2
  have := H _ h.smooth slater_anti
  --> this : E * ∫ (x : Conf N), slater up φ x ^ 2 ≤ ∫ (x : Fin N → Space), L * _root_.kinetic (slater up φ) x + (∑ i, ∑ j < i, 1 / ‖x i - x j‖ - Z * ∑ i, 1 / ‖x i‖) * slater up φ x ^ 2
  simp only [sub_mul, mul_assoc] at this
  --> this : … ≤ ∫ (x : Fin N → Space), L * _root_.kinetic (slater up φ) x + ((∑ i, ∑ j < i, 1 / ‖x i - x j‖) * slater up φ x ^ 2 - Z * ((∑ i, 1 / ‖x i‖) * slater up φ x ^ 2))
  rw [integral_add (k1.const_mul _) (r1.sub' (a1.const_mul _)), integral_sub r1 (a1.const_mul _),
    integral_const_mul, integral_const_mul, a2, k2, h.norm] at this
  --> this : E * ↑(perms N up).card ≤ L * ((↑(perms N up).card * ∑ a, ∫ (y : Space), gsq (φ a) y) / 2) + ((∫ (a : Conf N), (∑ i, ∑ j < i, 1 / ‖a i - a j‖) * slater up φ a ^ 2) - Z * (↑(perms N up).card * ∫ (y : Space), (∑ a, φ a y ^ 2) * (1 / ‖y‖)))
  apply le_of_mul_le_mul_left _ M0
  --> ⊢ ↑(perms N up).card * E ≤ ↑(perms N up).card * (… - …)
  linarith

lemma Fam.hartree {ρ t} (h : Fam ρ t) : CC ρ ∧ ∃ N : ℕ, ∫ y, ρ y = N ∧ ∀ L Z E D, Bnd N ((N + 1) / 2) L Z E → 0 ≤ D →
    DD ρ ≤ ENNReal.ofReal (2 * D) → E ≤ L * t + D - Z * ∫ y, ρ y * (1 / ‖y‖) := by
  obtain ⟨ι, _, φ, a1, a2, a3, a4, a5⟩ := h
  --> ι : Type;  w✝ : Fintype ι;  φ : ι → Space → ℝ;  a1 : ∀ (a : ι), Sm (φ a)
  --> a2 : ∀ (a : ι), ∫ (y : Space), φ a y * φ a y = 1
  --> a3 : ∀ (a b : ι), a ≠ b → ∫ (y : Space), φ a y * φ b y = 0
  --> a4 : ∀ (y : Space), ρ y = 2 * ∑ a, φ a y ^ 2;  a5 : t = ∑ a, ∫ (y : Space), gsq (φ a) y
  obtain ⟨m, ⟨e⟩⟩ := Finite.exists_equiv_fin ι
  --> m : ℕ;  e : ι ≃ Fin m
  let F : Fin (m + m) → ι := Fin.addCases e.symm e.symm
  have s : ∀ f : ι → ℝ, ∑ a, f (F a) = 2 * ∑ a, f a := fun f => by
    --> f : ι → ℝ  ⊢ ∑ a, f (F a) = 2 * ∑ a, f a
    simp only [Fin.sum_univ_add, F, Fin.addCases_left, Fin.addCases_right, Equiv.sum_comp, two_mul]
  have O : Orb m fun a => φ (F a) := by
    refine ⟨fun a => a1 _, fun a b hab => ?_⟩
    --> a b : Fin (m + m);  hab : ↑a < m ↔ ↑b < m
    --> ⊢ ∫ (y : Space), φ (F a) y * φ (F b) y = if a = b then 1 else 0
    split_ifs with h
    --> h : a = b  ⊢ ∫ (y : Space), φ (F a) y * φ (F b) y = 1
    · rw [h, a2]
    --> h : ¬a = b  ⊢ ∫ (y : Space), φ (F a) y * φ (F b) y = 0
    · refine a3 _ _ ?_
      --> ⊢ F a ≠ F b
      induction a using Fin.addCases <;> induction b using Fin.addCases <;>
        simp only [F, Fin.addCases_left, Fin.addCases_right, e.symm.injective.ne_iff] <;> grind
  obtain rfl : ρ = fun y => ∑ a, φ (F a) y ^ 2 := by funext y; /-> y : Space  ⊢ ρ y = ∑ a, φ (F a) y ^ 2 -/ rw [a4, ← s]
  --> ⊢ (CC fun y => ∑ a, φ (F a) y ^ 2) ∧ ∃ N, ∫ (y : Space), (fun y => ∑ a, φ (F a) y ^ 2) y = ↑N ∧ ∀ (L Z E D : ℝ), Bnd N ((N + 1) / 2) L Z E → 0 ≤ D → (DD fun y => ∑ a, φ (F a) y ^ 2) ≤ ENNReal.ofReal (2 * D) → E ≤ L * t + D - Z * ∫ (y : Space), (fun y => ∑ a, φ (F a) y ^ 2) y * (1 / ‖y‖)
  refine ⟨CC.sum _ fun a => (a1 _).cc.sq, m + m, ?_, fun L Z E D H D0 hD => ?_⟩
  --> ⊢ ∫ (y : Space), (fun y => ∑ a, φ (F a) y ^ 2) y = ↑(m + m)
  · rw [integral_finset_sum _ fun a _ => (a1 _).cc.sq.int]; /-> ⊢ ∑ i, ∫ (a : Space), φ (F i) a ^ 2 ∂volume = ↑(m + m) -/ simp [pow_two, a2]
  --> L Z E D : ℝ;  H : Bnd (m + m) ((m + m + 1) / 2) L Z E;  D0 : 0 ≤ D
  --> hD : (DD fun y => ∑ a, φ (F a) y ^ 2) ≤ ENNReal.ofReal (2 * D)
  · rw [show (m + m + 1) / 2 = m by omega] at H
    --> H : Bnd (m + m) m L Z E
    have := O.hartree H D0 hD
    --> this : E ≤ L * ((∑ a, ∫ (y : Space), gsq (φ (F a)) y) / 2) + D - Z * ∫ (y : Space), (∑ a, φ (F a) y ^ 2) * (1 / ‖y‖)
    rwa [s fun a => ∫ y, gsq (φ a) y, ← a5, mul_div_cancel_left₀ _ two_ne_zero] at this

lemma DD_mono {ρ σ : Space → ℝ} {c : ℝ} (hc : 0 ≤ c) (h : ∀ x, ρ x ≤ c * σ x) :
    DD ρ ≤ ENNReal.ofReal (c * c) * DD σ := by
  have : wd ρ ≤ ENNReal.ofReal c • wd σ := by
    rw [wd, wd, ← withDensity_smul' _ _ ENNReal.ofReal_ne_top]
    --> ⊢ (volume.withDensity fun x => ENNReal.ofReal (ρ x)) ≤ volume.withDensity (ENNReal.ofReal c • fun x => ENNReal.ofReal (σ x))
    exact withDensity_mono (.of_forall fun x => (ENNReal.ofReal_le_ofReal (h x)).trans_eq (ENNReal.ofReal_mul hc))
  refine (lintegral_mono' this fun x => lintegral_mono' this le_rfl).trans_eq ?_
  --> ⊢ ∫⁻ (a : Space), ∫⁻ (a_1 : Space), ENNReal.ofReal (1 / ‖a - a_1‖) ∂ENNReal.ofReal c • wd σ ∂ENNReal.ofReal c • wd σ = ENNReal.ofReal (c * c) * DD σ
  simp only [lintegral_smul_measure, smul_eq_mul, lintegral_const_mul' _ _ ENNReal.ofReal_ne_top, ENNReal.ofReal_mul hc,
    mul_assoc, DD, pot]

variable {σ : Space → ℝ} {T D lam b : ℝ}

lemma upper1 (H : ClaimAt lam b) (l0 : 0 < lam) (b0 : b ≤ 0) (cσ : CC σ) (σ0 : ∀ x, 0 ≤ σ x) (hA : Ach σ T)
    (hm : ∫ x, σ x = lam) (D0 : 0 ≤ D) (hD : DD σ ≤ ENNReal.ofReal (2 * D)) : b ≤ T + D - ∫ x, σ x * (1 / ‖x‖) := by
  by_contra! hb
  --> hb : T + D - ∫ (x : Space), σ x * (1 / ‖x‖) < b  ⊢ False
  have A0 : 0 ≤ ∫ x, σ x * (1 / ‖x‖) := integral_nonneg fun x => mul_nonneg (σ0 x) (by positivity)
  obtain ⟨ε, ε0, ε1, hε⟩ := exists_near (b := T + D - b) (f := fun ε => (1 - ε) ^ 2 * ∫ x, σ x * (1 / ‖x‖))
    (by fun_prop) (by linarith) one_pos
  --> ε : ℝ;  ε0 : 0 < ε;  ε1 : ε < 1;  hε : T + D - b < (1 - ε) ^ 2 * ∫ (x : Space), σ x * (1 / ‖x‖)
  have θ0 : 0 < 1 - ε := by linarith
  have θ1 : 1 - ε < 1 := by linarith
  generalize 1 - ε = θ at *
  --> θ : ℝ;  hε : T + D - b < θ ^ 2 * ∫ (x : Space), σ x * (1 / ‖x‖);  θ0 : 0 < θ;  θ1 : θ < 1
  obtain ⟨N0, hN⟩ := eventually_atTop.1 H
  --> N0 : ℕ
  --> hN : ∀ (b_1 : ℕ), N0 ≤ b_1 → Bnd b_1 ((b_1 + 1) / 2) 1 (↑b_1 / lam) (b * (↑b_1 / lam) ^ (7 / 3))
  obtain ⟨L, ⟨⟨ρ, t, F, ht, hρ⟩, L0⟩, LN⟩ := (((hA θ θ0 θ1).and (eventually_gt_atTop 0)).and
    ((((tendsto_pow_atTop three_ne_zero).const_mul_atTop θ0).atTop_mul_const l0).eventually_ge_atTop (N0 : ℝ))).exists
  --> L : ℝ;  LN : ↑N0 ≤ θ * L ^ 3 * lam;  L0 : 0 < L;  ρ : Space → ℝ;  t : ℝ;  F : Fam ρ t
  --> ht : t ≤ L ^ 5 * T;  hρ : ∀ (x : Space), θ * L ^ 3 * σ x ≤ ρ x ∧ ρ x ≤ L ^ 3 * σ x
  obtain ⟨cρ, N, eN, hF⟩ := F.hartree
  --> cρ : CC ρ;  N : ℕ;  eN : ∫ (y : Space), ρ y = ↑N
  --> hF : ∀ (L Z E D : ℝ), Bnd N ((N + 1) / 2) L Z E → 0 ≤ D → DD ρ ≤ ENNReal.ofReal (2 * D) → E ≤ L * t + D - Z * ∫ (y : Space), ρ y * (1 / ‖y‖)
  have n1 := integral_mono (μ := volume) (cσ.cmul _).int cρ.int fun x => (hρ x).1
  --> n1 : ∫ (x : Space), θ * L ^ 3 * σ x ≤ ∫ (x : Space), ρ x
  have n2 := integral_mono (μ := volume) cρ.int (cσ.cmul _).int fun x => (hρ x).2
  --> n2 : ∫ (x : Space), ρ x ≤ ∫ (x : Space), L ^ 3 * σ x
  rw [integral_const_mul, hm, eN] at n1 n2
  --> n1 : θ * L ^ 3 * lam ≤ ↑N;  n2 : ↑N ≤ L ^ 3 * lam
  have n3 := integral_mono (cσ.cmul _).coul cρ.coul fun x => mul_le_mul_of_nonneg_right (hρ x).1 (by positivity)
  --> n3 : ∫ (x : Space), θ * L ^ 3 * σ x * (1 / ‖x‖) ≤ ∫ (x : Space), ρ x * (1 / ‖x‖)
  simp only [mul_assoc _ (σ _), integral_const_mul] at n3
  --> n3 : θ * L ^ 3 * ∫ (a : Space), σ a * (1 / ‖a‖) ≤ ∫ (x : Space), ρ x * (1 / ‖x‖)
  have := hF _ _ _ (L ^ 6 * D) ((hN N (by exact_mod_cast LN.trans n1)).scale L0) (by positivity) (by
    --> ⊢ DD ρ ≤ ENNReal.ofReal (2 * (L ^ 6 * D))
    grw [DD_mono (by positivity) fun x => (hρ x).2, hD, ← ENNReal.ofReal_mul (by positivity)]
    --> ⊢ ENNReal.ofReal (L ^ 3 * L ^ 3 * (2 * D)) ≤ ENNReal.ofReal (2 * (L ^ 6 * D))
    exact ENNReal.ofReal_le_ofReal (le_of_eq (by ring)))
  --> this : b * (↑N / lam) ^ (7 / 3) / L ≤ 1 * L * t + L ^ 6 * D - ↑N / lam * ∫ (y : Space), ρ y * (1 / ‖y‖)
  rw [← le_div_iff₀ l0] at n1
  --> n1 : θ * L ^ 3 ≤ ↑N / lam
  rw [← div_le_iff₀ l0] at n2
  --> n2 : ↑N / lam ≤ L ^ 3
  have z1 : (N / lam) ^ (7 / 3 : ℝ) ≤ L ^ 7 := by rw [← cube_rpow L0.le]; /-> ⊢ (↑N / lam) ^ (7 / 3) ≤ (L ^ 3) ^ (7 / 3) -/ gcongr
  have z2 : b * L ^ 6 ≤ b * (N / lam) ^ (7 / 3 : ℝ) / L := by rw [le_div_iff₀ L0]; /-> ⊢ b * L ^ 6 * L ≤ b * (↑N / lam) ^ (7 / 3) -/ nlinarith
  have z3 := mul_le_mul n1 n3 (by positivity) (by positivity)
  --> z3 : θ * L ^ 3 * (θ * L ^ 3 * ∫ (a : Space), σ a * (1 / ‖a‖)) ≤ ↑N / lam * ∫ (x : Space), ρ x * (1 / ‖x‖)
  linarith [mul_le_mul_of_nonneg_left ht L0.le, mul_lt_mul_of_pos_left hε (pow_pos L0 6)]

lemma pot_far : ∃ C : ℝ, 0 ≤ C ∧ ∀ (β : Space → ℝ) (M l : ℝ), CC β → 0 < l → 0 < M → (∀ x, 0 ≤ β x ∧ β x ≤ M / l ^ 3) →
    ∫ x, β x = M → ∀ x, pot (wd β) x ≤ ENNReal.ofReal (C * M / l) := by
  let f := (Metric.closedBall 0 1).indicator fun x : Space => 1 / ‖x‖
  have i : Integrable f := (inv_locInt.integrableOn_isCompact (isCompact_closedBall _ _)).integrable_indicator measurableSet_closedBall
  have f0 : ∀ x, 0 ≤ f x := fun x => indicator_nonneg (fun _ _ => by positivity) x
  refine ⟨1 + ∫ x, f x, add_nonneg one_pos.le (integral_nonneg f0), fun β M l cβ l0 M0 hβ hM x => ?_⟩
  --> β : Space → ℝ;  M l : ℝ;  cβ : CC β;  l0 : 0 < l;  M0 : 0 < M
  --> hβ : ∀ (x : Space), 0 ≤ β x ∧ β x ≤ M / l ^ 3;  hM : ∫ (x : Space), β x = M;  x : Space
  --> ⊢ pot (wd β) x ≤ ENNReal.ofReal ((1 + ∫ (x : Space), f x) * M / l)
  have j := (((i.comp_smul (inv_ne_zero l0.ne')).comp_sub_left x).const_mul (M / l ^ 4))
  --> j : Integrable (fun x_1 => M / l ^ 4 * f (l⁻¹ • (x - x_1))) volume
  calc _ ≤ ∫⁻ y, ENNReal.ofReal (β y / l + M / l ^ 4 * f (l⁻¹ • (x - y))) := by
        rw [pot, lintegral_wd cβ.c.measurable]
        --> ⊢ ∫⁻ (x_1 : Space), ENNReal.ofReal (β x_1) * ENNReal.ofReal (1 / ‖x - x_1‖) ≤ …
        refine lintegral_mono fun y => ?_
        --> y : Space
        --> ⊢ ENNReal.ofReal (β y) * ENNReal.ofReal (1 / ‖x - y‖) ≤ ENNReal.ofReal (β y / l + M / l ^ 4 * f (l⁻¹ • (x - y)))
        obtain ⟨b0, b1⟩ := hβ y
        --> b0 : 0 ≤ β y;  b1 : β y ≤ M / l ^ 3
        rw [← ENNReal.ofReal_mul b0]
        --> ⊢ ENNReal.ofReal (β y * (1 / ‖x - y‖)) ≤ ENNReal.ofReal (β y / l + M / l ^ 4 * f (l⁻¹ • (x - y)))
        apply ENNReal.ofReal_le_ofReal
        --> ⊢ β y * (1 / ‖x - y‖) ≤ β y / l + M / l ^ 4 * f (l⁻¹ • (x - y))
        have nr : ‖l⁻¹ • (x - y)‖ = ‖x - y‖ / l := by rw [norm_smul, norm_inv, norm_of_nonneg l0.le]; /-> ⊢ l⁻¹ * ‖x - y‖ = ‖x - y‖ / l -/ ring
        rcases le_total l ‖x - y‖ with h | h
        --> h : l ≤ ‖x - y‖
        · refine le_add_of_le_of_nonneg ?_ (mul_nonneg (by positivity) (f0 _))
          --> ⊢ β y * (1 / ‖x - y‖) ≤ β y / l
          rw [mul_one_div]; /-> ⊢ β y / ‖x - y‖ ≤ β y / l -/ gcongr
        --> h : ‖x - y‖ ≤ l
        · refine le_add_of_nonneg_of_le (by positivity) ?_
          --> ⊢ β y * (1 / ‖x - y‖) ≤ M / l ^ 4 * f (l⁻¹ • (x - y))
          simp only [f]
          --> ⊢ β y * (1 / ‖x - y‖) ≤ M / l ^ 4 * (Metric.closedBall 0 1).indicator (fun x => 1 / ‖x‖) (l⁻¹ • (x - y))
          rw [indicator_of_mem (by rwa [mem_closedBall_zero_iff, nr, div_le_one l0]), nr]
          --> ⊢ β y * (1 / ‖x - y‖) ≤ M / l ^ 4 * (1 / (‖x - y‖ / l))
          grw [b1]; apply le_of_eq; /-> ⊢ M / l ^ 3 * (1 / ‖x - y‖) = M / l ^ 4 * (1 / (‖x - y‖ / l)) -/ field_simp
    _ = _ := by
        rw [lint ((cβ.int.div_const l).fun_add j) fun y => add_nonneg (div_nonneg (hβ y).1 l0.le) (mul_nonneg (by positivity) (f0 _)),
          integral_add (cβ.int.div_const l) j, integral_div, hM, integral_const_mul,
          integral_sub_left_eq_self fun y => f (l⁻¹ • y), integral_scale f l0]
        --> ⊢ ENNReal.ofReal (M / l + M / l ^ 4 * (l ^ 3 * ∫ (x : Space), f x)) = …
        congr 1; /-> ⊢ M / l + M / l ^ 4 * (l ^ 3 * ∫ (x : Space), f x) = (1 + ∫ (x : Space), f x) * M / l -/ field_simp

/-- Surplus electrons can be put far away. -/
lemma upper2 (H : ClaimAt lam b) (l0 : 0 < lam) (b0 : b ≤ 0) (cσ : CC σ) (σ0 : ∀ x, 0 ≤ σ x) (hA : Ach σ T)
    (hm : ∫ x, σ x ≤ lam) (D0 : 0 ≤ D) (hD : DD σ ≤ ENNReal.ofReal (2 * D)) : b ≤ T + D - ∫ x, σ x * (1 / ‖x‖) := by
  rcases hm.eq_or_lt with hm | hm
  --> hm : ∫ (x : Space), σ x = lam
  · exact upper1 H l0 b0 cσ σ0 hA hm D0 hD
  --> hm : ∫ (x : Space), σ x < lam
  obtain ⟨M, M0, hM⟩ := exists_pos_add_of_lt' hm
  --> M : ℝ;  M0 : 0 < M;  hM : (∫ (x : Space), σ x) + M = lam
  have m0 : 0 ≤ ∫ x, σ x := integral_nonneg σ0
  obtain ⟨a, a0, ha⟩ := exists_root (x := 3 * π ^ 2 * M) (by positivity) 3 (by simp)
  --> a : ℝ;  a0 : 0 < a;  ha : a ^ 3 = 3 * π ^ 2 * M
  obtain ⟨C, C0, hC⟩ := pot_far
  --> C : ℝ;  C0 : 0 ≤ C
  --> hC : ∀ (β : Space → ℝ) (M l : ℝ), CC β → 0 < l → 0 < M → (∀ (x : Space), 0 ≤ β x ∧ β x ≤ M / l ^ 3) → ∫ (x : Space), β x = M → ∀ (x : Space), pot (wd β) x ≤ ENNReal.ofReal (C * M / l)
  obtain ⟨R, R0, hR⟩ := cσ.s.exists_pos_le_norm
  --> R : ℝ;  R0 : 0 < R;  hR : ∀ (x : Space), R ≤ ‖x‖ → σ x = 0
  refine le_of_forall_pos_le_add fun ε ε0 => ?_
  --> ε : ℝ;  ε0 : 0 < ε  ⊢ b ≤ (T + D - ∫ (x : Space), σ x * (1 / ‖x‖)) + ε
  obtain ⟨l, hl0, hl⟩ := ((eventually_gt_atTop 0).and (ev_inv (f := fun v => a ^ 5 / (10 * π ^ 2) * v ^ 2 + lam * C * M * v)
    (g := fun _ => ε) (by fun_prop) (by fun_prop) (by simpa using ε0))).exists
  --> l : ℝ;  hl0 : 0 < l;  hl : a ^ 5 / (10 * π ^ 2) * l⁻¹ ^ 2 + lam * C * M * l⁻¹ < ε
  obtain ⟨β, cβ, β0, β1, β2, β3⟩ := box (fun _ => R + l) (l := l) (κ := a / l) le_rfl (by linarith) (by positivity)
  --> β : Space → ℝ;  cβ : CC β;  β0 : ∀ (x : Space), 0 ≤ β x ∧ β x ≤ (a / l) ^ 3 / (3 * π ^ 2)
  --> β1 : ∀ x ∉ cube (fun x => R + l) l, β x = 0
  --> β2 : ∫ (x : Space), β x = (a / l) ^ 3 / (3 * π ^ 2) * l ^ 3
  --> β3 : Ach β ((a / l) ^ 5 / (10 * π ^ 2) * l ^ 3)
  have e : (a / l) ^ 3 / (3 * π ^ 2) = M / l ^ 3 := by rw [div_pow, ha]; /-> ⊢ 3 * π ^ 2 * M / l ^ 3 / (3 * π ^ 2) = M / l ^ 3 -/ field_simp
  rw [e] at β0 β2
  --> β0 : ∀ (x : Space), 0 ≤ β x ∧ β x ≤ M / l ^ 3;  β2 : ∫ (x : Space), β x = M / l ^ 3 * l ^ 3
  rw [div_mul_cancel₀ _ (by positivity)] at β2
  --> β2 : ∫ (x : Space), β x = M
  have P := hC β M l cβ hl0 M0 β0 β2
  --> P : ∀ (x : Space), pot (wd β) x ≤ ENNReal.ofReal (C * M / l)
  have := upper1 (D := D + lam * C * M / l) H l0 b0 (cσ.add cβ) (fun x => add_nonneg (σ0 x) (β0 x).1)
    (hA.add β3 fun x => by
      --> x : Space  ⊢ σ x = 0 ∨ β x = 0
      by_cases hx : x ∈ cube (fun _ => R + l) l
      --> hx : x ∈ cube (fun x => R + l) l
      · have h1 := (abs_le.1 ((dist_pi_le_iff hl0.le).1 hx 0)).1
        --> h1 : -l ≤ x.ofLp 0 - (R + l)
        have h2 := (le_abs_self _).trans (PiLp.norm_apply_le x 0)
        --> h2 : x.ofLp 0 ≤ ‖x‖
        exact .inl (hR x (by linarith))
      --> hx : x ∉ cube (fun x => R + l) l
      · exact .inr (β1 x hx)) (by rw [integral_add cσ.int cβ.int, β2, hM]) (by positivity) (by
      --> ⊢ (DD fun x => σ x + β x) ≤ ENNReal.ofReal (2 * (D + lam * C * M / l))
      have w : wd (fun x => σ x + β x) = wd σ + wd β := by
        simp only [wd, ENNReal.ofReal_add (σ0 _) (β0 _).1]
        --> ⊢ (volume.withDensity fun x => ENNReal.ofReal (σ x) + ENNReal.ofReal (β x)) = (volume.withDensity fun x => ENNReal.ofReal (σ x)) + volume.withDensity fun x => ENNReal.ofReal (β x)
        exact withDensity_add_left cσ.c.measurable.ennreal_ofReal _
      have q : ∀ ρ, CC ρ → (∀ x, 0 ≤ ρ x) → ∫⁻ x, pot (wd β) x ∂wd ρ ≤ ENNReal.ofReal (C * M / l * ∫ x, ρ x) := by
        intro ρ c p
        --> ρ : Space → ℝ;  c : CC ρ;  p : ∀ (x : Space), 0 ≤ ρ x
        refine (lintegral_mono P).trans_eq ?_
        --> ⊢ ∫⁻ (a : Space), ENNReal.ofReal (C * M / l) ∂wd ρ = ENNReal.ofReal (C * M / l * ∫ (x : Space), ρ x)
        rw [lintegral_const, wd, withDensity_apply _ .univ, Measure.restrict_univ, lint c.int p, ENNReal.ofReal_mul (by positivity)]
      have s : ∀ ρ ρ', ∫⁻ x, pot (wd ρ) x ∂wd ρ' = ∫⁻ x, pot (wd ρ') x ∂wd ρ := fun _ _ => by
        --> ⊢ ∫⁻ (x : Space), pot (wd x✝¹) x ∂wd x✝ = ∫⁻ (x : Space), pot (wd x✝) x ∂wd x✝¹
        simp only [← gg_coulomb, mul_comm]
      have t : ∀ f : Space → ENNReal, ∫⁻ x, f x ∂wd (fun x => σ x + β x) = ∫⁻ x, f x ∂wd σ + ∫⁻ x, f x ∂wd β :=
        fun f => by rw [w, lintegral_add_measure]
      rw [DD, t, s _ σ, s _ β, t, s σ β, ← DD]
      --> ⊢ (DD σ + ∫⁻ (x : Space), pot (wd β) x ∂wd σ + ∫⁻ (x : Space), pot (wd β) x ∂wd fun x => σ x + β x) ≤ …
      grw [hD, q σ cσ σ0, q _ (cσ.add cβ) fun x => add_nonneg (σ0 x) (β0 x).1, hm]
      --> ⊢ ENNReal.ofReal (2 * D) + ENNReal.ofReal (C * M / l * lam) + ENNReal.ofReal (C * M / l * ∫ (x : Space), σ x + β x) ≤ …
      rw [integral_add cσ.int cβ.int, β2, hM, ← ENNReal.ofReal_add (by positivity) (by positivity),
        ← ENNReal.ofReal_add (by positivity) (by positivity)]
      --> ⊢ ENNReal.ofReal (2 * D + C * M / l * lam + C * M / l * lam) ≤ ENNReal.ofReal (2 * (D + lam * C * M / l))
      exact ENNReal.ofReal_le_ofReal (le_of_eq (by ring)))
  --> this : b ≤ T + (a / l) ^ 5 / (10 * π ^ 2) * l ^ 3 + (D + lam * C * M / l) - ∫ (x : Space), (σ x + β x) * (1 / ‖x‖)
  have n3 := integral_mono cσ.coul (cσ.add cβ).coul fun x =>
    mul_le_mul_of_nonneg_right (le_add_of_nonneg_right (β0 x).1) (by positivity)
  --> n3 : ∫ (x : Space), σ x * (1 / ‖x‖) ≤ ∫ (x : Space), (σ x + β x) * (1 / ‖x‖)
  grw [this, ← n3, ← hl]
  --> ⊢ T + (a / l) ^ 5 / (10 * π ^ 2) * l ^ 3 + (D + lam * C * M / l) - ∫ (x : Space), σ x * (1 / ‖x‖) ≤ … + (a ^ 5 / (10 * π ^ 2) * l⁻¹ ^ 2 + lam * C * M * l⁻¹)
  generalize ∫ x, σ x * (1 / ‖x‖) = A
  --> A : ℝ  ⊢ … - A ≤ T + D - A + …
  apply le_of_eq; field_simp; /-> ⊢ T * l ^ 2 * 10 * π ^ 2 + a ^ 5 + l * 10 * π ^ 2 * (l * D + lam * C * M) - l ^ 2 * 10 * π ^ 2 * A = l ^ 2 * 10 * π ^ 2 * (T + D - A) + (a ^ 5 + l * 10 * π ^ 2 * lam * C * M) -/ ring

lemma cover {κ : Space → ℝ} (hm : Measurable κ) (h0 : ∀ x, 0 ≤ κ x) (hc : ∀ x, κ x ≠ 0 → x ≠ 0 ∧ ContinuousAt κ x)
    (h5 : Integrable fun x => κ x ^ 5) (hA : Integrable fun x => rho κ x * (1 / ‖x‖)) {t : ℝ} (t2 : 1 / 2 ≤ t) (t1 : t < 1)
    {A : ℝ} (hlt : A < t ^ 8 * ∫ x, rho κ x * (1 / ‖x‖)) : ∃ σ, CC σ ∧ (∀ x, 0 ≤ σ x ∧ σ x ≤ rho κ x) ∧
      Ach σ ((∫ x, κ x ^ 5) / (10 * π ^ 2)) ∧ A < ∫ x, σ x * (1 / ‖x‖) := by
  have t0 : 0 < t := by linarith
  have ρ0 : ∀ x, 0 ≤ rho κ x := fun x => by have := h0 x; unfold rho; /-> x : Space;  this : 0 ≤ κ x  ⊢ 0 ≤ κ x ^ 3 / (3 * π ^ 2) -/ positivity
  let Good (S : Set Space) := ∃ σ, CC σ ∧ (∀ x, 0 ≤ σ x ∧ σ x ≤ rho κ x) ∧ (∀ x, x ∉ S → σ x = 0) ∧
    Ach σ ((∫ x in S, κ x ^ 5) / (10 * π ^ 2)) ∧ t ^ 8 * ∫ x in S, rho κ x * (1 / ‖x‖) ≤ ∫ x, σ x * (1 / ‖x‖)
  have mc : ∀ c r, MeasurableSet (cube c r) := fun c r => (cube_compact c r).measurableSet
  have loc : ∀ c ∈ {c | κ (WithLp.toLp 2 c) ≠ 0}, ∀ δ > 0, ({r | Good (cube c r)} ∩ Ioo 0 δ).Nonempty := by
    intro c hk δ δ0
    --> c : (i : Fin 3) → (fun x => ℝ) i;  hk : c ∈ {c | κ (WithLp.toLp 2 c) ≠ 0};  δ : ℝ;  δ0 : δ > 0
    obtain ⟨z0, cz⟩ := hc _ hk
    --> z0 : WithLp.toLp 2 c ≠ 0;  cz : ContinuousAt κ (WithLp.toLp 2 c)
    have tz := (PiLp.continuous_toLp 2 fun _ : Fin 3 => ℝ).tendsto c
    --> tz : Tendsto (WithLp.toLp 2) (𝓝 c) (𝓝 (WithLp.toLp 2 c))
    have k0 := (h0 _).lt_of_ne' hk
    --> k0 : 0 < κ (WithLp.toLp 2 c)
    generalize WithLp.toLp 2 c = z at *
    --> z : WithLp 2 ((i : Fin 3) → (fun x => ℝ) i);  z0 : z ≠ 0;  cz : ContinuousAt κ z
    --> tz : Tendsto (WithLp.toLp 2) (𝓝 c) (𝓝 z);  k0 : 0 < κ z
    have n0 := norm_pos_iff.2 z0
    --> n0 : 0 < ‖z‖
    have cw : ContinuousAt (fun x : Space => 1 / ‖x‖) z := continuousAt_const.div (by fun_prop) n0.ne'
    have cr : ContinuousAt (fun x => t * (rho κ x * (1 / ‖x‖))) z := continuousAt_const.mul (((cz.pow 3).div_const _).mul cw)
    obtain ⟨r0, hr0, hr⟩ := Metric.eventually_nhds_iff.1 (tz.eventually
      (((cz.eventually (lt_mem_nhds (mul_lt_of_lt_one_left k0 t1))).and
      (cw.eventually (lt_mem_nhds (mul_lt_of_lt_one_left (by positivity) t1)))).and
      (cr.eventually (gt_mem_nhds (mul_lt_of_lt_one_left (by unfold rho; positivity) t1)))))
    --> r0 : ℝ;  hr0 : r0 > 0
    --> hr : ∀ ⦃y : Fin 3 → ℝ⦄, dist y c < r0 → (t * κ z < κ (WithLp.toLp 2 y) ∧ t * (fun x => 1 / ‖x‖) z < 1 / ‖WithLp.toLp 2 y‖) ∧ t * (rho κ (WithLp.toLp 2 y) * (1 / ‖WithLp.toLp 2 y‖)) < rho κ z * (1 / ‖z‖)
    obtain ⟨r, rp, rl⟩ := exists_between (lt_min hr0 δ0)
    --> r : ℝ;  rp : 0 < r;  rl : r < min r0 δ
    rw [lt_min_iff] at rl
    --> rl : r < r0 ∧ r < δ
    have near : ∀ x ∈ cube c r, (t * κ z < κ x ∧ t * (1 / ‖z‖) < 1 / ‖x‖) ∧ t * (rho κ x * (1 / ‖x‖)) < rho κ z * (1 / ‖z‖) :=
      fun x hx => hr (lt_of_le_of_lt hx rl.1)
    obtain ⟨σ, cσ, s1, s2, s3, s4⟩ := box c (l := t * (2 * r)) (r := r) (κ := t * κ z) (by nlinarith) (by nlinarith) (by positivity)
    --> σ : Space → ℝ;  cσ : CC σ;  s1 : ∀ (x : Space), 0 ≤ σ x ∧ σ x ≤ (t * κ z) ^ 3 / (3 * π ^ 2)
    --> s2 : ∀ x ∉ cube c r, σ x = 0
    --> s3 : ∫ (x : Space), σ x = (t * κ z) ^ 3 / (3 * π ^ 2) * (t * (2 * r)) ^ 3
    --> s4 : Ach σ ((t * κ z) ^ 5 / (10 * π ^ 2) * (t * (2 * r)) ^ 3)
    have ic : ∀ a : ℝ, IntegrableOn (fun _ => a) (cube c r) := fun a => integrableOn_const (cube_compact c r).measure_ne_top
    --> ic : ∀ (a : ℝ), IntegrableOn (fun x => a) (cube c r) volume
    refine ⟨r, ⟨σ, cσ, fun x => ⟨(s1 x).1, ?_⟩, s2, s4.mono ?_, ?_⟩, rp, rl.2⟩
    --> x : Space  ⊢ σ x ≤ rho κ x
    · by_cases hx : x ∈ cube c r
      --> hx : x ∈ cube c r
      · grw [(s1 x).2, (near x hx).1.1]; /-> ⊢ κ x ^ 3 / (3 * π ^ 2) ≤ rho κ x -/ rfl
      --> hx : x ∉ cube c r
      · rw [s2 x hx]; /-> ⊢ 0 ≤ rho κ x -/ exact ρ0 x
    --> ⊢ (t * κ z) ^ 5 / (10 * π ^ 2) * (t * (2 * r)) ^ 3 ≤ (∫ (x : Space) in cube c r, κ x ^ 5) / (10 * π ^ 2)
    · grw [← setIntegral_mono_on (ic ((t * κ z) ^ 5)) h5.integrableOn (mc c r) fun x hx => by grw [(near x hx).1.1]]
      --> ⊢ … ≤ (∫ (x : Space) in cube c r, (t * κ z) ^ 5 ∂volume) / (10 * π ^ 2)
      grw [setIntegral_const, cube_vol c rp.le, smul_eq_mul, show t * (2 * r) ≤ 2 * r by nlinarith]; apply le_of_eq; /-> ⊢ (t * κ z) ^ 5 / (10 * π ^ 2) * (2 * r) ^ 3 = (2 * r) ^ 3 * (t * κ z) ^ 5 / (10 * π ^ 2) -/ ring
    --> ⊢ t ^ 8 * ∫ (x : Space) in cube c r, rho κ x * (1 / ‖x‖) ≤ ∫ (x : Space), σ x * (1 / ‖x‖)
    · have a := setIntegral_mono_on (hA.const_mul t).integrableOn (ic _) (mc c r) fun x hx => (near x hx).2.le
      --> a : ∫ (x : Space) in cube c r, t * (rho κ x * (1 / ‖x‖)) ≤ ∫ (x : Space) in cube c r, rho κ z * (1 / ‖z‖)
      have b := integral_mono (cσ.int.mul_const (t * (1 / ‖z‖))) cσ.coul fun x => by
        --> x : Space  ⊢ σ x * (t * (1 / ‖z‖)) ≤ σ x * (1 / ‖x‖)
        by_cases hx : x ∈ cube c r
        --> hx : x ∈ cube c r
        · exact mul_le_mul_of_nonneg_left (near x hx).1.2.le (s1 x).1
        --> hx : x ∉ cube c r
        · simp [s2 x hx]
      --> b : ∫ (x : Space), σ x * (t * (1 / ‖z‖)) ∂volume ≤ ∫ (x : Space), σ x * (1 / ‖x‖) ∂volume
      rw [setIntegral_const, cube_vol c rp.le, smul_eq_mul, integral_const_mul] at a
      --> a : t * ∫ (a : Space) in cube c r, rho κ a * (1 / ‖a‖) ≤ (2 * r) ^ 3 * (rho κ z * (1 / ‖z‖))
      grw [← b, integral_mul_const, s3, pow_succ t 7, mul_assoc, a, rho]; apply le_of_eq; /-> ⊢ t ^ 7 * ((2 * r) ^ 3 * (κ z ^ 3 / (3 * π ^ 2) * (1 / ‖z‖))) = (t * κ z) ^ 3 / (3 * π ^ 2) * (t * (2 * r)) ^ 3 * (t * (1 / ‖z‖)) -/ ring
  obtain ⟨S, r, cS, -, hr, null, dis⟩ := Besicovitch.exists_disjoint_closedBall_covering_ae volume _ _ loc (fun _ => 1) (by simp)
  --> S : Set ((i : Fin 3) → (fun x => ℝ) i);  r : ((i : Fin 3) → (fun x => ℝ) i) → ℝ;  cS : S.Countable
  --> hr : ∀ x ∈ S, r x ∈ {r | Good (cube x r)} ∩ Ioo 0 1
  --> null : volume ({c | κ (WithLp.toLp 2 c) ≠ 0} \ ⋃ x ∈ S, Metric.closedBall x (r x)) = 0
  --> dis : S.PairwiseDisjoint fun x => Metric.closedBall x (r x)
  have := cS.to_subtype
  --> this : Countable ↑S
  let Q := fun c : S => cube c (r c)
  have dQ : Pairwise (Function.onFun Disjoint Q) := fun a b h => (dis a.2 b.2 (Subtype.coe_ne_coe.2 h)).preimage _
  have fin : ∀ F : Finset S, Good (⋃ c ∈ F, Q c) := by
    classical
    intro F
    --> F : Finset ↑S
    induction F using Finset.induction with
    --> ⊢ Good (⋃ c ∈ ∅, Q c)
    | empty => exact ⟨_, CC.zero, fun x => ⟨le_rfl, ρ0 x⟩, by simp, by simpa using Ach.zero, by simp⟩
    | insert a F ha ih =>
      --> a : ↑S;  ha : a ∉ F;  ih : Good (⋃ c ∈ F, Q c)  ⊢ Good (⋃ c ∈ insert a F, Q c)
      obtain ⟨σ, a1, a2, a3, a4, a5⟩ : Good (Q a) := (hr a a.2).1
      obtain ⟨β, b1, b2, b3, b4, b5⟩ := ih
      --> β : Space → ℝ;  b1 : CC β;  b2 : ∀ (x : Space), 0 ≤ β x ∧ β x ≤ rho κ x
      --> b3 : ∀ x ∉ ⋃ c ∈ F, Q c, β x = 0
      --> b4 : Ach β ((∫ (x : Space) in ⋃ c ∈ F, Q c, κ x ^ 5) / (10 * π ^ 2))
      --> b5 : t ^ 8 * ∫ (x : Space) in ⋃ c ∈ F, Q c, rho κ x * (1 / ‖x‖) ≤ ∫ (x : Space), β x * (1 / ‖x‖)
      have d : Disjoint (Q a) (⋃ c ∈ F, Q c) := disjoint_iUnion₂_right.2 fun c hc => dQ (by grind)
      have m : MeasurableSet (⋃ c ∈ F, Q c) := F.measurableSet_biUnion fun _ _ => mc _ _
      have z : ∀ x, σ x = 0 ∨ β x = 0 := fun x => (em' (x ∈ Q a)).imp (a3 x) fun h => b3 x (disjoint_left.1 d h)
      rw [Finset.set_biUnion_insert]
      --> ⊢ Good (Q a ∪ ⋃ x ∈ F, Q x)
      refine ⟨_, a1.add b1, fun x => ?_, fun x hx => ?_, ?_, ?_⟩
      --> x : Space  ⊢ 0 ≤ σ x + β x ∧ σ x + β x ≤ rho κ x
      · rcases z x with h | h <;> simp [h, a2 x, b2 x]
      --> x : Space;  hx : x ∉ Q a ∪ ⋃ x ∈ F, Q x  ⊢ σ x + β x = 0
      · rw [a3 x fun h => hx (.inl h), b3 x fun h => hx (.inr h), add_zero]
      --> ⊢ Ach (fun x => σ x + β x) ((∫ (x : Space) in Q a ∪ ⋃ x ∈ F, Q x, κ x ^ 5) / (10 * π ^ 2))
      · rw [setIntegral_union d m h5.integrableOn h5.integrableOn, add_div]; /-> ⊢ Ach (fun x => σ x + β x) ((∫ (x : Space) in Q a, κ x ^ 5 ∂volume) / (10 * π ^ 2) + (∫ (x : Space) in ⋃ c ∈ F, Q c, κ x ^ 5 ∂volume) / (10 * π ^ 2)) -/ exact a4.add b4 z
      --> ⊢ t ^ 8 * ∫ (x : Space) in Q a ∪ ⋃ x ∈ F, Q x, rho κ x * (1 / ‖x‖) ≤ ∫ (x : Space), (σ x + β x) * (1 / ‖x‖)
      · rw [setIntegral_union d m hA.integrableOn hA.integrableOn]
        --> ⊢ t ^ 8 * (∫ (x : Space) in Q a, rho κ x * (1 / ‖x‖) ∂volume + ∫ (x : Space) in ⋃ c ∈ F, Q c, rho κ x * (1 / ‖x‖) ∂volume) ≤ …
        simp only [add_mul, integral_add a1.coul b1.coul]; /-> ⊢ … ≤ (∫ (a : Space), σ a * (1 / ‖a‖)) + ∫ (a : Space), β a * (1 / ‖a‖) -/ linarith
  have sum := hasSum_integral_iUnion (s := Q) (fun _ => mc _ _) dQ hA.integrableOn
  --> sum : HasSum (fun n => ∫ (x : Space) in Q n, rho κ x * (1 / ‖x‖) ∂volume) (∫ (x : Space) in ⋃ n, Q n, rho κ x * (1 / ‖x‖) ∂volume)
  rw [setIntegral_eq_integral_of_ae_compl_eq_zero (s := ⋃ c, Q c)] at sum
  --> sum : HasSum … (∫ (x : Space), rho κ x * (1 / ‖x‖) ∂volume)
  · obtain ⟨F, hF⟩ := ((Tendsto.const_mul (t ^ 8) sum).eventually (lt_mem_nhds hlt)).exists
    --> F : Finset ↑S
    --> hF : A < t ^ 8 * ∑ b ∈ F, (fun n => ∫ (x : Space) in Q n, rho κ x * (1 / ‖x‖) ∂volume) b
    obtain ⟨σ, a1, a2, -, a4, a5⟩ := fin F
    --> σ : Space → ℝ;  a1 : CC σ;  a2 : ∀ (x : Space), 0 ≤ σ x ∧ σ x ≤ rho κ x
    --> a4 : Ach σ ((∫ (x : Space) in ⋃ c ∈ F, Q c, κ x ^ 5) / (10 * π ^ 2))
    --> a5 : t ^ 8 * ∫ (x : Space) in ⋃ c ∈ F, Q c, rho κ x * (1 / ‖x‖) ≤ ∫ (x : Space), σ x * (1 / ‖x‖)
    rw [integral_biUnion_finset F (fun _ _ => mc _ _) (dQ.set_pairwise _) fun _ _ => hA.integrableOn] at a5
    --> a5 : t ^ 8 * ∑ i ∈ F, ∫ (x : Space) in cube (↑i) (r ↑i), rho κ x * (1 / ‖x‖) ∂volume ≤ ∫ (x : Space), σ x * (1 / ‖x‖)
    exact ⟨σ, a1, a2, a4.mono (div_le_div_of_nonneg_right
      (setIntegral_le_integral h5 (.of_forall fun x => pow_nonneg (h0 x) 5)) (by positivity)), hF.trans_le a5⟩
  --> ⊢ ∀ᵐ (x : Space), x ∉ ⋃ c, Q c → rho κ x * (1 / ‖x‖) = 0
  · filter_upwards [(PiLp.volume_preserving_ofLp (Fin 3)).quasiMeasurePreserving.ae (measure_eq_zero_iff_ae_notMem.1 null)]
      with x hx hq
    --> x : Space;  hx : x.ofLp ∉ {c | κ (WithLp.toLp 2 c) ≠ 0} \ ⋃ x ∈ S, Metric.closedBall x (r x)
    --> hq : x ∉ ⋃ c, Q c
    have : κ x = 0 := by
      by_contra h
      --> h : ¬κ x = 0  ⊢ False
      refine hx ⟨h, fun h => hq ?_⟩
      --> h : x.ofLp ∈ ⋃ x ∈ S, Metric.closedBall x (r x)  ⊢ x ∈ ⋃ c, Q c
      obtain ⟨c, h1, h2⟩ := mem_iUnion₂.1 h
      --> c : Fin 3 → ℝ;  h1 : c ∈ S;  h2 : x.ofLp ∈ Metric.closedBall c (r c)
      exact mem_iUnion.2 ⟨⟨c, h1⟩, h2⟩
    simp [rho, this]

theorem upper (H : ClaimAt lam b) (l0 : 0 < lam) (b0 : b ≤ 0) {κ : Space → ℝ} (hm : Measurable κ) (h0 : ∀ x, 0 ≤ κ x)
    (hc : ∀ x, κ x ≠ 0 → x ≠ 0 ∧ ContinuousAt κ x) (h3 : Integrable (rho κ)) (h5 : Integrable fun x => κ x ^ 5)
    (hA : Integrable fun x => rho κ x * (1 / ‖x‖)) (hl : ∫ x, rho κ x ≤ lam) (D0 : 0 ≤ D)
    (hD : DD (rho κ) ≤ ENNReal.ofReal (2 * D)) : b ≤ (∫ x, κ x ^ 5) / (10 * π ^ 2) + D - ∫ x, rho κ x * (1 / ‖x‖) := by
  by_contra! hb
  --> hb : (∫ (x : Space), κ x ^ 5) / (10 * π ^ 2) + D - ∫ (x : Space), rho κ x * (1 / ‖x‖) < b  ⊢ False
  obtain ⟨ε, ε0, ε1, hε⟩ := exists_near (b := (∫ x, κ x ^ 5) / (10 * π ^ 2) + D - b)
    (f := fun ε => (1 - ε) ^ 8 * ∫ x, rho κ x * (1 / ‖x‖)) (by fun_prop) (by linarith) one_half_pos
  --> ε : ℝ;  ε0 : 0 < ε;  ε1 : ε < 1 / 2
  --> hε : (∫ (x : Space), κ x ^ 5) / (10 * π ^ 2) + D - b < (1 - ε) ^ 8 * ∫ (x : Space), rho κ x * (1 / ‖x‖)
  obtain ⟨σ, a1, a2, a3, a4⟩ := cover hm h0 hc h5 hA (t := 1 - ε) (by linarith) (by linarith) hε
  --> σ : Space → ℝ;  a1 : CC σ;  a2 : ∀ (x : Space), 0 ≤ σ x ∧ σ x ≤ rho κ x
  --> a3 : Ach σ ((∫ (x : Space), κ x ^ 5) / (10 * π ^ 2))
  --> a4 : (∫ (x : Space), κ x ^ 5) / (10 * π ^ 2) + D - b < ∫ (x : Space), σ x * (1 / ‖x‖)
  have := upper2 H l0 b0 a1 (fun x => (a2 x).1) a3 ((integral_mono a1.int h3 fun x => (a2 x).2).trans hl) D0
    ((DD_mono (σ := rho κ) one_pos.le fun x => by simpa using (a2 x).2).trans (by simpa using hD))
  --> this : b ≤ (∫ (x : Space), κ x ^ 5) / (10 * π ^ 2) + D - ∫ (x : Space), σ x * (1 / ‖x‖)
  linarith

end TF
end

/-! ## Newton's theorem -/
noncomputable section
namespace TF
open MeasureTheory Real Filter Topology Set

lemma plane_radial {F : ℝ → ENNReal} (hF : Measurable F) (s : ℝ) :
    ∫⁻ v : ℝ × ℝ, F √(s ^ 2 + (v.1 ^ 2 + v.2 ^ 2)) = ∫⁻ r in Ioi |s|, ENNReal.ofReal (2 * π * r) * F r := …  -- left out, as it's proved elsewhere

lemma cylinder {F : ℝ → ℝ → ENNReal} (hF : Measurable (Function.uncurry F)) :
    ∫⁻ y : Space, F ‖y‖ (y 0) = ∫⁻ r in Ioi 0, ENNReal.ofReal (2 * π * r) * ∫⁻ s in Ioo (-r) r, F r s := by
  have mp := (((MeasurePreserving.id volume).prod (volume_preserving_finTwoArrow ℝ)).comp
    (volume_preserving_piFinSuccAbove (fun _ : Fin 3 => ℝ) 0)).comp (PiLp.volume_preserving_ofLp (Fin 3))
  --> mp : MeasurePreserving ((Prod.map id ⇑MeasurableEquiv.finTwoArrow ∘ ⇑(MeasurableEquiv.piFinSuccAbove (fun x => ℝ) 0)) ∘ WithLp.ofLp) volume (volume.prod volume)
  have := mp.lintegral_comp (f := fun p : ℝ × ℝ × ℝ => F √(p.1 ^ 2 + (p.2.1 ^ 2 + p.2.2 ^ 2)) p.1) (by fun_prop)
  refine Eq.trans (lintegral_congr fun y => ?_) (this.trans ?_)
  --> y : Space  ⊢ (long)
  · simp [EuclideanSpace.norm_eq, Fin.sum_univ_three, Fin.tail, add_assoc]
  --> ⊢ ∫⁻ (b : ℝ × ℝ × ℝ), F (√(b.1 ^ 2 + (b.2.1 ^ 2 + b.2.2 ^ 2))) b.1 ∂volume.prod volume = …
  rw [lintegral_prod _ (by fun_prop)]
  --> ⊢ ∫⁻ (x : ℝ) (y : ℝ × ℝ), F √((x, y).1 ^ 2 + ((x, y).2.1 ^ 2 + (x, y).2.2 ^ 2)) (x, y).1 = …
  have a : ∀ s, ∫⁻ v : ℝ × ℝ, F √(s ^ 2 + (v.1 ^ 2 + v.2 ^ 2)) s =
      ∫⁻ r in Ioi 0, if |s| < r then ENNReal.ofReal (2 * π * r) * F r s else 0 := by
    intro s
    --> s : ℝ
    rw [plane_radial (F := fun r => F r s) (by fun_prop), ← lintegral_indicator measurableSet_Ioi, ← lintegral_indicator measurableSet_Ioi]
    --> ⊢ ∫⁻ (a : ℝ), (Ioi |s|).indicator (fun r => ENNReal.ofReal (2 * π * r) * F r s) a = ∫⁻ (a : ℝ), (Ioi 0).indicator (fun r => …) a
    refine lintegral_congr fun r => ?_
    --> r : ℝ  ⊢ (Ioi |s|).indicator … r = (Ioi 0).indicator … r
    by_cases h : |s| < r
    --> h : |s| < r
    · simp [h, (abs_nonneg s).trans_lt h]
    --> h : ¬|s| < r
    · simp [h, indicator]
  simp only [a]
  --> ⊢ (∫⁻ (x : ℝ), ∫⁻ (r : ℝ) in Ioi 0, if |x| < r then ENNReal.ofReal (2 * π * r) * F r x else 0) = …
  rw [lintegral_lintegral_swap (Measurable.ite (measurableSet_lt (by fun_prop) (by fun_prop)) (by fun_prop) (by fun_prop)).aemeasurable]
  --> ⊢ (∫⁻ (y : ℝ) in Ioi 0, ∫⁻ (x : ℝ), if |x| < y then ENNReal.ofReal (2 * π * y) * F y x else 0) = …
  refine lintegral_congr fun r => ?_
  --> r : ℝ  ⊢ (∫⁻ (x : ℝ), if |x| < r then ENNReal.ofReal (2 * π * r) * F r x else 0) = …
  rw [← lintegral_const_mul' _ _ ENNReal.ofReal_ne_top, ← lintegral_indicator measurableSet_Ioo]
  --> ⊢ … = ∫⁻ (a : ℝ), (Ioo (-r) r).indicator (fun a => ENNReal.ofReal (2 * π * r) * F r a) a
  simp [indicator, abs_lt]

lemma lintegral_radial {f : ℝ → ℝ} (hf : Measurable f) :
    ∫⁻ y : Space, ENNReal.ofReal (f ‖y‖) = ∫⁻ r in Ioi 0, ENNReal.ofReal (4 * π * r ^ 2 * f r) := by
  rw [cylinder (F := fun r _ => ENNReal.ofReal (f r)) (by fun_prop)]
  --> ⊢ ∫⁻ (r : ℝ) in Ioi 0, ENNReal.ofReal (2 * π * r) * ∫⁻ (s : ℝ) in Ioo (-r) r, ENNReal.ofReal (f r) = …
  refine setLIntegral_congr_fun measurableSet_Ioi fun r (h : 0 < r) => ?_
  --> r : ℝ;  h : 0 < r
  --> ⊢ ENNReal.ofReal (2 * π * r) * ∫⁻ (s : ℝ) in Ioo (-r) r, ENNReal.ofReal (f r) = ENNReal.ofReal (4 * π * r ^ 2 * f r)
  simp only [lintegral_const, Measure.restrict_apply_univ, volume_Ioo]
  --> ⊢ ENNReal.ofReal (2 * π * r) * (ENNReal.ofReal (f r) * ENNReal.ofReal (r - -r)) = …
  rw [← ENNReal.ofReal_mul' (by linarith), ← ENNReal.ofReal_mul (by positivity)]; congr 1; /-> ⊢ 2 * π * r * (f r * (r - -r)) = 4 * π * r ^ 2 * f r -/ ring

theorem newton {f : ℝ → ℝ} (hf : Measurable f) {x : Space} (hx : x ≠ 0) :
    pot (wd fun y => f ‖y‖) x = ∫⁻ r in Ioi 0, ENNReal.ofReal (4 * π * r ^ 2 * f r / max ‖x‖ r) := by
  obtain ⟨R, hR⟩ : ∃ R : Space ≃ₗᵢ[ℝ] Space, R (EuclideanSpace.single 0 ‖x‖) = x :=
    ⟨_, Submodule.reflection_sub (by simp)⟩
  have a0 := norm_pos_iff.2 hx
  --> a0 : 0 < ‖x‖
  generalize ‖x‖ = a at *
  --> a : ℝ;  hR : R (EuclideanSpace.single 0 a) = x;  a0 : 0 < a
  --> ⊢ pot (wd fun y => f ‖y‖) x = ∫⁻ (r : ℝ) in Ioi 0, ENNReal.ofReal (4 * π * r ^ 2 * f r / max a r)
  have e : ∀ y, ‖x - R y‖ = √(a ^ 2 + ‖y‖ ^ 2 - 2 * a * y 0) := by
    intro y
    --> y : Space
    rw [← hR, ← map_sub, R.norm_map, EuclideanSpace.norm_sq_eq, EuclideanSpace.norm_eq]
    --> ⊢ √(∑ i, ‖(EuclideanSpace.single 0 a - y).ofLp i‖ ^ 2) = √(a ^ 2 + ∑ i, ‖y.ofLp i‖ ^ 2 - 2 * a * y.ofLp 0)
    congr 1; simp [Fin.sum_univ_three]; /-> ⊢ (a - y.ofLp 0) ^ 2 + y.ofLp 1 ^ 2 + y.ofLp 2 ^ 2 = a ^ 2 + (y.ofLp 0 ^ 2 + y.ofLp 1 ^ 2 + y.ofLp 2 ^ 2) - 2 * a * y.ofLp 0 -/ ring
  rw [pot, lintegral_wd (by fun_prop), ← R.measurePreserving.lintegral_comp (by fun_prop)]
  --> ⊢ ∫⁻ (a : Space), ENNReal.ofReal (f ‖R a‖) * ENNReal.ofReal (1 / ‖x - R a‖) ∂volume = …
  simp only [e, R.norm_map]
  --> ⊢ ∫⁻ (a_1 : Space), ENNReal.ofReal (f ‖a_1‖) * ENNReal.ofReal (1 / √(a ^ 2 + ‖a_1‖ ^ 2 - 2 * a * a_1.ofLp 0)) ∂volume = …
  rw [cylinder (F := fun r s => ENNReal.ofReal (f r) * ENNReal.ofReal (1 / √(a ^ 2 + r ^ 2 - 2 * a * s))) (by fun_prop)]
  --> ⊢ ∫⁻ (r : ℝ) in Ioi 0, ENNReal.ofReal (2 * π * r) * ∫⁻ (s : ℝ) in Ioo (-r) r, ENNReal.ofReal (f r) * ENNReal.ofReal (1 / √(a ^ 2 + r ^ 2 - 2 * a * s)) = …
  refine setLIntegral_congr_fun measurableSet_Ioi fun r (h : 0 < r) => ?_
  --> r : ℝ;  h : 0 < r
  --> ⊢ ENNReal.ofReal (2 * π * r) * ∫⁻ (s : ℝ) in Ioo (-r) r, ENNReal.ofReal (f r) * ENNReal.ofReal (1 / √(a ^ 2 + r ^ 2 - 2 * a * s)) = ENNReal.ofReal (4 * π * r ^ 2 * f r / max a r)
  have d : ∀ s ∈ Ioo (-r) r, HasDerivAt (fun s => -√(a ^ 2 + r ^ 2 - 2 * a * s) / a) (1 / √(a ^ 2 + r ^ 2 - 2 * a * s)) s := by
    intro s hs
    --> s : ℝ;  hs : s ∈ Ioo (-r) r
    have p : 0 < a ^ 2 + r ^ 2 - 2 * a * s := by nlinarith [sq_nonneg (a - r), hs.2]
    refine (((((hasDerivAt_id' s).const_mul (2 * a)).const_sub _).sqrt p.ne').fun_neg.div_const a).congr_deriv ?_
    --> ⊢ -(-(2 * a * 1) / (2 * √(a ^ 2 + r ^ 2 - 2 * a * s))) / a = 1 / √(a ^ 2 + r ^ 2 - 2 * a * s)
    field_simp
  have i := intervalIntegral.integrableOn_deriv_of_nonneg (by fun_prop) d fun _ _ => by positivity
  --> i : IntegrableOn (fun x => 1 / √(a ^ 2 + r ^ 2 - 2 * a * x)) (Ioc (-r) r) volume
  have l : -r ≤ r := by linarith
  have v : ∫ s in Ioc (-r) r, 1 / √(a ^ 2 + r ^ 2 - 2 * a * s) = 2 * r / max a r := by
    rw [← intervalIntegral.integral_of_le l, intervalIntegral.integral_eq_sub_of_hasDerivAt_of_le l (by fun_prop) d
      ((intervalIntegrable_iff_integrableOn_Ioc_of_le l).2 i), show a ^ 2 + r ^ 2 - 2 * a * r = (a - r) ^ 2 by ring,
      show a ^ 2 + r ^ 2 - 2 * a * -r = (a + r) ^ 2 by ring, sqrt_sq_eq_abs, sqrt_sq (by positivity)]
    --> ⊢ -|a - r| / a - -(a + r) / a = 2 * r / max a r
    rcases le_total a r with c | c
    --> c : a ≤ r
    · rw [max_eq_right c, abs_of_nonpos (by linarith)]; field_simp; /-> ⊢ a - r - -(a + r) = a * 2 -/ ring
    --> c : r ≤ a
    · rw [max_eq_left c, abs_of_nonneg (by linarith)]; field_simp; /-> ⊢ -(a - r) - -(a + r) = r * 2 -/ ring
  rw [lintegral_const_mul' _ _ ENNReal.ofReal_ne_top, restrict_Ioo_eq_restrict_Ioc, lint i fun _ => by positivity, v,
    ← ENNReal.ofReal_mul' (by positivity), ← ENNReal.ofReal_mul (by positivity)]
  --> ⊢ ENNReal.ofReal (2 * π * r * (f r * (2 * r / max a r))) = ENNReal.ofReal (4 * π * r ^ 2 * f r / max a r)
  congr 1; /-> ⊢ 2 * π * r * (f r * (2 * r / max a r)) = 4 * π * r ^ 2 * f r / max a r -/ ring

end TF
end

/-! ## Approximate solutions of the radial Thomas–Fermi equation -/
noncomputable section
namespace TF
open MeasureTheory Real Filter Topology Set

abbrev I01 : Set ℝ := Ioo 0 1

/-- A radial density along a parameter `s ∈ (0, 1)`: at radius `r s` it is `g s * k s ^ 3 / (3 π²)`, where `k` is the
Fermi momentum of its own potential, so that `g = 1` is the Thomas–Fermi equation. `Q` is the charge inside,
and `P` the potential of the charge outside. -/
structure Prof (ε B q μ : ℝ) (r r' k g Q P H : ℝ → ℝ) : Prop where
  ε0 : 0 ≤ ε
  ε1 : ε ≤ 1 / 10
  μ0 : 0 ≤ μ
  q1 : q ≤ 1
  pos : ∀ s ∈ I01, 0 < r s ∧ 0 < r' s ∧ 0 < k s
  dr : ∀ s ∈ I01, HasDerivAt r (r' s) s
  cg : ContinuousOn g I01
  dk : ∀ s ∈ I01, DifferentiableAt ℝ k s
  gb : ∀ s ∈ I01, |g s - 1| ≤ ε
  dQ : ∀ s ∈ I01, HasDerivAt Q (g s * (4 / (3 * π) * r s ^ 2 * k s ^ 3 * r' s)) s
  dP : ∀ s ∈ I01, HasDerivAt P (-(g s * (4 / (3 * π) * r s ^ 2 * k s ^ 3 * r' s) / r s)) s
  kk : ∀ s ∈ I01, k s ^ 2 / 2 = (1 - Q s) / r s - P s - μ
  eH : ∀ s ∈ I01, H s = r s ^ 3 * k s ^ 5
  cQ : ContinuousOn Q (Icc 0 1)
  cP : ContinuousOn P (Icc 0 1)
  cH : ContinuousOn H (Icc 0 1)
  ends : Q 0 = 0 ∧ Q 1 = q ∧ P 0 = B ∧ P 1 = 0 ∧ H 0 = 0 ∧ H 1 = 0
  out : ∀ x, 0 < x → x ∉ r '' I01 → (∀ s ∈ I01, r s ≤ x) ∧ (1 - q) / x ≤ μ

/-- `f` is nonnegative and integrable on `(a, b)`, with integral `v`. -/
structure Has (a b : ℝ) (f : ℝ → ℝ) (v : ℝ) : Prop where
  p : ∀ s ∈ Ioo a b, 0 ≤ f s
  i : Integrable f (volume.restrict (Ioo a b))
  e : ∫ s in Ioo a b, f s = v

section
variable {a b v w : ℝ} {f f' F : ℝ → ℝ}
lemma ftc (hab : a ≤ b) (c : ContinuousOn F (Icc a b)) (d : ∀ s ∈ Ioo a b, HasDerivAt F (f s) s)
    (i : IntegrableOn f (Ioo a b)) : ∫ s in Ioo a b, f s = F b - F a := by
  rw [← integral_Ioc_eq_integral_Ioo, ← intervalIntegral.integral_of_le hab]
  --> ⊢ ∫ (x : ℝ) in a..b, f x = F b - F a
  exact intervalIntegral.integral_eq_sub_of_hasDerivAt_of_le hab c d ((intervalIntegrable_iff_integrableOn_Ioo_of_le hab).2 i)

lemma has_deriv (hab : a ≤ b) (c : ContinuousOn F (Icc a b)) (d : ∀ s ∈ Ioo a b, HasDerivAt F (f s) s)
    (p : ∀ s ∈ Ioo a b, 0 ≤ f s) (e : F b - F a = v) : Has a b f v :=
  have i := (intervalIntegral.integrableOn_deriv_of_nonneg c d p).mono_set Ioo_subset_Ioc_self
  ⟨p, i, (ftc hab c d i).trans e⟩

lemma Has.nonneg (h : Has a b f v) : 0 ≤ v := h.e ▸ setIntegral_nonneg measurableSet_Ioo h.p

lemma Has.lint (h : Has a b f v) (e : ∀ s ∈ Ioo a b, f' s = f s) :
    ∫⁻ s in Ioo a b, ENNReal.ofReal (f' s) = ENNReal.ofReal v := by
  rw [← h.e, ofReal_integral_eq_lintegral_ofReal h.i (ae_restrict_of_forall_mem measurableSet_Ioo h.p)]
  --> ⊢ ∫⁻ (s : ℝ) in Ioo a b, ENNReal.ofReal (f' s) = ∫⁻ (x : ℝ) in Ioo a b, ENNReal.ofReal (f x)
  exact setLIntegral_congr_fun measurableSet_Ioo fun s hs => by rw [e s hs]

lemma Has.mul (h : Has a b f v) {c : ℝ} (hc : 0 ≤ c) : Has a b (fun s => c * f s) (c * v) :=
  ⟨fun s hs => mul_nonneg hc (h.p s hs), h.i.const_mul c, by rw [integral_const_mul, h.e]⟩

lemma Has.le (h : Has a b f v) (h' : Has a b f' w) (l : ∀ s ∈ Ioo a b, f s ≤ f' s) : v ≤ w :=
  h.e ▸ h'.e ▸ setIntegral_mono_on h.i h'.i measurableSet_Ioo l

lemma Has.weight (h : Has a b f v) (c : ContinuousOn F (Ioo a b)) {l u : ℝ} (l0 : 0 ≤ l)
    (hb : ∀ s ∈ Ioo a b, l ≤ F s ∧ F s ≤ u) : ∃ w, Has a b (fun s => F s * f s) w ∧ l * v ≤ w ∧ w ≤ u * v := by
  have i := h.i.bdd_mul (c.aestronglyMeasurable measurableSet_Ioo) (c := u)
    (ae_restrict_of_forall_mem measurableSet_Ioo fun s hs => by rw [norm_of_nonneg (l0.trans (hb s hs).1)]; /-> s : ℝ;  hs : s ∈ Ioo a b  ⊢ F s ≤ u -/ exact (hb s hs).2)
  --> i : Integrable (fun x => F x * f x) (volume.restrict (Ioo a b))
  refine ⟨_, ⟨fun s hs => mul_nonneg (l0.trans (hb s hs).1) (h.p s hs), i, rfl⟩, ?_, ?_⟩ <;> rw [← h.e, ← integral_const_mul]
  --> ⊢ ∫ (a : ℝ) in Ioo a b, l * f a ≤ ∫ (s : ℝ) in Ioo a b, F s * f s
  · exact setIntegral_mono_on (h.i.const_mul _) i measurableSet_Ioo fun s hs => mul_le_mul_of_nonneg_right (hb s hs).1 (h.p s hs)
  --> ⊢ ∫ (s : ℝ) in Ioo a b, F s * f s ≤ ∫ (a : ℝ) in Ioo a b, u * f a
  · exact setIntegral_mono_on i (h.i.const_mul _) measurableSet_Ioo fun s hs => mul_le_mul_of_nonneg_right (hb s hs).2 (h.p s hs)
end

namespace Prof
variable {ε B q μ : ℝ} {r r' k g Q P H : ℝ → ℝ} (h : Prof ε B q μ r r' k g Q P H)
include h

/-- The charge for each unit of the parameter. -/
def m (_ : Prof ε B q μ r r' k g Q P H) (s : ℝ) : ℝ := g s * (4 / (3 * π) * r s ^ 2 * k s ^ 3 * r' s)

lemma facts {s} (hs : s ∈ I01) : 0 < r s ∧ 0 < r' s ∧ 0 < k s ∧ 0 < g s ∧ 0 < h.m s := by
  obtain ⟨a, b, c⟩ := h.pos s hs
  --> a : 0 < r s;  b : 0 < r' s;  c : 0 < k s
  have : 0 < g s := by linarith [(abs_le.1 (h.gb s hs)).1, h.ε1]
  exact ⟨a, b, c, this, by unfold m; /-> ⊢ 0 < g s * (4 / (3 * π) * r s ^ 2 * k s ^ 3 * r' s) -/ positivity⟩

lemma hasQ {a b : ℝ} (ha : 0 ≤ a) (hab : a ≤ b) (hb : b ≤ 1) : Has a b h.m (Q b - Q a) :=
  has_deriv hab (h.cQ.mono (Icc_subset_Icc ha hb)) (fun s hs => h.dQ s (Ioo_subset_Ioo ha hb hs))
    (fun _ hs => (h.facts (Ioo_subset_Ioo ha hb hs)).2.2.2.2.le) rfl

lemma hasP {a b : ℝ} (ha : 0 ≤ a) (hab : a ≤ b) (hb : b ≤ 1) : Has a b (fun s => h.m s / r s) (P a - P b) :=
  has_deriv hab (h.cP.mono (Icc_subset_Icc ha hb)).neg (fun s hs => (h.dP s (Ioo_subset_Ioo ha hb hs)).neg.congr_deriv (neg_neg _))
    (fun s hs => by obtain ⟨_, _, _, _, _⟩ := h.facts (Ioo_subset_Ioo ha hb hs); positivity) (by simp; /-> ⊢ -P b + P a = P a - P b -/ ring)

lemma cr : ContinuousOn r I01 := fun s hs => (h.dr s hs).continuousAt.continuousWithinAt
lemma ck : ContinuousOn k I01 := fun s hs => (h.dk s hs).continuousAt.continuousWithinAt

lemma mono : StrictMonoOn r I01 := strictMonoOn_of_deriv_pos (convex_Ioo _ _) h.cr fun s hs => by
  --> ⊢ 0 < deriv r s
  rw [interior_Ioo] at hs; rw [(h.dr s hs).deriv]; /-> hs : s ∈ Ioo 0 1  ⊢ 0 < r' s -/ exact (h.pos s hs).2.1

lemma nhds {s} (hs : s ∈ I01) : r '' I01 ∈ 𝓝 (r s) := by
  obtain ⟨a, a0, a1⟩ := exists_between hs.1
  --> a : ℝ;  a0 : 0 < a;  a1 : a < s
  obtain ⟨b, b0, b1⟩ := exists_between hs.2
  --> b : ℝ;  b0 : s < b;  b1 : b < 1
  have sub : Icc a b ⊆ I01 := Icc_subset_Ioo a0 b1
  exact mem_of_superset (Icc_mem_nhds (h.mono ⟨a0, a1.trans hs.2⟩ hs a1) (h.mono hs ⟨hs.1.trans b0, b1⟩ b0))
    ((intermediate_value_Icc (a1.trans b0).le (h.cr.mono sub)).trans (image_mono sub))

lemma lift {f : ℝ → ℝ} (c : ContinuousOn f I01) :
    ∃ F : ℝ → ℝ, Measurable F ∧ (∀ s ∈ I01, F (r s) = f s) ∧ (∀ s ∈ I01, ContinuousAt F (r s)) ∧ ∀ x, x ∉ r '' I01 → F x = 0 := by
  classical
  have li := h.mono.injOn.leftInvOn_invFunOn
  --> li : LeftInvOn (Function.invFunOn r I01) r I01
  generalize Function.invFunOn r I01 = v at li
  --> v : ℝ → ℝ;  li : LeftInvOn v r I01
  have o : IsOpen (r '' I01) := isOpen_iff_mem_nhds.2 (forall_mem_image.2 fun s hs => h.nhds hs)
  have cv : ∀ s ∈ I01, ContinuousAt (f ∘ v) (r s) := by
    intro s hs
    --> s : ℝ;  hs : s ∈ I01
    refine (c.continuousAt (isOpen_Ioo.mem_nhds hs)).comp_of_eq (StrictMonoOn.continuousAt_of_image_mem_nhds ?_ (h.nhds hs) ?_) (li hs)
    --> ⊢ StrictMonoOn v (r '' I01)
    · rintro _ ⟨a, ha, rfl⟩ _ ⟨b, hb, rfl⟩ l
      --> a : ℝ;  ha : a ∈ I01;  b : ℝ;  hb : b ∈ I01;  l : r a < r b  ⊢ v (r a) < v (r b)
      rwa [li ha, li hb, ← h.mono.lt_iff_lt ha hb]
    --> ⊢ v '' r '' I01 ∈ 𝓝 (v (r s))
    · rw [li.image_image, li hs]; /-> ⊢ I01 ∈ 𝓝 s -/ exact isOpen_Ioo.mem_nhds hs
  refine ⟨(r '' I01).piecewise (f ∘ v) 0, ContinuousOn.measurable_piecewise ?_ continuousOn_const o.measurableSet, fun s hs => ?_,
    fun s hs => (cv s hs).congr ?_, fun x hx => piecewise_eq_of_notMem _ _ _ hx⟩
  --> ⊢ ContinuousOn (f ∘ v) (r '' I01)
  · rintro _ ⟨s, hs, rfl⟩; /-> s : ℝ;  hs : s ∈ I01  ⊢ ContinuousWithinAt (f ∘ v) (r '' I01) (r s) -/ exact (cv s hs).continuousWithinAt
  --> s : ℝ;  hs : s ∈ I01  ⊢ (r '' I01).piecewise (f ∘ v) 0 (r s) = f s
  · rw [piecewise_eq_of_mem _ _ _ (mem_image_of_mem r hs), Function.comp, li hs]
  --> s : ℝ;  hs : s ∈ I01  ⊢ f ∘ v =ᶠ[𝓝 (r s)] (r '' I01).piecewise (f ∘ v) 0
  · filter_upwards [h.nhds hs] with x hx using (piecewise_eq_of_mem _ _ _ hx).symm

lemma change {G : ℝ → ℝ} (z : ∀ x, x ∉ r '' I01 → G x = 0) :
    ∫⁻ x in Ioi 0, ENNReal.ofReal (G x) = ∫⁻ s in I01, ENNReal.ofReal (r' s * G (r s)) := by
  have a : Function.support (fun x => ENNReal.ofReal (G x)) ⊆ r '' I01 := Function.support_subset_iff'.2 fun x hx => by simp [z x hx]
  rw [setLIntegral_eq_of_support_subset (s := Ioi 0) (a.trans (image_subset_iff.2 fun s hs => (h.pos s hs).1)),
    ← setLIntegral_eq_of_support_subset a,
    lintegral_image_eq_lintegral_abs_deriv_mul measurableSet_Ioo (fun s hs => (h.dr s hs).hasDerivWithinAt) h.mono.injOn]
  --> ⊢ ∫⁻ (x : ℝ) in Ioo 0 1, ENNReal.ofReal |r' x| * ENNReal.ofReal (G (r x)) = …
  exact setLIntegral_congr_fun measurableSet_Ioo fun s hs => by
    --> s : ℝ;  hs : s ∈ Ioo 0 1
    --> ⊢ ENNReal.ofReal |r' s| * ENNReal.ofReal (G (r s)) = ENNReal.ofReal (r' s * G (r s))
    rw [abs_of_pos (h.pos s hs).2.1, ENNReal.ofReal_mul (h.pos s hs).2.1.le]

lemma space {G f : ℝ → ℝ} {v : ℝ} (hf : Has 0 1 f v) (mG : Measurable G) (z : ∀ x, x ∉ r '' I01 → G x = 0)
    (e : ∀ s ∈ I01, r' s * (4 * π * r s ^ 2 * G (r s)) = f s) :
    Integrable (fun x : Space => G ‖x‖) ∧ ∫ x : Space, G ‖x‖ = v := by
  have p : ∀ x, 0 ≤ G x := by
    intro x
    --> x : ℝ
    by_cases hx : x ∈ r '' I01
    --> hx : x ∈ r '' I01
    · obtain ⟨s, hs, rfl⟩ := hx
      --> s : ℝ;  hs : s ∈ I01  ⊢ 0 ≤ G (r s)
      obtain ⟨_, a, _⟩ := h.pos s hs
      --> left✝ : 0 < r s;  a : 0 < r' s;  right✝ : 0 < k s
      exact nonneg_of_mul_nonneg_right (nonneg_of_mul_nonneg_right ((hf.p s hs).trans_eq (e s hs).symm) a) (by positivity)
    --> hx : x ∉ r '' I01
    · exact (z x hx).ge
  have a := lintegral_radial mG
  --> a : ∫⁻ (y : Space), ENNReal.ofReal (G ‖y‖) = ∫⁻ (r : ℝ) in Ioi 0, ENNReal.ofReal (4 * π * r ^ 2 * G r)
  rw [h.change fun x hx => by simp [z x hx], hf.lint e] at a
  --> a : ∫⁻ (y : Space), ENNReal.ofReal (G ‖y‖) = ENNReal.ofReal v
  have i := (of_lintegral_le (by fun_prop) (fun x => p _) hf.nonneg a.le).1
  --> i : Integrable (fun x => G ‖x‖) volume
  rw [lint i fun x => p _, ENNReal.ofReal_eq_ofReal_iff (integral_nonneg fun x => p _) hf.nonneg] at a
  --> a : ∫ (x : Space), G ‖x‖ = v
  exact ⟨i, a⟩

lemma signs {s} (hs : s ∈ I01) : 0 ≤ Q s ∧ Q s ≤ 1 ∧ 0 ≤ P s ∧ P s ≤ B := by
  have a := (h.hasQ le_rfl hs.1.le hs.2.le).nonneg
  --> a : 0 ≤ Q s - Q 0
  have b := (h.hasQ hs.1.le hs.2.le le_rfl).nonneg
  --> b : 0 ≤ Q 1 - Q s
  have c := (h.hasP le_rfl hs.1.le hs.2.le).nonneg
  --> c : 0 ≤ P 0 - P s
  have d := (h.hasP hs.1.le hs.2.le le_rfl).nonneg
  --> d : 0 ≤ P s - P 1
  have := h.ends
  --> this : Q 0 = 0 ∧ Q 1 = q ∧ P 0 = B ∧ P 1 = 0 ∧ H 0 = 0 ∧ H 1 = 0
  have := h.q1
  --> this : q ≤ 1
  grind

/-- The virial theorem, up to the residual. -/
lemma virial : ∃ J D, Has 0 1 (fun s => 2 / (3 * π) * r s ^ 2 * k s ^ 5 * r' s) J ∧
    Has 0 1 (fun s => h.m s * (Q s / r s + P s)) (2 * D) ∧
    |B - μ * q - 2 * D - J| ≤ ε * J ∧ |B - D - 6 / 5 * J| ≤ 6 / 5 * ε * J := by
  obtain ⟨Q0, Q1, P0, P1, H0, H1⟩ := h.ends
  --> Q0 : Q 0 = 0;  Q1 : Q 1 = q;  P0 : P 0 = B;  P1 : P 1 = 0;  H0 : H 0 = 0;  H1 : H 1 = 0
  have hq := h.hasQ le_rfl one_pos.le le_rfl
  --> hq : Has 0 1 h.m (Q 1 - Q 0)
  have hB := h.hasP le_rfl one_pos.le le_rfl
  --> hB : Has 0 1 (fun s => h.m s / r s) (P 0 - P 1)
  rw [Q0, Q1, sub_zero] at hq
  --> hq : Has 0 1 h.m q
  rw [P0, P1, sub_zero] at hB
  --> hB : Has 0 1 (fun s => h.m s / r s) B
  have cQ := h.cQ.mono Ioo_subset_Icc_self
  --> cQ : ContinuousOn Q (Ioo 0 1)
  obtain ⟨D, hD, -⟩ := hB.weight cQ le_rfl fun s hs => ⟨(h.signs hs).1, (h.signs hs).2.1⟩
  --> D : ℝ;  hD : Has 0 1 (fun s => Q s * (h.m s / r s)) D
  obtain ⟨D', hD', -⟩ := hq.weight (h.cP.mono Ioo_subset_Icc_self) le_rfl fun s hs => (h.signs hs).2.2
  --> D' : ℝ;  hD' : Has 0 1 (fun s => P s * h.m s) D'
  have e1 := ftc one_pos.le (h.cQ.mul h.cP) (fun s hs => ((h.dQ s hs).mul (h.dP s hs)).congr_deriv (by unfold m; ring)) (hD'.i.sub' hD.i)
  --> e1 : ∫ (s : ℝ) in Ioo 0 1, P s * h.m s - Q s * (h.m s / r s) = (Q * P) 1 - (Q * P) 0
  rw [integral_sub hD'.i hD.i, hD.e, hD'.e] at e1
  --> e1 : D' - D = (Q * P) 1 - (Q * P) 0
  obtain rfl : D' = D := by simpa [Q0, P1, sub_eq_zero] using e1
  have hJ' : Has 0 1 (fun s => h.m s / r s - Q s * (h.m s / r s) - P s * h.m s - μ * h.m s) (B - D' - D' - μ * q) := by
    refine ⟨fun s hs => ?_, ((hB.i.sub' hD.i).sub' hD'.i).sub' (hq.i.const_mul _), ?_⟩
    --> s : ℝ;  hs : s ∈ Ioo 0 1  ⊢ 0 ≤ h.m s / r s - Q s * (h.m s / r s) - P s * h.m s - μ * h.m s
    · refine (mul_nonneg (h.facts hs).2.2.2.2.le (show 0 ≤ k s ^ 2 / 2 by positivity)).trans_eq ?_
      --> ⊢ h.m s * (k s ^ 2 / 2) = h.m s / r s - Q s * (h.m s / r s) - P s * h.m s - μ * h.m s
      rw [h.kk s hs]; /-> ⊢ h.m s * ((1 - Q s) / r s - P s - μ) = h.m s / r s - Q s * (h.m s / r s) - P s * h.m s - μ * h.m s -/ ring
    --> ⊢ ∫ (s : ℝ) in Ioo 0 1, h.m s / r s - Q s * (h.m s / r s) - P s * h.m s - μ * h.m s = B - D' - D' - μ * q
    · rw [integral_sub ((hB.i.sub' hD.i).sub' hD'.i) (hq.i.const_mul _), integral_sub (hB.i.sub' hD.i) hD'.i,
        integral_sub hB.i hD.i, integral_const_mul, hB.e, hD.e, hD'.e, hq.e]
  have hV' : Has 0 1 (fun s => h.m s / r s - Q s * (h.m s / r s)) (B - D') :=
    ⟨fun s hs => by nlinarith [hB.p s hs, (h.signs hs).2.1], hB.i.sub' hD.i, by rw [integral_sub hB.i hD.i, hB.e, hD.e]⟩
  have ung : ∀ {f v}, Has 0 1 f v → ∀ f' : ℝ → ℝ, (∀ s ∈ I01, f s = g s * f' s) → ∃ w, Has 0 1 f' w ∧ |v - w| ≤ ε * w := by
    intro f v hf f' e
    --> f : ℝ → ℝ;  v : ℝ;  hf : Has 0 1 f v;  f' : ℝ → ℝ;  e : ∀ s ∈ I01, f s = g s * f' s
    have e' : ∀ s ∈ I01, (g s)⁻¹ * f s = f' s := fun s hs => by rw [e s hs, inv_mul_cancel_left₀ (h.facts hs).2.2.2.1.ne']
    obtain ⟨w, hw, -⟩ := hf.weight (F := fun s => (g s)⁻¹) (h.cg.inv₀ fun s hs => (h.facts hs).2.2.2.1.ne') le_rfl (u := 2) fun s hs =>
      ⟨inv_nonneg.2 (h.facts hs).2.2.2.1.le, inv_le_of_inv_le₀ two_pos (by linarith [(abs_le.1 (h.gb s hs)).1, h.ε1])⟩
    --> w : ℝ;  hw : Has 0 1 (fun s => (g s)⁻¹ * f s) w
    have hw' : Has 0 1 f' w := ⟨fun s hs => e' s hs ▸ hw.p s hs, IntegrableOn.congr_fun hw.i e' measurableSet_Ioo,
      (setIntegral_congr_fun measurableSet_Ioo e').symm.trans hw.e⟩
    have a := hf.le (hw'.mul (c := 1 + ε) (by linarith [h.ε0])) fun s hs => by
      --> s : ℝ;  hs : s ∈ Ioo 0 1  ⊢ f s ≤ (1 + ε) * f' s
      nlinarith [e s hs, hw'.p s hs, (abs_le.1 (h.gb s hs)).2]
    --> a : v ≤ (1 + ε) * w
    have b := (hw'.mul (c := 1 - ε) (by linarith [h.ε1])).le hf fun s hs => by
      --> s : ℝ;  hs : s ∈ Ioo 0 1  ⊢ (1 - ε) * f' s ≤ f s
      nlinarith [e s hs, hw'.p s hs, (abs_le.1 (h.gb s hs)).1]
    --> b : (1 - ε) * w ≤ v
    exact ⟨w, hw', abs_le.2 ⟨by linarith, by linarith⟩⟩
  obtain ⟨J, hJ, eJ⟩ := ung hJ' (fun s => 2 / (3 * π) * r s ^ 2 * k s ^ 5 * r' s) fun s hs => by
    --> s : ℝ;  hs : s ∈ I01
    --> ⊢ h.m s / r s - Q s * (h.m s / r s) - P s * h.m s - μ * h.m s = g s * (2 / (3 * π) * r s ^ 2 * k s ^ 5 * r' s)
    have := h.kk s hs
    --> this : k s ^ 2 / 2 = (1 - Q s) / r s - P s - μ
    linear_combination (norm := (unfold m; ring)) -h.m s * this
  --> J : ℝ;  hJ : Has 0 1 (fun s => 2 / (3 * π) * r s ^ 2 * k s ^ 5 * r' s) J
  --> eJ : |B - D' - D' - μ * q - J| ≤ ε * J
  obtain ⟨V, hV, eV⟩ := ung hV' (fun s => 4 / (3 * π) * r s ^ 2 * k s ^ 3 * r' s / r s * (1 - Q s)) fun s hs => by unfold m; /-> s : ℝ;  hs : s ∈ I01  ⊢ g s * (4 / (3 * π) * r s ^ 2 * k s ^ 3 * r' s) / r s - Q s * (g s * (4 / (3 * π) * r s ^ 2 * k s ^ 3 * r' s) / r s) = g s * (4 / (3 * π) * r s ^ 2 * k s ^ 3 * r' s / r s * (1 - Q s)) -/ ring
  --> V : ℝ;  hV : Has 0 1 (fun s => 4 / (3 * π) * r s ^ 2 * k s ^ 3 * r' s / r s * (1 - Q s)) V
  --> eV : |B - D' - V| ≤ ε * V
  have e2 := ftc one_pos.le h.cH (fun s hs => by
    --> s : ℝ;  hs : s ∈ Ioo 0 1
    --> ⊢ HasDerivAt H (9 * π / 2 * (2 / (3 * π) * r s ^ 2 * k s ^ 5 * r' s) - 15 * π / 4 * (4 / (3 * π) * r s ^ 2 * k s ^ 3 * r' s / r s * (1 - Q s))) s
    obtain ⟨_, _, _⟩ := h.pos s hs
    --> left✝¹ : 0 < r s;  left✝ : 0 < r' s;  right✝ : 0 < k s
    have dk := (h.dk s hs).hasDerivAt
    --> dk : HasDerivAt k (deriv k s) s
    have nb := isOpen_Ioo.mem_nhds hs
    --> nb : Ioo 0 1 ∈ 𝓝 s
    have := ((dk.fun_pow 2).div_const 2).unique ((((((h.dQ s hs).const_sub 1).fun_div (h.dr s hs) (h.pos s hs).1.ne').fun_sub
      (h.dP s hs)).sub_const μ).congr_of_eventuallyEq (eventually_of_mem nb h.kk))
    --> this : ↑2 * k s ^ (2 - 1) * deriv k s / 2 = (-(g s * (4 / (3 * π) * r s ^ 2 * k s ^ 3 * r' s)) * r s - (1 - Q s) * r' s) / r s ^ 2 - -(g s * (4 / (3 * π) * r s ^ 2 * k s ^ 3 * r' s) / r s)
    have e : deriv k s = -(1 - Q s) * r' s / r s ^ 2 / k s := by
      norm_num at this; field_simp at this ⊢; apply mul_left_cancel₀ pi_ne_zero; /-> this : k s * deriv k s * 3 * π * r s ^ 2 = r' s * (-(k s ^ 3 * g s * 4 * r s ^ 3) - 3 * π * (1 - Q s) + k s ^ 3 * g s * 4 * r s ^ 3)  ⊢ π * (k s * deriv k s * r s ^ 2) = π * -(r' s * (1 - Q s)) -/ linarith
    refine ((((h.dr s hs).fun_pow 3).fun_mul (dk.fun_pow 5)).congr_of_eventuallyEq (eventually_of_mem nb h.eH)).congr_deriv ?_
    --> ⊢ ↑3 * r s ^ (3 - 1) * r' s * k s ^ 5 + r s ^ 3 * (↑5 * k s ^ (5 - 1) * deriv k s) = … - …
    rw [e]; norm_num; field_simp; ring) ((hJ.i.const_mul (9 * π / 2)).sub' (hV.i.const_mul (15 * π / 4)))
  --> e2 : ∫ (s : ℝ) in Ioo 0 1, 9 * π / 2 * (2 / (3 * π) * r s ^ 2 * k s ^ 5 * r' s) - 15 * π / 4 * (4 / (3 * π) * r s ^ 2 * k s ^ 3 * r' s / r s * (1 - Q s)) = H 1 - H 0
  rw [integral_sub (hJ.i.const_mul _) (hV.i.const_mul _), integral_const_mul, integral_const_mul, hJ.e, hV.e, H0, H1] at e2
  --> e2 : 9 * π / 2 * J - 15 * π / 4 * V = 0 - 0
  obtain rfl : V = 6 / 5 * J := by apply mul_left_cancel₀ pi_ne_zero; /-> ⊢ π * V = π * (6 / 5 * J) -/ linarith
  have e3 : (fun s => h.m s * (Q s / r s + P s)) = fun s => Q s * (h.m s / r s) + P s * h.m s := by funext s; /-> s : ℝ  ⊢ h.m s * (Q s / r s + P s) = Q s * (h.m s / r s) + P s * h.m s -/ ring
  refine ⟨J, D', hJ, ?_, by convert eJ using 2; ring, by linarith⟩
  --> ⊢ Has 0 1 (fun s => h.m s * (Q s / r s + P s)) (2 * D')
  rw [e3]
  --> ⊢ Has 0 1 (fun s => Q s * (h.m s / r s) + P s * h.m s) (2 * D')
  exact ⟨fun s hs => add_nonneg (hD.p s hs) (hD'.p s hs), hD.i.add hD'.i, by rw [integral_add hD.i hD'.i, hD.e, hD'.e, two_mul]⟩

end Prof
end TF
end

/-! ## An approximate solution encloses the energy from both sides -/
noncomputable section
namespace TF
open MeasureTheory Real Filter Topology Set

theorem Prof.enclose {ε B q μ lam : ℝ} {r r' k g Q P H : ℝ → ℝ} (h : Prof ε B q μ r r' k g Q P H)
    (l0 : 0 < lam) (lq : q ≤ lam) :
    (∀ b, b < -(3 / 7 * (B + μ * q)) * (1 + 12 * ε) - μ * (lam - q) → ClaimAt lam b) ∧
    ∀ b, b ≤ 0 → -(3 / 7 * (B + μ * q)) * (1 - 12 * ε) < b → ¬ClaimAt lam b := by
  obtain ⟨Q0, Q1, P0, P1, -⟩ := h.ends
  --> Q0 : Q 0 = 0;  Q1 : Q 1 = q;  P0 : P 0 = B;  P1 : P 1 = 0
  have hq := h.hasQ le_rfl one_pos.le le_rfl
  --> hq : Has 0 1 h.m (Q 1 - Q 0)
  have hB := h.hasP le_rfl one_pos.le le_rfl
  --> hB : Has 0 1 (fun s => h.m s / r s) (P 0 - P 1)
  rw [Q0, Q1, sub_zero] at hq
  --> hq : Has 0 1 h.m q
  rw [P0, P1, sub_zero] at hB
  --> hB : Has 0 1 (fun s => h.m s / r s) B
  obtain ⟨J, D, hJ, hD, v1, v2⟩ := h.virial
  --> J D : ℝ;  hJ : Has 0 1 (fun s => 2 / (3 * π) * r s ^ 2 * k s ^ 5 * r' s) J
  --> hD : Has 0 1 (fun s => h.m s * (Q s / r s + P s)) (2 * D);  v1 : |B - μ * q - 2 * D - J| ≤ ε * J
  --> v2 : |B - D - 6 / 5 * J| ≤ 6 / 5 * ε * J
  have ε0 := h.ε0
  --> ε0 : 0 ≤ ε
  have ε1 := h.ε1
  --> ε1 : ε ≤ 1 / 10
  obtain ⟨γ, cγ, hγ⟩ : ∃ γ : ℝ → ℝ, ContinuousOn γ I01 ∧ ∀ s ∈ I01, 0 ≤ γ s ∧ γ s ^ 3 = g s :=
    ⟨fun s => g s ^ ((3 : ℕ) : ℝ)⁻¹, h.cg.rpow_const (by simp), fun s hs =>
      ⟨rpow_nonneg (h.facts hs).2.2.2.1.le _, rpow_inv_natCast_pow (h.facts hs).2.2.2.1.le (by simp)⟩⟩
  obtain ⟨κ, κm, κe, κc, κz⟩ := h.lift (f := fun s => γ s * k s) (cγ.mul h.ck)
  --> κ : ℝ → ℝ;  κm : Measurable κ;  κe : ∀ s ∈ I01, κ (r s) = γ s * k s
  --> κc : ∀ s ∈ I01, ContinuousAt κ (r s);  κz : ∀ x ∉ r '' I01, κ x = 0
  obtain ⟨K, Km, Ke, -, Kz⟩ := h.lift h.ck
  --> K : ℝ → ℝ;  Km : Measurable K;  Ke : ∀ s ∈ I01, K (r s) = k s;  Kz : ∀ x ∉ r '' I01, K x = 0
  obtain ⟨U, Um, Ue, -, Uz⟩ := h.lift (f := fun s => Q s / r s + P s)
    (((h.cQ.mono Ioo_subset_Icc_self).div h.cr fun s hs => (h.pos s hs).1.ne').add (h.cP.mono Ioo_subset_Icc_self))
  --> U : ℝ → ℝ;  Um : Measurable U;  Ue : ∀ s ∈ I01, U (r s) = Q s / r s + P s
  --> Uz : ∀ x ∉ r '' I01, U x = 0
  have cases : ∀ x, (∃ s ∈ I01, r s = x) ∨ x ∉ r '' I01 := fun x => em _
  have κ0 : ∀ x, 0 ≤ κ x := fun x => by
    --> x : ℝ  ⊢ 0 ≤ κ x
    obtain ⟨s, hs, rfl⟩ | hx := cases x
    --> s : ℝ;  hs : s ∈ I01  ⊢ 0 ≤ κ (r s)
    · rw [κe s hs]; /-> ⊢ 0 ≤ γ s * k s -/ exact mul_nonneg (hγ s hs).1 (h.pos s hs).2.2.le
    --> hx : x ∉ r '' I01
    · rw [κz x hx]
  have K0 : ∀ x, 0 ≤ K x := fun x => by
    --> x : ℝ  ⊢ 0 ≤ K x
    obtain ⟨s, hs, rfl⟩ | hx := cases x
    --> s : ℝ;  hs : s ∈ I01  ⊢ 0 ≤ K (r s)
    · rw [Ke s hs]; /-> ⊢ 0 ≤ k s -/ exact (h.pos s hs).2.2.le
    --> hx : x ∉ r '' I01
    · rw [Kz x hx]
  have em : ∀ s ∈ I01, r' s * (4 * π * r s ^ 2 * (κ (r s) ^ 3 / (3 * π ^ 2))) = h.m s := fun s hs => by
    --> s : ℝ;  hs : s ∈ I01  ⊢ r' s * (4 * π * r s ^ 2 * (κ (r s) ^ 3 / (3 * π ^ 2))) = h.m s
    rw [κe s hs, mul_pow, (hγ s hs).2, Prof.m]; /-> ⊢ r' s * (4 * π * r s ^ 2 * (g s * k s ^ 3 / (3 * π ^ 2))) = g s * (4 / (3 * π) * r s ^ 2 * k s ^ 3 * r' s) -/ field_simp
  obtain ⟨i3, e3⟩ := h.space (G := fun x => κ x ^ 3 / (3 * π ^ 2)) hq (by fun_prop) (fun x hx => by simp [κz x hx]) em
  --> i3 : Integrable (fun x => κ ‖x‖ ^ 3 / (3 * π ^ 2)) volume
  --> e3 : ∫ (x : Space), κ ‖x‖ ^ 3 / (3 * π ^ 2) = q
  obtain ⟨iA, eA⟩ := h.space (G := fun x => κ x ^ 3 / (3 * π ^ 2) * (1 / x)) hB (by fun_prop) (fun x hx => by simp [κz x hx])
    fun s hs => by rw [← em s hs]; /-> s : ℝ;  hs : s ∈ I01  ⊢ r' s * (4 * π * r s ^ 2 * (κ (r s) ^ 3 / (3 * π ^ 2) * (1 / r s))) = r' s * (4 * π * r s ^ 2 * (κ (r s) ^ 3 / (3 * π ^ 2))) / r s -/ ring
  --> iA : Integrable (fun x => κ ‖x‖ ^ 3 / (3 * π ^ 2) * (1 / ‖x‖)) volume
  --> eA : ∫ (x : Space), κ ‖x‖ ^ 3 / (3 * π ^ 2) * (1 / ‖x‖) = B
  obtain ⟨iK, eK⟩ := h.space (G := fun x => K x ^ 5) (hJ.mul (c := 6 * π ^ 2) (by positivity)) (by fun_prop)
    (fun x hx => by simp [Kz x hx]) fun s hs => by rw [Ke s hs]; field_simp; /-> s : ℝ;  hs : s ∈ I01  ⊢ r' s * 4 * r s ^ 2 * k s ^ 5 * 3 = r' s * r s ^ 2 * k s ^ 5 * 6 * 2 -/ ring
  --> iK : Integrable (fun x => K ‖x‖ ^ 5) volume;  eK : ∫ (x : Space), K ‖x‖ ^ 5 = 6 * π ^ 2 * J
  obtain ⟨T, hT, -, eT⟩ := hJ.weight (F := fun s => γ s ^ 5) (cγ.pow 5) le_rfl (u := 1 + 21 / 10 * ε) fun s hs => by
    --> s : ℝ;  hs : s ∈ Ioo 0 1  ⊢ 0 ≤ γ s ^ 5 ∧ γ s ^ 5 ≤ 1 + 21 / 10 * ε
    obtain ⟨a, b⟩ := hγ s hs
    --> a : 0 ≤ γ s;  b : γ s ^ 3 = g s
    refine ⟨by positivity, ?_⟩
    --> ⊢ γ s ^ 5 ≤ 1 + 21 / 10 * ε
    rcases le_total (γ s) 1 with c | c
    --> c : γ s ≤ 1
    · linarith [pow_le_one₀ (n := 5) a c]
    --> c : 1 ≤ γ s
    · have d : γ s ^ 5 ≤ γ s ^ (3 * 2) := pow_le_pow_right₀ c (by simp)
      rw [pow_mul, b] at d
      --> d : γ s ^ 5 ≤ g s ^ 2
      nlinarith [abs_le.1 (h.gb s hs)]
  --> T : ℝ;  hT : Has 0 1 (fun s => γ s ^ 5 * (2 / (3 * π) * r s ^ 2 * k s ^ 5 * r' s)) T
  --> eT : T ≤ (1 + 21 / 10 * ε) * J
  obtain ⟨i5, e5⟩ := h.space (G := fun x => κ x ^ 5) (hT.mul (c := 6 * π ^ 2) (by positivity)) (by fun_prop)
    (fun x hx => by simp [κz x hx]) fun s hs => by rw [κe s hs]; field_simp; /-> s : ℝ;  hs : s ∈ I01  ⊢ r' s * 4 * r s ^ 2 * γ s ^ 5 * k s ^ 5 * 3 = r' s * r s ^ 2 * γ s ^ 5 * k s ^ 5 * 6 * 2 -/ ring
  --> i5 : Integrable (fun x => κ ‖x‖ ^ 5) volume;  e5 : ∫ (x : Space), κ ‖x‖ ^ 5 = 6 * π ^ 2 * T
  have pe : ∀ x : Space, x ≠ 0 → pot (wd (rho fun y => κ ‖y‖)) x = ∫⁻ s in I01, ENNReal.ofReal (h.m s / max ‖x‖ (r s)) := by
    intro x hx
    --> x : Space;  hx : x ≠ 0
    refine (newton (f := fun x => κ x ^ 3 / (3 * π ^ 2)) (by fun_prop) hx).trans ?_
    --> ⊢ ∫⁻ (r : ℝ) in Ioi 0, ENNReal.ofReal (4 * π * r ^ 2 * (κ r ^ 3 / (3 * π ^ 2)) / max ‖x‖ r) = …
    rw [h.change fun x hx => by simp [κz x hx]]
    --> ⊢ ∫⁻ (s : ℝ) in I01, ENNReal.ofReal (r' s * (4 * π * r s ^ 2 * (κ (r s) ^ 3 / (3 * π ^ 2)) / max ‖x‖ (r s))) = …
    exact setLIntegral_congr_fun measurableSet_Ioo fun s hs => by rw [← em s hs, mul_div_assoc']
  have nz : ∀ (x : Space), ∀ s ∈ I01, r s = ‖x‖ → x ≠ 0 := fun x s hs e => norm_pos_iff.1 (e ▸ (h.pos s hs).1)
  have pin : ∀ (x : Space), ∀ s ∈ I01, r s = ‖x‖ → pot (wd (rho fun y => κ ‖y‖)) x = ENNReal.ofReal (Q s / r s + P s) := by
    intro x s hs e
    --> x : Space;  s : ℝ;  hs : s ∈ I01;  e : r s = ‖x‖
    have a := (h.hasQ le_rfl hs.1.le hs.2.le).mul (inv_nonneg.2 (h.pos s hs).1.le)
    --> a : Has 0 s (fun s_1 => (r s)⁻¹ * h.m s_1) ((r s)⁻¹ * (Q s - Q 0))
    have b := h.hasP hs.1.le hs.2.le le_rfl
    --> b : Has s 1 (fun s => h.m s / r s) (P s - P 1)
    rw [pe x (nz x s hs e), ← e, I01, ← Ioo_union_Ico_eq_Ioo hs.1 hs.2.le, lintegral_union measurableSet_Ico (by grind),
      ← restrict_Ioo_eq_restrict_Ico, a.lint, b.lint, ← ENNReal.ofReal_add a.nonneg b.nonneg, Q0, P1]
    --> ⊢ ENNReal.ofReal ((r s)⁻¹ * (Q s - 0) + (P s - 0)) = ENNReal.ofReal (Q s / r s + P s)
    · congr 1; /-> ⊢ (r s)⁻¹ * (Q s - 0) + (P s - 0) = Q s / r s + P s -/ ring
    --> ⊢ ∀ s_1 ∈ Ioo s 1, h.m s_1 / max (r s) (r s_1) = h.m s_1 / r s_1
    · intro t ht; /-> t : ℝ;  ht : t ∈ Ioo s 1  ⊢ h.m t / max (r s) (r t) = h.m t / r t -/ rw [max_eq_right (h.mono hs ⟨hs.1.trans ht.1, ht.2⟩ ht.1).le]
    --> ⊢ ∀ s_1 ∈ Ioo 0 s, h.m s_1 / max (r s) (r s_1) = (r s)⁻¹ * h.m s_1
    · intro t ht; rw [max_eq_left (h.mono ⟨ht.1, ht.2.trans hs.2⟩ hs ht.2).le]; /-> t : ℝ;  ht : t ∈ Ioo 0 s  ⊢ h.m t / r s = (r s)⁻¹ * h.m t -/ ring
  have dd : DD (rho fun y => κ ‖y‖) = ENNReal.ofReal (2 * D) := by
    rw [DD, lintegral_wd (by unfold rho; /-> ⊢ Measurable fun x => (fun y => κ ‖y‖) x ^ 3 / (3 * π ^ 2) -/ fun_prop)]
    --> ⊢ ∫⁻ (x : Space), ENNReal.ofReal (rho (fun y => κ ‖y‖) x) * pot (wd (rho fun y => κ ‖y‖)) x = ENNReal.ofReal (2 * D)
    refine Eq.trans (lintegral_congr fun x => ?_) ((lintegral_radial (f := fun x => κ x ^ 3 / (3 * π ^ 2) * U x) (by fun_prop)).trans ?_)
    --> x : Space  ⊢ … = ENNReal.ofReal (κ ‖x‖ ^ 3 / (3 * π ^ 2) * U ‖x‖)
    · obtain ⟨s, hs, e⟩ | hx := cases ‖x‖
      --> s : ℝ;  hs : s ∈ I01;  e : r s = ‖x‖
      · have := κ0 ‖x‖
        --> this : 0 ≤ κ ‖x‖
        rw [pin x s hs e, ← Ue s hs, e, ENNReal.ofReal_mul (by positivity), rho]
      --> hx : ‖x‖ ∉ r '' I01
      · simp [rho, κz _ hx]
    --> ⊢ ∫⁻ (r : ℝ) in Ioi 0, ENNReal.ofReal (4 * π * r ^ 2 * (κ r ^ 3 / (3 * π ^ 2) * U r)) = ENNReal.ofReal (2 * D)
    · rw [h.change fun x hx => by simp [κz x hx]]
      --> ⊢ ∫⁻ (s : ℝ) in I01, ENNReal.ofReal (r' s * (4 * π * r s ^ 2 * (κ (r s) ^ 3 / (3 * π ^ 2) * U (r s)))) = ENNReal.ofReal (2 * D)
      exact hD.lint fun s hs => by rw [← em s hs, Ue s hs]; /-> s : ℝ;  hs : s ∈ Ioo 0 1  ⊢ r' s * (4 * π * r s ^ 2 * (κ (r s) ^ 3 / (3 * π ^ 2) * (Q s / r s + P s))) = r' s * (4 * π * r s ^ 2 * (κ (r s) ^ 3 / (3 * π ^ 2))) * (Q s / r s + P s) -/ ring
  have D0 : 0 ≤ D := by linarith [hD.nonneg]
  have J0 := hJ.nonneg
  --> J0 : 0 ≤ J
  rw [abs_le] at v1 v2
  --> v1 : -(ε * J) ≤ B - μ * q - 2 * D - J ∧ B - μ * q - 2 * D - J ≤ ε * J
  --> v2 : -(6 / 5 * ε * J) ≤ B - D - 6 / 5 * J ∧ B - D - 6 / 5 * J ≤ 6 / 5 * ε * J
  have J1 : ε * J ≤ 1 / 10 * J := by gcongr
  have J2 : ε * J ≤ ε * (B + μ * q) := by gcongr; /-> ⊢ J ≤ B + μ * q -/ linarith
  have J3 : 0 ≤ ε * J := by positivity
  constructor
  --> ⊢ ∀ b < -(3 / 7 * (B + μ * q)) * (1 + 12 * ε) - μ * (lam - q), ClaimAt lam b
  · intro b hb
    --> b : ℝ;  hb : b < -(3 / 7 * (B + μ * q)) * (1 + 12 * ε) - μ * (lam - q)
    refine lower (κ := fun y => κ ‖y‖) (k := fun y => K ‖y‖) (μ := μ) (by fun_prop) (fun _ => κ0 _) i3 i5 (fun _ => K0 _) iK D0 dd.le
      (fun x hx => ?_) l0 (by linarith [mul_nonneg h.μ0 (sub_nonneg.2 lq)]) ?_
    --> x : Space;  hx : x ≠ 0
    --> ⊢ ENNReal.ofReal (1 / ‖x‖ - μ - K ‖x‖ ^ 2 / 2) ≤ pot (wd (rho fun y => κ ‖y‖)) x
    · obtain ⟨s, hs, e⟩ | o := cases ‖x‖
      --> s : ℝ;  hs : s ∈ I01;  e : r s = ‖x‖
      · rw [pin x s hs e, ← e, Ke s hs, h.kk s hs]; /-> ⊢ ENNReal.ofReal (1 / r s - μ - ((1 - Q s) / r s - P s - μ)) ≤ ENNReal.ofReal (Q s / r s + P s) -/ exact ENNReal.ofReal_le_ofReal (le_of_eq (by ring))
      --> o : ‖x‖ ∉ r '' I01
      · obtain ⟨a, b⟩ := h.out _ (norm_pos_iff.2 hx) o
        --> hb : b✝ < -(3 / 7 * (B + μ * q)) * (1 + 12 * ε) - μ * (lam - q);  a : ∀ s ∈ I01, r s ≤ ‖x‖
        --> b : (1 - q) / ‖x‖ ≤ μ
        rw [pe x hx, (hq.mul (inv_nonneg.2 (norm_nonneg x))).lint fun s hs => by rw [max_eq_left (a s hs)]; ring, Kz _ o]
        --> ⊢ ENNReal.ofReal (1 / ‖x‖ - μ - 0 ^ 2 / 2) ≤ ENNReal.ofReal (‖x‖⁻¹ * q)
        exact ENNReal.ofReal_le_ofReal (by linear_combination b)
    --> ⊢ b < (-∫ (x : Space), K ‖x‖ ^ 5) / (15 * π ^ 2) - D - μ * lam
    · rw [eK, show -(6 * π ^ 2 * J) / (15 * π ^ 2) = -2 / 5 * J by field_simp; ring]; /-> ⊢ b < -2 / 5 * J - D - μ * lam -/ linarith
  --> ⊢ ∀ b ≤ 0, -(3 / 7 * (B + μ * q)) * (1 - 12 * ε) < b → ¬ClaimAt lam b
  · intro b b0 hb C
    --> b : ℝ;  b0 : b ≤ 0;  hb : -(3 / 7 * (B + μ * q)) * (1 - 12 * ε) < b;  C : ClaimAt lam b  ⊢ False
    have := upper C l0 b0 (κ := fun y => κ ‖y‖) (by fun_prop) (fun _ => κ0 _) (fun x hx => by
      --> x : Space;  hx : κ ‖x‖ ≠ 0  ⊢ x ≠ 0 ∧ ContinuousAt (fun y => κ ‖y‖) x
      obtain ⟨s, hs, e⟩ := (cases ‖x‖).resolve_right fun o => hx (κz _ o)
      --> s : ℝ;  hs : s ∈ I01;  e : r s = ‖x‖
      exact ⟨nz x s hs e, (κc s hs).comp_of_eq continuous_norm.continuousAt e.symm⟩) i3 i5 iA (e3.trans_le lq) D0 dd.le
    --> this : b ≤ (∫ (x : Space), κ ‖x‖ ^ 5) / (10 * π ^ 2) + D - ∫ (x : Space), rho (fun y => κ ‖y‖) x * (1 / ‖x‖)
    simp only [rho] at this
    --> this : b ≤ (∫ (x : Space), κ ‖x‖ ^ 5) / (10 * π ^ 2) + D - ∫ (x : Space), κ ‖x‖ ^ 3 / (3 * π ^ 2) * (1 / ‖x‖)
    rw [eA, e5, show 6 * π ^ 2 * T / (10 * π ^ 2) = 3 / 5 * T by field_simp; ring] at this
    --> this : b ≤ 3 / 5 * T + D - B
    linarith

end TF
end

/-! ## Majorana's reduction of the neutral atom to a first-order equation -/
noncomputable section
namespace TF
open MeasureTheory Real Filter Topology Set

/-- `u` solves `(1 - t² u) u' = 8 (t u² - 1)` up to a relative residual `ε`. -/
structure Maj (ε : ℝ) (u u' : ℝ → ℝ) : Prop where
  ε0 : 0 ≤ ε
  ε1 : ε ≤ 1 / 10
  du : ∀ t ∈ Icc (0 : ℝ) 1, HasDerivAt u (u' t) t
  cu' : ContinuousOn u' (Icc 0 1)
  u1 : u 1 = 1
  res' : ∀ {t}, t ∈ Icc (0 : ℝ) 1 → |t * u t ^ 2 - u' t * (1 - t ^ 2 * u t) / 8 - 1| ≤ ε
  dpos : ∀ {t}, t ∈ Ico (0 : ℝ) 1 → 0 < 1 - t ^ 2 * u t

namespace Maj
variable {ε : ℝ} {u u' : ℝ → ℝ} (h : Maj ε u u')
include h

lemma cu : ContinuousOn u (Icc 0 1) := fun t ht => (h.du t ht).continuousAt.continuousWithinAt

lemma upos {t} (ht : t ∈ Icc (0 : ℝ) 1) : 1 / 2 < u t := by
  by_contra! c
  --> c : u t ≤ 1 / 2  ⊢ False
  have := image_le_of_deriv_right_lt_deriv_boundary (h.cu.mono (Icc_subset_Icc_left ht.1))
    (fun s hs => (h.du s ⟨ht.1.trans hs.1, hs.2.le⟩).hasDerivWithinAt) c (fun s => hasDerivAt_const s (1 / 2 : ℝ))
    (fun s hs e => by
      --> s : ℝ;  hs : s ∈ Ico t 1;  e : u s = 1 / 2  ⊢ u' s < 0
      have a := (abs_le.1 (h.res' ⟨ht.1.trans hs.1, hs.2.le⟩)).1
      --> a : -ε ≤ s * u s ^ 2 - u' s * (1 - s ^ 2 * u s) / 8 - 1
      have b := h.dpos ⟨ht.1.trans hs.1, hs.2⟩
      --> b : 0 < 1 - s ^ 2 * u s
      rw [e] at a b
      --> a : -ε ≤ s * (1 / 2) ^ 2 - u' s * (1 - s ^ 2 * (1 / 2)) / 8 - 1;  b : 0 < 1 - s ^ 2 * (1 / 2)
      nlinarith [h.ε1, hs.2]) (right_mem_Icc.2 ht.2)
  --> this : u 1 ≤ 1 / 2
  linarith [h.u1]

lemma exists_w : ∃ w : ℝ → ℝ, ContinuousOn w (Icc 0 1) ∧ w 0 = 1 ∧ w 1 = 0 ∧
    ∀ t ∈ I01, 0 < w t ∧ HasDerivAt w (w t * (-2 * t * u t / (1 - t ^ 2 * u t))) t := by
  let f := fun t => -2 * t * u t / (1 - t ^ 2 * u t)
  have cu := h.cu
  --> cu : ContinuousOn u (Icc 0 1)
  have cu' := h.cu'
  --> cu' : ContinuousOn u' (Icc 0 1)
  have cf : ∀ t < 1, ContinuousAt (fun t => f (max t 0)) t := by
    intro t ht
    --> t : ℝ;  ht : t < 1
    have m : max t 0 ∈ Ico (0 : ℝ) 1 := by simpa using ht
    have := (h.du _ (Ico_subset_Icc_self m)).continuousAt
    --> this : ContinuousAt u (max t 0)
    exact ContinuousAt.comp (g := f) (f := fun t => max t 0) (ContinuousAt.div (by fun_prop) (by fun_prop) (h.dpos m).ne') (by fun_prop)
  obtain ⟨F, F0, dF⟩ : ∃ F : ℝ → ℝ, F 0 = 0 ∧ ∀ t ∈ Ico (0 : ℝ) 1, HasDerivAt F (f t) t := by
    refine ⟨fun t => ∫ s in 0..t, f (max s 0), by simp, fun t ht => ?_⟩
    --> t : ℝ;  ht : t ∈ Ico 0 1  ⊢ HasDerivAt (fun t => ∫ (s : ℝ) in 0..t, f (max s 0)) (f t) t
    refine (intervalIntegral.integral_hasDerivAt_right (ContinuousOn.intervalIntegrable_of_Icc ht.1 fun s hs =>
      (cf s (hs.2.trans_lt ht.2)).continuousWithinAt) (ContinuousAt.stronglyMeasurableAtFilter isOpen_Iio cf t ht.2) (cf t ht.2)).congr_deriv ?_
    --> ⊢ f (max t 0) = f t
    rw [max_eq_left ht.1]
  obtain ⟨C, C0, hC⟩ := (isCompact_Icc.image_of_continuousOn
    (show ContinuousOn (fun t => 2 * t * u t + t ^ 2 * u' t) (Icc 0 1) by fun_prop)).isBounded.exists_pos_norm_le
  --> C : ℝ;  C0 : C > 0;  hC : ∀ x ∈ (fun t => 2 * t * u t + t ^ 2 * u' t) '' Icc 0 1, ‖x‖ ≤ C
  have sub : ∀ t ∈ Ioo (1 / 2 : ℝ) 1, t ∈ Ico (0 : ℝ) 1 := by grind
  have dG := fun t (ht : t ∈ Ioo (1 / 2 : ℝ) 1) => ((dF t (sub t ht)).const_mul (2 * C)).fun_sub
    ((((hasDerivAt_pow 2 t).fun_mul (h.du t (Ico_subset_Icc_self (sub t ht)))).const_sub 1).log (h.dpos (sub t ht)).ne')
  --> dG : ∀ t ∈ Ioo (1 / 2) 1, HasDerivAt (fun i => 2 * C * F i - log (1 - i ^ 2 * u i)) (2 * C * f t - -(↑2 * t ^ (2 - 1) * u t + t ^ 2 * u' t) / (1 - t ^ 2 * u t)) t
  have anti : AntitoneOn (fun t => 2 * C * F t - log (1 - t ^ 2 * u t)) (Ioo (1 / 2) 1) := by
    refine antitoneOn_of_hasDerivWithinAt_nonpos (convex_Ioo _ _) (fun t ht => (dG t ht).continuousAt.continuousWithinAt)
      (fun t ht => (dG t (interior_subset ht)).hasDerivWithinAt) fun t ht => ?_
    --> t : ℝ;  ht : t ∈ interior (Ioo (1 / 2) 1)
    --> ⊢ 2 * C * f t - -(↑2 * t ^ (2 - 1) * u t + t ^ 2 * u' t) / (1 - t ^ 2 * u t) ≤ 0
    rw [interior_Ioo] at ht
    --> ht : t ∈ Ioo (1 / 2) 1
    have m := Ico_subset_Icc_self (sub t ht)
    --> m : t ∈ Icc 0 1
    have a := (le_abs_self _).trans (hC _ (mem_image_of_mem _ m))
    --> a : 2 * t * u t + t ^ 2 * u' t ≤ C
    have b : 1 / 4 ≤ t * u t := by nlinarith [h.upos m, ht.1]
    simp only [f, mul_div_assoc', ← sub_div]
    --> ⊢ (2 * C * (-2 * t * u t) - -(↑2 * t ^ (2 - 1) * u t + t ^ 2 * u' t)) / (1 - t ^ 2 * u t) ≤ 0
    refine div_nonpos_of_nonpos_of_nonneg ?_ (h.dpos (sub t ht)).le
    --> ⊢ 2 * C * (-2 * t * u t) - -(↑2 * t ^ (2 - 1) * u t + t ^ 2 * u' t) ≤ 0
    norm_num; /-> ⊢ 2 * t * u t + t ^ 2 * u' t ≤ 2 * C * (2 * t * u t) -/ nlinarith
  have t1 : Tendsto (fun t => 1 - t ^ 2 * u t) (𝓝[<] 1) (𝓝[>] 0) := by
    refine tendsto_nhdsWithin_iff.2 ⟨tendsto_nhdsWithin_of_tendsto_nhds ?_, eventually_of_mem (Ico_mem_nhdsLT one_pos) fun t => h.dpos⟩
    --> ⊢ Tendsto (fun t => 1 - t ^ 2 * u t) (𝓝 1) (𝓝 0)
    have := (h.du 1 (by simp)).continuousAt
    --> this : ContinuousAt u 1
    simpa [h.u1] using (show ContinuousAt (fun t => 1 - t ^ 2 * u t) 1 by fun_prop).tendsto
  have t2 : Tendsto F (𝓝[<] 1) atBot := by
    refine tendsto_atBot_mono' _ ?_ ((tendsto_atBot_add_const_right _ (2 * C * F (3 / 4) - log (1 - (3 / 4) ^ 2 * u (3 / 4)))
      (tendsto_log_nhdsGT_zero.comp t1)).atBot_div_const (show 0 < 2 * C by positivity))
    --> ⊢ F ≤ᶠ[𝓝[<] 1] fun x => ((log ∘ fun t => 1 - t ^ 2 * u t) x + (2 * C * F (3 / 4) - log (1 - (3 / 4) ^ 2 * u (3 / 4)))) / (2 * C)
    filter_upwards [Ioo_mem_nhdsLT (show (3 / 4 : ℝ) < 1 by norm_num)] with t ht
    --> t : ℝ;  ht : t ∈ Ioo (3 / 4) 1
    --> ⊢ F t ≤ ((log ∘ fun t => 1 - t ^ 2 * u t) t + (2 * C * F (3 / 4) - log (1 - (3 / 4) ^ 2 * u (3 / 4)))) / (2 * C)
    have := anti (a := 3 / 4) (b := t) (by norm_num) ⟨by linarith [ht.1], ht.2⟩ ht.1.le
    --> this : (fun t => 2 * C * F t - log (1 - t ^ 2 * u t)) t ≤ (fun t => 2 * C * F t - log (1 - t ^ 2 * u t)) (3 / 4)
    rw [le_div_iff₀ (by positivity), Function.comp]; /-> ⊢ F t * (2 * C) ≤ log (1 - t ^ 2 * u t) + (2 * C * F (3 / 4) - log (1 - (3 / 4) ^ 2 * u (3 / 4))) -/ linarith
  have dw : ∀ t ∈ Ico (0 : ℝ) 1, HasDerivAt (fun t => if t < 1 then exp (F t) else 0) (exp (F t) * f t) t := fun t ht =>
    (dF t ht).exp.congr_of_eventuallyEq (eventually_of_mem (Iio_mem_nhds ht.2) fun s hs => if_pos hs)
  refine ⟨fun t => if t < 1 then exp (F t) else 0, fun t ht => ?_, by simp [F0], by simp, fun t ht => ?_⟩
  --> t : ℝ;  ht : t ∈ Icc 0 1  ⊢ ContinuousWithinAt (fun t => if t < 1 then rexp (F t) else 0) (Icc 0 1) t
  · rcases ht.2.eq_or_lt with rfl | l
    --> ht : 1 ∈ Icc 0 1  ⊢ ContinuousWithinAt (fun t => if t < 1 then rexp (F t) else 0) (Icc 0 1) 1
    · refine (continuousWithinAt_Iio_iff_Iic.1 ?_).mono Icc_subset_Iic_self
      --> ⊢ ContinuousWithinAt (fun t => if t < 1 then rexp (F t) else 0) (Iio 1) 1
      rw [ContinuousWithinAt, if_neg (lt_irrefl _)]
      --> ⊢ Tendsto (fun t => if t < 1 then rexp (F t) else 0) (𝓝[<] 1) (𝓝 0)
      exact (tendsto_exp_atBot.comp t2).congr' (eventually_nhdsWithin_of_forall fun s hs => (if_pos hs).symm)
    --> l : t < 1
    · exact (dw t ⟨ht.1, l⟩).continuousAt.continuousWithinAt
  --> t : ℝ;  ht : t ∈ I01
  --> ⊢ 0 < (fun t => if t < 1 then rexp (F t) else 0) t ∧ HasDerivAt (fun t => if t < 1 then rexp (F t) else 0) ((fun t => if t < 1 then rexp (F t) else 0) t * (-2 * t * u t / (1 - t ^ 2 * u t))) t
  · simp only [if_pos ht.2]; /-> ⊢ 0 < rexp (F t) ∧ HasDerivAt … (rexp (F t) * (-2 * t * u t / (1 - t ^ 2 * u t))) t -/ exact ⟨exp_pos _, dw t (Ioo_subset_Ico_self ht)⟩

theorem prof {c : ℝ} (c0 : 0 < c) (hc : c ^ 3 = 8 / (9 * π)) :
    ∃ r r' k g Q P H, Prof ε (3 / 2 * c ^ 2 * u 0) 1 0 r r' k g Q P H := by
  obtain ⟨w, cw, w0, w1, hw⟩ := h.exists_w
  --> w : ℝ → ℝ;  cw : ContinuousOn w (Icc 0 1);  w0 : w 0 = 1;  w1 : w 1 = 0
  --> hw : ∀ t ∈ I01, 0 < w t ∧ HasDerivAt w (w t * (-2 * t * u t / (1 - t ^ 2 * u t))) t
  have cu := h.cu
  --> cu : ContinuousOn u (Icc 0 1)
  have cu' := h.cu'
  --> cu' : ContinuousOn u' (Icc 0 1)
  have pi : 4 / (3 * π) = 3 / 2 * c ^ 3 := by rw [hc]; /-> ⊢ 4 / (3 * π) = 3 / 2 * (8 / (9 * π)) -/ ring
  have F : ∀ t ∈ I01, 0 < t ∧ 0 < w t ∧ 0 < 1 - t ^ 2 * u t ∧ HasDerivAt u (u' t) t ∧
      HasDerivAt w (w t * (-2 * t * u t / (1 - t ^ 2 * u t))) t := fun t ht =>
    ⟨ht.1, (hw t ht).1, h.dpos (Ioo_subset_Ico_self ht), h.du t (Ioo_subset_Icc_self ht), (hw t ht).2⟩
  refine ⟨fun t => 2 / c ^ 2 * (t ^ 2 / w t), fun t => 4 / c ^ 2 * t / w t / (1 - t ^ 2 * u t), fun t => c * w t ^ 2 / t,
    fun t => t * u t ^ 2 - u' t * (1 - t ^ 2 * u t) / 8, fun t => 1 - w t ^ 3 * (1 + 3 * (t ^ 2 * u t)),
    fun t => 3 / 2 * c ^ 2 * (u t * w t ^ 4), fun t => 8 / c * t * w t ^ 7, h.ε0, h.ε1, le_rfl, le_rfl,
    fun t ht => ?_, fun t ht => ?_, ContinuousOn.mono (by fun_prop) Ioo_subset_Icc_self, fun t ht => ?_,
    fun t ht => h.res' (Ioo_subset_Icc_self ht), fun t ht => ?_, fun t ht => ?_, fun t ht => ?_, fun t ht => ?_,
    by fun_prop, by fun_prop, by fun_prop, by simp [w0, w1], fun x x0 hx => (hx ?_).elim⟩
  --> t : ℝ;  ht : t ∈ I01
  --> ⊢ 0 < 2 / c ^ 2 * (t ^ 2 / w t) ∧ 0 < 4 / c ^ 2 * t / w t / (1 - t ^ 2 * u t) ∧ 0 < c * w t ^ 2 / t
  any_goals (revert ht; intro ht; obtain ⟨t0, wp, d0, du, dw⟩ := F t ht)
  --> t0 : 0 < t;  wp : 0 < w t;  d0 : 0 < 1 - t ^ 2 * u t;  du : HasDerivAt u (u' t) t
  --> dw : HasDerivAt w (w t * (-2 * t * u t / (1 - t ^ 2 * u t))) t
  · exact ⟨by positivity, by positivity, by positivity⟩
  --> t0 : 0 < t;  wp : 0 < w t;  d0 : 0 < 1 - t ^ 2 * u t;  du : HasDerivAt u (u' t) t
  --> dw : HasDerivAt w (w t * (-2 * t * u t / (1 - t ^ 2 * u t))) t
  --> ⊢ HasDerivAt (fun t => 2 / c ^ 2 * (t ^ 2 / w t)) (4 / c ^ 2 * t / w t / (1 - t ^ 2 * u t)) t
  · refine (((hasDerivAt_pow 2 t).fun_div dw wp.ne').const_mul _).congr_deriv ?_
    --> ⊢ 2 / c ^ 2 * ((↑2 * t ^ (2 - 1) * w t - t ^ 2 * (w t * (-2 * t * u t / (1 - t ^ 2 * u t)))) / w t ^ 2) = 4 / c ^ 2 * t / w t / (1 - t ^ 2 * u t)
    norm_num; field_simp; /-> ⊢ 2 ^ 2 * (1 - t ^ 2 * u t - -(t ^ 2 * u t)) = 4 -/ ring
  --> t0 : 0 < t;  wp : 0 < w t;  d0 : 0 < 1 - t ^ 2 * u t;  du : HasDerivAt u (u' t) t
  --> dw : HasDerivAt w (w t * (-2 * t * u t / (1 - t ^ 2 * u t))) t
  --> ⊢ DifferentiableAt ℝ (fun t => c * w t ^ 2 / t) t
  · exact (((dw.fun_pow 2).const_mul c).fun_div (hasDerivAt_id' t) t0.ne').differentiableAt
  --> t0 : 0 < t;  wp : 0 < w t;  d0 : 0 < 1 - t ^ 2 * u t;  du : HasDerivAt u (u' t) t
  --> dw : HasDerivAt w (w t * (-2 * t * u t / (1 - t ^ 2 * u t))) t
  --> ⊢ HasDerivAt (fun t => 1 - w t ^ 3 * (1 + 3 * (t ^ 2 * u t))) ((t * u t ^ 2 - u' t * (1 - t ^ 2 * u t) / 8) * (4 / (3 * π) * (2 / c ^ 2 * (t ^ 2 / w t)) ^ 2 * (c * w t ^ 2 / t) ^ 3 * (4 / c ^ 2 * t / w t / (1 - t ^ 2 * u t)))) t
  · refine (((dw.fun_pow 3).fun_mul ((((hasDerivAt_pow 2 t).fun_mul du).const_mul 3).const_add 1)).const_sub 1).congr_deriv ?_
    --> ⊢ -(↑3 * w t ^ (3 - 1) * (w t * (-2 * t * u t / (1 - t ^ 2 * u t))) * (1 + 3 * (t ^ 2 * u t)) + w t ^ 3 * (3 * (↑2 * t ^ (2 - 1) * u t + t ^ 2 * u' t))) = … * …
    rw [pi]; norm_num; field_simp; /-> ⊢ (-((2 * u t + t * u' t) * (1 - t ^ 2 * u t)) + 2 * u t * (1 + 3 * t ^ 2 * u t)) * 8 = 2 * t * (t * u t ^ 2 * 8 - u' t * (1 - t ^ 2 * u t)) * 4 -/ ring
  --> t0 : 0 < t;  wp : 0 < w t;  d0 : 0 < 1 - t ^ 2 * u t;  du : HasDerivAt u (u' t) t
  --> dw : HasDerivAt w (w t * (-2 * t * u t / (1 - t ^ 2 * u t))) t
  --> ⊢ HasDerivAt (fun t => 3 / 2 * c ^ 2 * (u t * w t ^ 4)) (-((t * u t ^ 2 - u' t * (1 - t ^ 2 * u t) / 8) * (4 / (3 * π) * (2 / c ^ 2 * (t ^ 2 / w t)) ^ 2 * (c * w t ^ 2 / t) ^ 3 * (4 / c ^ 2 * t / w t / (1 - t ^ 2 * u t))) / (2 / c ^ 2 * (t ^ 2 / w t)))) t
  · refine ((du.fun_mul (dw.fun_pow 4)).const_mul _).congr_deriv ?_
    --> ⊢ 3 / 2 * c ^ 2 * (u' t * w t ^ 4 + u t * (↑4 * w t ^ (4 - 1) * (w t * (-2 * t * u t / (1 - t ^ 2 * u t))))) = -…
    rw [pi]; generalize 1 - t ^ 2 * u t = d at *; norm_num; field_simp; /-> d : ℝ;  d0 : 0 < d;  dw : HasDerivAt w (w t * (-2 * t * u t / d)) t  ⊢ (u' t * d + -(2 * u t ^ 2 * 4 * t)) * 8 = -(2 * 4 * (u t ^ 2 * t * 8 - u' t * d)) -/ ring
  --> t0 : 0 < t;  wp : 0 < w t;  d0 : 0 < 1 - t ^ 2 * u t;  du : HasDerivAt u (u' t) t
  --> dw : HasDerivAt w (w t * (-2 * t * u t / (1 - t ^ 2 * u t))) t
  --> ⊢ (c * w t ^ 2 / t) ^ 2 / 2 = (1 - (1 - w t ^ 3 * (1 + 3 * (t ^ 2 * u t)))) / (2 / c ^ 2 * (t ^ 2 / w t)) - 3 / 2 * c ^ 2 * (u t * w t ^ 4) - 0
  · field_simp; /-> ⊢ c ^ 2 * w t ^ 4 = c ^ 2 * w t * (1 - (1 - w t ^ 3 * (1 + t ^ 2 * 3 * u t)) - w t ^ 3 * t ^ 2 * 3 * u t) - t ^ 2 * 2 * 0 -/ ring
  --> t0 : 0 < t;  wp : 0 < w t;  d0 : 0 < 1 - t ^ 2 * u t;  du : HasDerivAt u (u' t) t
  --> dw : HasDerivAt w (w t * (-2 * t * u t / (1 - t ^ 2 * u t))) t
  --> ⊢ 8 / c * t * w t ^ 7 = (2 / c ^ 2 * (t ^ 2 / w t)) ^ 3 * (c * w t ^ 2 / t) ^ 5
  · field_simp; /-> ⊢ 8 = 2 ^ 3 -/ ring
  --> x : ℝ;  x0 : 0 < x;  hx : x ∉ (fun t => 2 / c ^ 2 * (t ^ 2 / w t)) '' I01
  --> ⊢ x ∈ (fun t => 2 / c ^ 2 * (t ^ 2 / w t)) '' I01
  · obtain ⟨t, ht, e⟩ := intermediate_value_Ioo one_pos.le (f := fun t => 2 / c ^ 2 * t ^ 2 - x * w t) (by fun_prop)
      (show (0 : ℝ) ∈ _ by simp [w0, w1, x0, c0])
    --> t : ℝ;  ht : t ∈ Ioo 0 1;  e : (fun t => 2 / c ^ 2 * t ^ 2 - x * w t) t = 0
    exact ⟨t, ht, by simp only [← mul_div_assoc, div_eq_iff (hw t ht).1.ne']; /-> ⊢ 2 / c ^ 2 * t ^ 2 = x * w t -/ exact sub_eq_zero.1 e⟩

end Maj

/-- It is enough that `1 ≤ u 1`: stop at the first zero of `1 - t² u`, and rescale. -/
theorem Maj.of_weak {ε : ℝ} {u u' : ℝ → ℝ} (ε0 : 0 ≤ ε) (ε1 : ε ≤ 1 / 20) (du : ∀ t ∈ Icc (0 : ℝ) 1, HasDerivAt u (u' t) t)
    (cu' : ContinuousOn u' (Icc 0 1)) (u1 : 1 ≤ u 1)
    (res : ∀ t ∈ Icc (0 : ℝ) 1, |t * u t ^ 2 - u' t * (1 - t ^ 2 * u t) / 8 - 1| ≤ ε) :
    ∃ v v' s, Maj (2 * ε) v v' ∧ v 0 = s * u 0 ∧ 1 - ε ≤ s ∧ s ≤ 1 := by
  have cu : ContinuousOn u (Icc 0 1) := fun t ht => (du t ht).continuousAt.continuousWithinAt
  have cd : ContinuousOn (fun t => 1 - t ^ 2 * u t) (Icc 0 1) := by fun_prop
  obtain ⟨a, ⟨ha, (da : 1 - a ^ 2 * u a ≤ 0)⟩, least⟩ := (isCompact_Icc.of_isClosed_subset
    (cd.preimage_isClosed_of_isClosed isClosed_Icc (isClosed_Iic (a := 0))) inter_subset_left).exists_isLeast ⟨1, by simp [u1]⟩
  --> a : ℝ;  least : a ∈ lowerBounds (Icc 0 1 ∩ (fun t => 1 - t ^ 2 * u t) ⁻¹' Iic 0);  ha : a ∈ Icc 0 1
  --> da : 1 - a ^ 2 * u a ≤ 0
  obtain ⟨s, hs, (e : 1 - s ^ 2 * u s = 0)⟩ := intermediate_value_Icc' ha.1 (cd.mono (Icc_subset_Icc_right ha.2)) ⟨da, by simp⟩
  --> s : ℝ;  hs : s ∈ Icc 0 a;  e : 1 - s ^ 2 * u s = 0
  obtain rfl : a = s := le_antisymm (least ⟨⟨hs.1, hs.2.trans ha.2⟩, e.le⟩) hs.2
  have a0 : 0 < a := ha.1.lt_of_ne (by rintro rfl; /-> least : 0 ∈ lowerBounds (Icc 0 1 ∩ (fun t => 1 - t ^ 2 * u t) ⁻¹' Iic 0);  ha : 0 ∈ Icc 0 1;  da : 1 - 0 ^ 2 * u 0 ≤ 0;  hs : 0 ∈ Icc 0 0;  e : 1 - 0 ^ 2 * u 0 = 0  ⊢ False -/ simp at e)
  have r := (abs_le.1 (res a ha)).2
  --> r : a * u a ^ 2 - u' a * (1 - a ^ 2 * u a) / 8 - 1 ≤ ε
  rw [e] at r
  --> r : a * u a ^ 2 - u' a * 0 / 8 - 1 ≤ ε
  have b : a ^ 3 * (a * u a ^ 2) = 1 := by linear_combination -(1 + a ^ 2 * u a) * e
  have a3 : a ^ 3 ≤ 1 := pow_le_one₀ ha.1 ha.2
  have p3 := pow_pos a0 3
  --> p3 : 0 < a ^ 3
  have l3 : 1 - ε ≤ a ^ 3 := by linarith [mul_le_mul_of_nonneg_left r p3.le, mul_le_mul_of_nonneg_left a3 ε0]
  have m : MapsTo (fun t => a * t) (Icc 0 1) (Icc 0 1) := fun t ht => ⟨mul_nonneg ha.1 ht.1, mul_le_one₀ ha.2 ht.1 ht.2⟩
  refine ⟨fun t => a ^ 2 * u (a * t), fun t => a ^ 3 * u' (a * t), a ^ 2, ⟨by linarith, by linarith, fun t ht => ?_,
    continuousOn_const.mul (cu'.comp (by fun_prop) m), by rw [mul_one]; linarith, fun {t} ht => ?_, fun {t} ht => ?_⟩, by simp,
    l3.trans (pow_le_pow_of_le_one ha.1 ha.2 (by simp)), pow_le_one₀ ha.1 ha.2⟩
  --> t : ℝ;  ht : t ∈ Icc 0 1  ⊢ HasDerivAt (fun t => a ^ 2 * u (a * t)) (a ^ 3 * u' (a * t)) t
  · exact (((du _ (m ht)).comp t ((hasDerivAt_id' t).const_mul a)).const_mul (a ^ 2)).congr_deriv (by ring)
  --> t : ℝ;  ht : t ∈ Icc 0 1
  --> ⊢ |t * (a ^ 2 * u (a * t)) ^ 2 - a ^ 3 * u' (a * t) * (1 - t ^ 2 * (a ^ 2 * u (a * t))) / 8 - 1| ≤ 2 * ε
  · obtain ⟨r1, r2⟩ := abs_le.1 (res _ (m ht))
    --> r1 : -ε ≤ (fun t => a * t) t * u ((fun t => a * t) t) ^ 2 - u' ((fun t => a * t) t) * (1 - (fun t => a * t) t ^ 2 * u ((fun t => a * t) t)) / 8 - 1
    --> r2 : (fun t => a * t) t * u ((fun t => a * t) t) ^ 2 - u' ((fun t => a * t) t) * (1 - (fun t => a * t) t ^ 2 * u ((fun t => a * t) t)) / 8 - 1 ≤ ε
    rw [abs_le]
    --> ⊢ -(2 * ε) ≤ … ∧ t * (a ^ 2 * u (a * t)) ^ 2 - a ^ 3 * u' (a * t) * (1 - t ^ 2 * (a ^ 2 * u (a * t))) / 8 - 1 ≤ 2 * ε
    constructor <;> linarith [mul_le_mul_of_nonneg_left r1 p3.le, mul_le_mul_of_nonneg_left r2 p3.le, mul_le_mul_of_nonneg_left a3 ε0]
  --> t : ℝ;  ht : t ∈ Ico 0 1  ⊢ 0 < 1 - t ^ 2 * (a ^ 2 * u (a * t))
  · by_contra! c
    --> c : 1 - t ^ 2 * (a ^ 2 * u (a * t)) ≤ 0  ⊢ False
    have : a ≤ a * t := least ⟨m (Ico_subset_Icc_self ht), show 1 - (a * t) ^ 2 * u (a * t) ≤ 0 by linarith⟩
    nlinarith [ht.2]

end TF
end

/-! ## Integer Chebyshev series, and the limb-by-limb recurrence for the residual -/
noncomputable section
namespace TF
open Polynomial Finset
set_option exponentiation.threshold 2000

def Ch (m : ℕ) : ℤ[X] := if m = 0 then 1 else Chebyshev.C ℤ m
def Sh (m : ℕ) : ℤ[X] := Chebyshev.S ℤ (m - 1)
def ser (e : ℕ → ℤ) (n : ℕ) : ℤ[X] := ∑ m ∈ range n, C (e m) * Ch m
def ser2 (e : ℕ → ℤ) (n : ℕ) : ℤ[X] := ∑ m ∈ range n, C (e m) * Sh m

lemma Sh_rec (m : ℕ) : Sh (m + 2) = X * Sh (m + 1) - Sh m := by
  have := Chebyshev.S_add_one ℤ m
  --> this : Chebyshev.S ℤ (↑m + 1) = X * Chebyshev.S ℤ ↑m - Chebyshev.S ℤ (↑m - 1)
  simpa [Sh, add_sub_assoc] using this
lemma Cc_rec (m : ℕ) : Chebyshev.C ℤ (m + 2 : ℕ) = X * Chebyshev.C ℤ (m + 1 : ℕ) - Chebyshev.C ℤ m := Chebyshev.C_add_two ℤ m

lemma Ch_deg (m : ℕ) : (Ch m).natDegree ≤ m ∧ (Sh m).natDegree ≤ m := by
  have : (Chebyshev.C ℤ m).natDegree ≤ m ∧ (Sh m).natDegree ≤ m := by
    induction m using Nat.twoStepInduction with
    --> ⊢ (Chebyshev.C ℤ ↑0).natDegree ≤ 0 ∧ (Sh 0).natDegree ≤ 0
    | zero => simp [Sh]
    --> ⊢ (Chebyshev.C ℤ ↑1).natDegree ≤ 1 ∧ (Sh 1).natDegree ≤ 1
    | one => simp [Sh]
    | more m a b =>
      --> a : (Chebyshev.C ℤ ↑m).natDegree ≤ m ∧ (Sh m).natDegree ≤ m
      --> b : (Chebyshev.C ℤ ↑(m + 1)).natDegree ≤ m + 1 ∧ (Sh (m + 1)).natDegree ≤ m + 1
      --> ⊢ (Chebyshev.C ℤ ↑(m + 2)).natDegree ≤ m + 2 ∧ (Sh (m + 2)).natDegree ≤ m + 2
      rw [Sh_rec, Cc_rec]
      --> ⊢ (X * Chebyshev.C ℤ ↑(m + 1) - Chebyshev.C ℤ ↑m).natDegree ≤ m + 2 ∧ (X * Sh (m + 1) - Sh m).natDegree ≤ m + 2
      constructor <;> grw [natDegree_sub_le, natDegree_mul_le, natDegree_X] <;> omega
  unfold Ch; /-> ⊢ (if m = 0 then 1 else Chebyshev.C ℤ ↑m).natDegree ≤ m ∧ (Sh m).natDegree ≤ m -/ split_ifs <;> simp [this.1, this.2]

lemma ser_deg (e n) : (ser e n).natDegree ≤ n - 1 ∧ (ser2 e n).natDegree ≤ n - 1 := by
  constructor <;> refine natDegree_sum_le_of_forall_le _ _ fun m hm => (natDegree_C_mul_le _ _).trans ?_ <;>
    have := Ch_deg m <;> grind

section
variable {F : Type*} [CommRing F] {z w : F}
lemma Cc_eval (h : z * w = 1) (m : ℕ) : aeval (z + w) (Chebyshev.C ℤ m) = z ^ m + w ^ m ∧
    (z - w) * aeval (z + w) (Sh m) = z ^ m - w ^ m := by
  induction m using Nat.twoStepInduction with
  --> ⊢ (aeval (z + w)) (Chebyshev.C ℤ ↑0) = z ^ 0 + w ^ 0 ∧ (z - w) * (aeval (z + w)) (Sh 0) = z ^ 0 - w ^ 0
  | zero => simp [Sh, map_ofNat]; /-> ⊢ 2 = 1 + 1 -/ norm_num
  --> ⊢ (aeval (z + w)) (Chebyshev.C ℤ ↑1) = z ^ 1 + w ^ 1 ∧ (z - w) * (aeval (z + w)) (Sh 1) = z ^ 1 - w ^ 1
  | one => simp [Sh]
  | more m a b =>
    --> a : (aeval (z + w)) (Chebyshev.C ℤ ↑m) = z ^ m + w ^ m ∧ (z - w) * (aeval (z + w)) (Sh m) = z ^ m - w ^ m
    --> b : (aeval (z + w)) (Chebyshev.C ℤ ↑(m + 1)) = z ^ (m + 1) + w ^ (m + 1) ∧ (z - w) * (aeval (z + w)) (Sh (m + 1)) = z ^ (m + 1) - w ^ (m + 1)
    --> ⊢ (aeval (z + w)) (Chebyshev.C ℤ ↑(m + 2)) = z ^ (m + 2) + w ^ (m + 2) ∧ (z - w) * (aeval (z + w)) (Sh (m + 2)) = z ^ (m + 2) - w ^ (m + 2)
    rw [Sh_rec, Cc_rec]; simp only [map_sub, map_mul, aeval_X]
    --> ⊢ (z + w) * (aeval (z + w)) (Chebyshev.C ℤ ↑(m + 1)) - (aeval (z + w)) (Chebyshev.C ℤ ↑m) = z ^ (m + 2) + w ^ (m + 2) ∧ (z - w) * ((z + w) * (aeval (z + w)) (Sh (m + 1)) - (aeval (z + w)) (Sh m)) = z ^ (m + 2) - w ^ (m + 2)
    constructor
    --> ⊢ (z + w) * (aeval (z + w)) (Chebyshev.C ℤ ↑(m + 1)) - (aeval (z + w)) (Chebyshev.C ℤ ↑m) = z ^ (m + 2) + w ^ (m + 2)
    · linear_combination (z + w) * b.1 - a.1 + (z ^ m + w ^ m) * h
    --> ⊢ (z - w) * ((z + w) * (aeval (z + w)) (Sh (m + 1)) - (aeval (z + w)) (Sh m)) = z ^ (m + 2) - w ^ (m + 2)
    · linear_combination (z + w) * b.2 - a.2 + (z ^ m - w ^ m) * h

/-- A symmetric (`s = 1`) or antisymmetric (`s = -1`) Laurent polynomial. -/
def ts (f : ℕ → F) (s z w : F) (n : ℕ) : F := ∑ m ∈ range n, (f m * z ^ m + s * f (m + 1) * w ^ (m + 1))

lemma ts_eq (f : ℕ → F) (s z w : F) (n : ℕ) :
    ts f s z w n = ∑ m ∈ range n, f m * (z ^ m + s * w ^ m) + s * f n * w ^ n - s * f 0 := by
  induction n with
  --> ⊢ ts f s z w 0 = ∑ m ∈ range 0, f m * (z ^ m + s * w ^ m) + s * f 0 * w ^ 0 - s * f 0
  | zero => simp [ts]
  --> ih : ts f s z w n = ∑ m ∈ range n, f m * (z ^ m + s * w ^ m) + s * f n * w ^ n - s * f 0
  --> ⊢ ts f s z w (n + 1) = ∑ m ∈ range (n + 1), f m * (z ^ m + s * w ^ m) + s * f (n + 1) * w ^ (n + 1) - s * f 0
  | succ n ih => rw [ts, sum_range_succ, ← ts, ih, sum_range_succ]; /-> ⊢ ∑ m ∈ range n, f m * (z ^ m + s * w ^ m) + s * f n * w ^ n - s * f 0 + (f n * z ^ n + s * f (n + 1) * w ^ (n + 1)) = ∑ x ∈ range n, f x * (z ^ x + s * w ^ x) + f n * (z ^ n + s * w ^ n) + s * f (n + 1) * w ^ (n + 1) - s * f 0 -/ ring

lemma ts_ser (h : z * w = 1) {e : ℕ → ℤ} {n N : ℕ} (hn : n ≤ N) (he : ∀ m, n ≤ m → e m = 0) :
    ts (fun m => (e m : F)) 1 z w N = aeval (z + w) (ser e n) := by
  rw [ser, sum_subset (range_mono hn) fun m _ hm => by simp [he m (by simpa using hm)], ts_eq, he N hn, map_sum]
  --> ⊢ ∑ m ∈ range N, ↑(e m) * (z ^ m + 1 * w ^ m) + 1 * ↑0 * w ^ N - 1 * ↑(e 0) = ∑ x ∈ range N, (aeval (z + w)) (C (e x) * Ch x)
  cases N with
  --> hn : n ≤ 0
  --> ⊢ ∑ m ∈ range 0, ↑(e m) * (z ^ m + 1 * w ^ m) + 1 * ↑0 * w ^ 0 - 1 * ↑(e 0) = ∑ x ∈ range 0, (aeval (z + w)) (C (e x) * Ch x)
  | zero => simp [he 0 hn]
  --> hn : n ≤ N + 1
  --> ⊢ ∑ m ∈ range (N + 1), ↑(e m) * (z ^ m + 1 * w ^ m) + 1 * ↑0 * w ^ (N + 1) - 1 * ↑(e 0) = ∑ x ∈ range (N + 1), (aeval (z + w)) (C (e x) * Ch x)
  | succ N => simp only [sum_range_succ', Ch, Nat.succ_ne_zero, if_false, map_mul, (Cc_eval h _).1]; simp; /-> ⊢ ∑ x ∈ range N, ↑(e (x + 1)) * (z ^ (x + 1) + w ^ (x + 1)) + ↑(e 0) * (1 + 1) - ↑(e 0) = ∑ x ∈ range N, ↑(e (x + 1)) * (z ^ (x + 1) + w ^ (x + 1)) + ↑(e 0) -/ ring

lemma ts_ser2 (h : z * w = 1) {e : ℕ → ℤ} {n N : ℕ} (hn : n ≤ N) (he : ∀ m, n ≤ m → e m = 0) (e0 : e 0 = 0) :
    ts (fun m => (e m : F)) (-1) z w N = (z - w) * aeval (z + w) (ser2 e n) := by
  rw [ser2, sum_subset (range_mono hn) fun m _ hm => by simp [he m (by simpa using hm)], ts_eq, he N hn, map_sum, mul_sum]
  --> ⊢ ∑ m ∈ range N, ↑(e m) * (z ^ m + -1 * w ^ m) + -1 * ↑0 * w ^ N - -1 * ↑(e 0) = ∑ i ∈ range N, (z - w) * (aeval (z + w)) (C (e i) * Sh i)
  simp only [map_mul, mul_left_comm (z - w), (Cc_eval h _).2]
  --> ⊢ … = ∑ x ∈ range N, (aeval (z + w)) (C (e x)) * (z ^ x - w ^ x)
  simp [e0, sub_eq_add_neg]
end

lemma aeval_real (P : ℤ[X]) (y : ℝ) : aeval y P = (P.map (Int.castRingHom ℝ)).eval y := by
  rw [eval_map]; /-> ⊢ (aeval y) P = eval₂ (Int.castRingHom ℝ) y P -/ rfl

lemma ser_deriv (e n) : derivative (ser e n) = ser2 (fun m => m * e m) n := by
  rw [ser, derivative_sum]
  --> ⊢ ∑ b ∈ range n, derivative (C (e b) * Ch b) = ser2 (fun m => ↑m * e m) n
  refine sum_congr rfl fun m _ => ?_
  --> m : ℕ;  x✝ : m ∈ range n  ⊢ derivative (C (e m) * Ch m) = C ((fun m => ↑m * e m) m) * Sh m
  have : derivative (Chebyshev.C ℤ m) = m * Sh m := by
    apply map_injective (Int.castRingHom ℝ) Int.cast_injective
    --> ⊢ Polynomial.map (Int.castRingHom ℝ) (derivative (Chebyshev.C ℤ ↑m)) = Polynomial.map (Int.castRingHom ℝ) (↑m * Sh m)
    rw [← derivative_map, Chebyshev.map_C, Polynomial.map_mul, Sh, Chebyshev.map_S, Chebyshev.C_eq_two_mul_T_comp_half_mul_X,
      Chebyshev.S_eq_U_comp_half_mul_X]
    --> ⊢ derivative (2 * (Chebyshev.T ℝ ↑m).comp (C ⅟2 * X)) = Polynomial.map (Int.castRingHom ℝ) ↑m * (Chebyshev.U ℝ (↑m - 1)).comp (C ⅟2 * X)
    apply Polynomial.funext; intro x
    --> x : ℝ  ⊢ eval x (derivative …) = eval x (… * …)
    simp [derivative_comp, Chebyshev.T_derivative_eq_U]
  unfold Ch; split_ifs with h
  --> h : m = 0  ⊢ derivative (C (e m) * 1) = C ((fun m => ↑m * e m) m) * Sh m
  · simp [h]
  --> h : ¬m = 0  ⊢ derivative (C (e m) * Chebyshev.C ℤ ↑m) = C ((fun m => ↑m * e m) m) * Sh m
  · simp [this]; /-> ⊢ ↑(e m) * (↑m * Sh m) = ↑m * ↑(e m) * Sh m -/ ring

lemma Ch_bound {y : ℝ} (hy : |y| ≤ 2) (m : ℕ) : |aeval y (Ch m)| ≤ 2 ∧ |aeval y (Sh m)| ≤ m := by
  have a : ∀ m : ℕ, |aeval y (Chebyshev.C ℤ m)| ≤ 2 := by
    intro m
    have := Chebyshev.abs_eval_T_real_le_one m (x := 2⁻¹ * y) (by rw [abs_le] at *; /-> hy : -2 ≤ y ∧ y ≤ 2  ⊢ -1 ≤ 2⁻¹ * y ∧ 2⁻¹ * y ≤ 1 -/ constructor <;> linarith)
    --> this : |eval (2⁻¹ * y) (Chebyshev.T ℝ ↑m)| ≤ 1
    simpa [Chebyshev.C_eq_two_mul_T_comp_half_mul_X] using this
  refine ⟨by unfold Ch; split_ifs; simp; exact a m, ?_⟩
  --> ⊢ |(aeval y) (Sh m)| ≤ ↑m
  induction m with
  --> ⊢ |(aeval y) (Sh 0)| ≤ ↑0
  | zero => simp [Sh]
  | succ m ih =>
    --> ih : |(aeval y) (Sh m)| ≤ ↑m  ⊢ |(aeval y) (Sh (m + 1))| ≤ ↑(m + 1)
    have : aeval y (Chebyshev.C ℤ m) = 2 * aeval y (Sh (m + 1)) - y * aeval y (Sh m) := by
      rw [Chebyshev.C_eq_S_sub_X_mul_S]; /-> ⊢ (aeval y) (2 * Chebyshev.S ℤ ↑m - X * Chebyshev.S ℤ (↑m - 1)) = … -/ simp [Sh, map_ofNat]
    have b : |y * aeval y (Sh m)| ≤ 2 * m := by rw [abs_mul]; /-> ⊢ |y| * |(aeval y) (Sh m)| ≤ 2 * ↑m -/ gcongr
    have c := a m
    --> c : |(aeval y) (Chebyshev.C ℤ ↑m)| ≤ 2
    rw [abs_le] at *; push_cast; /-> hy : -2 ≤ y ∧ y ≤ 2;  ih : -↑m ≤ (aeval y) (Sh m) ∧ (aeval y) (Sh m) ≤ ↑m;  b : -(2 * ↑m) ≤ y * (aeval y) (Sh m) ∧ y * (aeval y) (Sh m) ≤ 2 * ↑m;  c : -2 ≤ (aeval y) (Chebyshev.C ℤ ↑m) ∧ (aeval y) (Chebyshev.C ℤ ↑m) ≤ 2  ⊢ -(↑m + 1) ≤ (aeval y) (Sh (m + 1)) ∧ (aeval y) (Sh (m + 1)) ≤ ↑m + 1 -/ constructor <;> linarith

lemma ser_bound {y : ℝ} (hy : |y| ≤ 2) (e n) : |aeval y (ser e n)| ≤ ∑ m ∈ range n, 2 * |(e m : ℝ)| ∧
    |aeval y (ser2 e n)| ≤ ∑ m ∈ range n, m * |(e m : ℝ)| := by
  simp only [ser, ser2, map_sum]
  --> ⊢ |∑ x ∈ range n, (aeval y) (C (e x) * Ch x)| ≤ ∑ m ∈ range n, 2 * |↑(e m)| ∧ |∑ x ∈ range n, (aeval y) (C (e x) * Sh x)| ≤ ∑ m ∈ range n, ↑m * |↑(e m)|
  constructor <;> refine (abs_sum_le_sum_abs _ _).trans (sum_le_sum fun m _ => ?_) <;>
    rw [map_mul, aeval_C, abs_mul, mul_comm, eq_intCast] <;> gcongr
  --> m : ℕ;  x✝ : m ∈ range n  ⊢ |(aeval y) (Ch m)| ≤ 2
  exacts [(Ch_bound hy m).1, (Ch_bound hy m).2]

/-- A polynomial that is divisible by `M` and smaller than `M / 2` on `[-2, 2]` vanishes. -/
lemma small_zero {P : ℤ[X]} {M : ℤ} (M0 : 0 < M) (hd : ∀ i, M ∣ P.coeff i) (h : ∀ y : ℝ, |y| ≤ 2 → 2 * |aeval y P| ≤ M) : P = 0 := by
  by_contra P0
  --> P0 : ¬P = 0  ⊢ False
  have l0 := leadingCoeff_ne_zero.2 P0
  --> l0 : P.leadingCoeff ≠ 0
  have l1 : (M : ℝ) ≤ |(P.leadingCoeff : ℝ)| := by exact_mod_cast Int.le_of_dvd (abs_pos.2 l0) ((dvd_abs _ _).2 (hd _))
  have l2 : (P.leadingCoeff : ℝ) ≠ 0 := by exact_mod_cast l0
  have d : (C 2 * X : ℝ[X]).natDegree = 1 := by simp
  have := Chebyshev.leadingCoeff_le_of_forall_abs_le_one (n := P.natDegree)
    (P := C (2 / P.leadingCoeff : ℝ) * (P.map (Int.castRingHom ℝ)).comp (C 2 * X))
    (degree_le_of_natDegree_le (by grw [natDegree_C_mul_le, natDegree_comp_le, d, mul_one, natDegree_map_le])) (fun x hx => by
      --> x : ℝ;  hx : x ∈ Set.Icc (-1) 1
      --> ⊢ |eval x (C (2 / ↑P.leadingCoeff) * (Polynomial.map (Int.castRingHom ℝ) P).comp (C 2 * X))| ≤ 1
      have := h (2 * x) (abs_le.2 ⟨by linarith [hx.1], by linarith [hx.2]⟩)
      --> this : 2 * |(aeval (2 * x)) P| ≤ ↑M
      simp only [eval_mul, eval_C, eval_comp, eval_X, ← aeval_real, abs_mul, abs_div, abs_two]
      --> ⊢ 2 / |↑P.leadingCoeff| * |(aeval (2 * x)) P| ≤ 1
      rw [div_mul_eq_mul_div, div_le_one (abs_pos.2 l2)]; /-> ⊢ 2 * |(aeval (2 * x)) P| ≤ |↑P.leadingCoeff| -/ linarith)
  --> this : (C (2 / ↑P.leadingCoeff) * (Polynomial.map (Int.castRingHom ℝ) P).comp (C 2 * X)).leadingCoeff ≤ 2 ^ (P.natDegree - 1)
  rw [leadingCoeff_mul, leadingCoeff_C, leadingCoeff_comp (by simp), leadingCoeff_map_of_injective Int.cast_injective,
    natDegree_map_eq_of_injective Int.cast_injective, leadingCoeff_C_mul_X, eq_intCast, ← mul_assoc, div_mul_cancel₀ _ l2,
    ← pow_succ', pow_le_pow_iff_right₀ one_lt_two] at this
  --> this : P.natDegree + 1 ≤ P.natDegree - 1
  omega

/-- The residual after limb `l`, from the residual `r` before it. `a` is the linear term, and `U * Y` the quadratic one. -/
def stp {K : Type*} [CommRing K] (β r a : K) (U Y : ℕ → K) (l : ℕ) : K :=
  β * (r + a + U 0 * Y l + if l = 0 then 0 else U l * Y 0) + ∑ j ∈ range l, U (j + 1) * Y (l - j)

lemma stp_bound {β r a u v : ℝ} {U Y : ℕ → ℝ} {l : ℕ} (β0 : 0 ≤ β) (hU : ∀ j ≤ l, |U j| ≤ u) (hY : ∀ j ≤ l, |Y j| ≤ v) :
    |stp β r a U Y l| ≤ β * (|r| + |a| + u * v + u * v) + l * (u * v) := by
  have b : ∀ i ≤ l, ∀ j ≤ l, |U i * Y j| ≤ u * v := fun i hi j hj => by
    --> i : ℕ;  hi : i ≤ l;  j : ℕ;  hj : j ≤ l  ⊢ |U i * Y j| ≤ u * v
    rw [abs_mul]; /-> ⊢ |U i| * |Y j| ≤ u * v -/ exact mul_le_mul (hU i hi) (hY j hj) (abs_nonneg _) ((abs_nonneg _).trans (hU i hi))
  unfold stp
  --> ⊢ |β * (r + a + U 0 * Y l + if l = 0 then 0 else U l * Y 0) + ∑ j ∈ range l, U (j + 1) * Y (l - j)| ≤ …
  grw [abs_add_le, abs_mul β, abs_add_le, abs_add_le, abs_add_le, abs_of_nonneg β0, b 0 (by omega) l le_rfl, abs_sum_le_sum_abs]
  --> ⊢ β * (|r| + |a| + u * v + |if l = 0 then 0 else U l * Y 0|) + ∑ i ∈ range l, |U (i + 1) * Y (l - i)| ≤ …
  gcongr
  --> ⊢ |if l = 0 then 0 else U l * Y 0| ≤ u * v
  · split_ifs
    --> h✝ : l = 0  ⊢ |0| ≤ u * v
    · simpa using (abs_nonneg _).trans (b l le_rfl l le_rfl)
    --> h✝ : ¬l = 0  ⊢ |U l * Y 0| ≤ u * v
    · exact b _ le_rfl _ (by omega)
  --> ⊢ ∑ i ∈ range l, |U (i + 1) * Y (l - i)| ≤ ↑l * (u * v)
  · simpa using sum_le_card_nsmul (range l) _ _ fun j hj => b (j + 1) (by grind) (l - j) (by omega)

lemma stp_total {β x u v : ℝ} {R a U Y : ℕ → ℝ} {n : ℕ} (hx : x * β = 1) (x0 : 0 ≤ x) (x1 : x ≤ 1)
    (hR : ∀ l ≤ n, R (l + 1) = stp β (R l) (a l) U Y l) (hU : ∀ j ≤ n, |U j| ≤ u) (hY : ∀ j ≤ n, |Y j| ≤ v) :
    |R 0 + ∑ j ∈ range (n + 1), x ^ j * a j + (∑ j ∈ range (n + 1), x ^ j * U j) * ∑ j ∈ range (n + 1), x ^ j * Y j| ≤
      x ^ (n + 1) * (|R (n + 1)| + n ^ 2 * (u * v)) := by
  let f := fun j => x ^ (j + 1) * U (j + 1)
  let g := fun j => x ^ (j + 1) * Y (j + 1)
  have key : ∀ l ≤ n, x ^ (l + 1) * R (l + 1) = R 0 + ∑ j ∈ range (l + 1), x ^ j * a j + U 0 * Y 0 +
      U 0 * ∑ j ∈ range l, g j + (∑ j ∈ range l, f j) * Y 0 + ∑ j ∈ range l, f j * ∑ i ∈ range (l - j), g i := by
    intro l hl
    --> l : ℕ;  hl : l ≤ n
    induction l with
    --> hl : 0 ≤ n
    --> ⊢ x ^ (0 + 1) * R (0 + 1) = R 0 + ∑ j ∈ range (0 + 1), x ^ j * a j + U 0 * Y 0 + U 0 * ∑ j ∈ range 0, g j + (∑ j ∈ range 0, f j) * Y 0 + ∑ j ∈ range 0, f j * ∑ i ∈ range (0 - j), g i
    | zero => rw [hR 0 hl]; /-> ⊢ x ^ (0 + 1) * stp β (R 0) (a 0) U Y 0 = … -/ simp [stp, ← mul_assoc, hx]
    | succ l ih =>
      --> ih : l ≤ n → x ^ (l + 1) * R (l + 1) = R 0 + ∑ j ∈ range (l + 1), x ^ j * a j + U 0 * Y 0 + U 0 * ∑ j ∈ range l, g j + (∑ j ∈ range l, f j) * Y 0 + ∑ j ∈ range l, f j * ∑ i ∈ range (l - j), g i
      --> hl : l + 1 ≤ n
      --> ⊢ x ^ (l + 1 + 1) * R (l + 1 + 1) = R 0 + ∑ j ∈ range (l + 1 + 1), x ^ j * a j + U 0 * Y 0 + U 0 * ∑ j ∈ range (l + 1), g j + (∑ j ∈ range (l + 1), f j) * Y 0 + ∑ j ∈ range (l + 1), f j * ∑ i ∈ range (l + 1 - j), g i
      have e : ∑ j ∈ range (l + 1), f j * ∑ i ∈ range (l + 1 - j), g i = ∑ j ∈ range (l + 1), f j * ∑ i ∈ range (l - j), g i +
          x ^ (l + 2) * ∑ j ∈ range (l + 1), U (j + 1) * Y (l + 1 - j) := by
        rw [mul_sum, ← sum_add_distrib]
        --> ⊢ … = ∑ x_1 ∈ range (l + 1), (f x_1 * ∑ i ∈ range (l - x_1), g i + x ^ (l + 2) * (U (x_1 + 1) * Y (l + 1 - x_1)))
        refine sum_congr rfl fun j hj => ?_
        --> j : ℕ;  hj : j ∈ range (l + 1)
        --> ⊢ f j * ∑ i ∈ range (l + 1 - j), g i = f j * ∑ i ∈ range (l - j), g i + x ^ (l + 2) * (U (j + 1) * Y (l + 1 - j))
        obtain ⟨k, rfl⟩ := Nat.exists_eq_add_of_le (mem_range_succ_iff.1 hj)
        --> k : ℕ
        --> ih : j + k ≤ n → x ^ (j + k + 1) * R (j + k + 1) = R 0 + ∑ j ∈ range (j + k + 1), x ^ j * a j + U 0 * Y 0 + U 0 * ∑ j ∈ range (j + k), g j + (∑ j ∈ range (j + k), f j) * Y 0 + ∑ j_1 ∈ range (j + k), f j_1 * ∑ i ∈ range (j + k - j_1), g i
        --> hl : j + k + 1 ≤ n;  hj : j ∈ range (j + k + 1)
        --> ⊢ f j * ∑ i ∈ range (j + k + 1 - j), g i = f j * ∑ i ∈ range (j + k - j), g i + x ^ (j + k + 2) * (U (j + 1) * Y (j + k + 1 - j))
        simp only [add_assoc, Nat.add_sub_cancel_left, sum_range_succ, f, g]; /-> ⊢ x ^ (j + 1) * U (j + 1) * (∑ x_1 ∈ range k, x ^ (x_1 + 1) * Y (x_1 + 1) + x ^ (k + 1) * Y (k + 1)) = x ^ (j + 1) * U (j + 1) * ∑ x_1 ∈ range k, x ^ (x_1 + 1) * Y (x_1 + 1) + x ^ (j + (k + 2)) * (U (j + 1) * Y (k + 1)) -/ ring
      rw [sum_range_succ (fun j => f j * ∑ i ∈ range (l - j), g i), Nat.sub_self, sum_range_zero] at e
      --> e : … = ∑ x ∈ range l, f x * ∑ i ∈ range (l - x), g i + f l * 0 + …
      rw [hR _ hl, stp, if_neg (by omega), e, sum_range_succ (fun j => x ^ j * a j), sum_range_succ f, sum_range_succ g]
      --> ⊢ x ^ (l + 1 + 1) * (β * (R (l + 1) + a (l + 1) + U 0 * Y (l + 1) + U (l + 1) * Y 0) + ∑ j ∈ range (l + 1), U (j + 1) * Y (l + 1 - j)) = R 0 + (∑ x_1 ∈ range (l + 1), x ^ x_1 * a x_1 + x ^ (l + 1) * a (l + 1)) + U 0 * Y 0 + U 0 * (∑ x ∈ range l, g x + g l) + (∑ x ∈ range l, f x + f l) * Y 0 + (∑ x ∈ range l, f x * ∑ i ∈ range (l - x), g i + f l * 0 + x ^ (l + 2) * ∑ j ∈ range (l + 1), U (j + 1) * Y (l + 1 - j))
      linear_combination (norm := (simp only [f, g]; ring)) ih (by omega) +
        x ^ (l + 1) * (R (l + 1) + a (l + 1) + U 0 * Y (l + 1) + U (l + 1) * Y 0) * hx
  have e : R 0 + ∑ j ∈ range (n + 1), x ^ j * a j + (∑ j ∈ range (n + 1), x ^ j * U j) * ∑ j ∈ range (n + 1), x ^ j * Y j =
      x ^ (n + 1) * R (n + 1) + ∑ j ∈ range n, ∑ i ∈ Ico (n - j) n, f j * g i := by
    rw [key n le_rfl, sum_range_succ' (fun j => x ^ j * U j), sum_range_succ' (fun j => x ^ j * Y j)]
    --> ⊢ … + (∑ k ∈ range n, x ^ (k + 1) * U (k + 1) + x ^ 0 * U 0) * (∑ k ∈ range n, x ^ (k + 1) * Y (k + 1) + x ^ 0 * Y 0) = R 0 + ∑ j ∈ range (n + 1), x ^ j * a j + U 0 * Y 0 + U 0 * ∑ j ∈ range n, g j + (∑ j ∈ range n, f j) * Y 0 + ∑ j ∈ range n, f j * ∑ i ∈ range (n - j), g i + …
    simp only [sum_Ico_eq_sub _ (Nat.sub_le _ _), ← mul_sum, sum_sub_distrib, ← sum_mul, f, g]; /-> ⊢ … = … + U 0 * ∑ k ∈ range n, x ^ (k + 1) * Y (k + 1) + (∑ k ∈ range n, x ^ (k + 1) * U (k + 1)) * Y 0 + ∑ x_1 ∈ range n, x ^ (x_1 + 1) * U (x_1 + 1) * ∑ k ∈ range (n - x_1), x ^ (k + 1) * Y (k + 1) + ((∑ k ∈ range n, x ^ (k + 1) * U (k + 1)) * ∑ k ∈ range n, x ^ (k + 1) * Y (k + 1) - ∑ x_1 ∈ range n, x ^ (x_1 + 1) * U (x_1 + 1) * ∑ k ∈ range (n - x_1), x ^ (k + 1) * Y (k + 1)) -/ ring
  have u0 := (abs_nonneg _).trans (hU n le_rfl)
  --> u0 : 0 ≤ u
  have v0 := (abs_nonneg _).trans (hY n le_rfl)
  --> v0 : 0 ≤ v
  have b : ∀ j ∈ range n, |∑ i ∈ Ico (n - j) n, f j * g i| ≤ n * (x ^ (n + 1) * (u * v)) := by
    intro j hj
    --> j : ℕ;  hj : j ∈ range n
    grw [abs_sum_le_sum_abs, sum_le_card_nsmul _ _ (x ^ (n + 1) * (u * v)), nsmul_eq_mul]
    --> ⊢ ↑(#(Ico (n - j) n)) * (x ^ (n + 1) * (u * v)) ≤ ↑n * (x ^ (n + 1) * (u * v))
    · gcongr; /-> ⊢ #(Ico (n - j) n) ≤ n -/ simp
    --> ⊢ ∀ x_1 ∈ Ico (n - j) n, |f j * g x_1| ≤ x ^ (n + 1) * (u * v)
    · intro i hi
      --> i : ℕ;  hi : i ∈ Ico (n - j) n  ⊢ |f j * g i| ≤ x ^ (n + 1) * (u * v)
      rw [mul_mul_mul_comm, ← pow_add, abs_mul, abs_mul, abs_of_nonneg (pow_nonneg x0 _)]
      --> ⊢ x ^ (j + 1 + (i + 1)) * (|U (j + 1)| * |Y (i + 1)|) ≤ x ^ (n + 1) * (u * v)
      grw [hU (j + 1) (by grind), hY (i + 1) (by grind), pow_le_pow_of_le_one x0 x1 (show n + 1 ≤ j + 1 + (i + 1) by grind)]
  grw [e, abs_add_le, abs_sum_le_sum_abs, sum_le_sum b, abs_mul, abs_of_nonneg (pow_nonneg x0 _)]
  --> ⊢ x ^ (n + 1) * |R (n + 1)| + ∑ i ∈ range n, ↑n * (x ^ (n + 1) * (u * v)) ≤ …
  simp; /-> ⊢ x ^ (n + 1) * |R (n + 1)| + ↑n * (↑n * (x ^ (n + 1) * (u * v))) ≤ … -/ linarith

lemma sum_blocks {K : Type*} [AddCommMonoid K] (f : ℕ → K) (A L : ℕ) :
    ∑ m ∈ range (A * L), f m = ∑ t ∈ range A, ∑ i ∈ range L, f (L * t + i) := by
  induction A with
  --> ⊢ ∑ m ∈ range (0 * L), f m = ∑ t ∈ range 0, ∑ i ∈ range L, f (L * t + i)
  | zero => simp
  --> ih : ∑ m ∈ range (A * L), f m = ∑ t ∈ range A, ∑ i ∈ range L, f (L * t + i)
  --> ⊢ ∑ m ∈ range ((A + 1) * L), f m = ∑ t ∈ range (A + 1), ∑ i ∈ range L, f (L * t + i)
  | succ A ih => rw [Nat.succ_mul, sum_range_add, ih, sum_range_succ, mul_comm]

lemma sum_half {K : Type*} [AddCommMonoid K] (f : ℕ → ℕ → K) (l : ℕ) : ∑ j ∈ range l, f (j + 1) (l - j) =
    ∑ j ∈ range (l / 2), (f (j + 1) (l - j) + f (l - j) (j + 1)) + if l % 2 = 1 then f (l / 2 + 1) (l / 2 + 1) else 0 := by
  rw [show range l = range (l / 2 + l % 2 + l / 2) by congr 1; omega, sum_range_add, sum_range_add, sum_add_distrib, add_right_comm]
  --> ⊢ ∑ x ∈ range (l / 2), f (x + 1) (l - x) + ∑ x ∈ range (l / 2), f (l / 2 + l % 2 + x + 1) (l - (l / 2 + l % 2 + x)) + ∑ x ∈ range (l % 2), f (l / 2 + x + 1) (l - (l / 2 + x)) = ∑ x ∈ range (l / 2), f (x + 1) (l - x) + ∑ x ∈ range (l / 2), f (l - x) (x + 1) + …
  congr 1
  --> ⊢ ∑ x ∈ range (l / 2), f (x + 1) (l - x) + ∑ x ∈ range (l / 2), f (l / 2 + l % 2 + x + 1) (l - (l / 2 + l % 2 + x)) = ∑ x ∈ range (l / 2), f (x + 1) (l - x) + ∑ x ∈ range (l / 2), f (l - x) (x + 1)
  · congr 1
    --> ⊢ ∑ x ∈ range (l / 2), f (l / 2 + l % 2 + x + 1) (l - (l / 2 + l % 2 + x)) = ∑ x ∈ range (l / 2), f (l - x) (x + 1)
    rw [← sum_range_reflect]
    --> ⊢ ∑ j ∈ range (l / 2), f (l / 2 + l % 2 + (l / 2 - 1 - j) + 1) (l - (l / 2 + l % 2 + (l / 2 - 1 - j))) = …
    exact sum_congr rfl fun j hj => by rw [mem_range] at hj; /-> j : ℕ;  hj : j < l / 2  ⊢ f (l / 2 + l % 2 + (l / 2 - 1 - j) + 1) (l - (l / 2 + l % 2 + (l / 2 - 1 - j))) = f (l - j) (j + 1) -/ congr 1 <;> omega
  --> ⊢ ∑ x ∈ range (l % 2), f (l / 2 + x + 1) (l - (l / 2 + x)) = if l % 2 = 1 then f (l / 2 + 1) (l / 2 + 1) else 0
  · rcases Nat.mod_two_eq_zero_or_one l with h | h <;> simp [h]
    --> h : l % 2 = 1  ⊢ f (l / 2 + 1) (l - l / 2) = f (l / 2 + 1) (l / 2 + 1)
    congr 1; /-> ⊢ l - l / 2 = l / 2 + 1 -/ omega

end TF
end

/-! ## Many digits of π, from Machin's formula by binary splitting -/
namespace TF
open Real Finset

def atDen (d : ℕ) : ℕ → ℕ := Nat.rec (fun k => (4 * k + 1) * (4 * k + 3)) (fun d f k => f k * f (k + 2 ^ d)) d
def atNum (q d : ℕ) : ℕ → ℕ := Nat.rec (fun k => (4 * k + 3) * q ^ 2 - (4 * k + 1))
  (fun d f k => f k * atDen d (k + 2 ^ d) * q ^ (4 * 2 ^ d) + f (k + 2 ^ d) * atDen d k) d

lemma atDen_pos (d k) : 0 < atDen d k := by
  induction d generalizing k with
  --> ⊢ 0 < atDen 0 k
  | zero => exact Nat.mul_pos (by omega) (by omega)
  --> ih : ∀ (k : ℕ), 0 < atDen d k  ⊢ 0 < atDen (d + 1) k
  | succ d ih => exact Nat.mul_pos (ih _) (ih _)

lemma at_sum {q : ℕ} (hq : 0 < q) (d k : ℕ) :
    ∑ n ∈ Ico (2 * k) (2 * (k + 2 ^ d)), (-1) ^ n * (q : ℝ)⁻¹ ^ (2 * n + 1) / (2 * n + 1 : ℕ) =
      atNum q d k * q / (atDen d k * q ^ (4 * (k + 2 ^ d))) := by
  induction d generalizing k with
  | zero =>
    --> ⊢ ∑ n ∈ Ico (2 * k) (2 * (k + 2 ^ 0)), … = ↑(atNum q 0 k) * ↑q / (↑(atDen 0 k) * ↑q ^ (4 * (k + 2 ^ 0)))
    have a : atDen 0 k = (4 * k + 1) * (4 * k + 3) := rfl
    have b : atNum q 0 k = (4 * k + 3) * q ^ 2 - (4 * k + 1) := rfl
    rw [a, b, Nat.cast_sub (by nlinarith [pow_pos hq 2]), sum_Ico_eq_sum_range, show 2 * (k + 2 ^ 0) - 2 * k = 2 by omega]
    --> ⊢ ∑ k_1 ∈ range 2, (-1) ^ (2 * k + k_1) * (↑q)⁻¹ ^ (2 * (2 * k + k_1) + 1) / ↑(2 * (2 * k + k_1) + 1) = (↑((4 * k + 3) * q ^ 2) - ↑(4 * k + 1)) * ↑q / (↑((4 * k + 1) * (4 * k + 3)) * ↑q ^ (4 * (k + 2 ^ 0)))
    simp [sum_range_succ, pow_succ (-1 : ℝ)]
    --> ⊢ (↑q ^ (2 * (2 * k) + 1))⁻¹ / (2 * (2 * ↑k) + 1) + -(↑q ^ (2 * (2 * k + 1) + 1))⁻¹ / (2 * (2 * ↑k + 1) + 1) = ((4 * ↑k + 3) * ↑q ^ 2 - (4 * ↑k + 1)) * ↑q / ((4 * ↑k + 1) * (4 * ↑k + 3) * ↑q ^ (4 * (k + 1)))
    field_simp; /-> ⊢ (↑q ^ (2 * (2 * k + 1) + 1) * (2 * (2 * ↑k + 1) + 1) + -(↑q ^ (2 * (2 * k) + 1) * (2 ^ 2 * ↑k + 1))) * (↑k * 4 + 3) * (↑k * 4 + 1) * ↑q ^ (4 * (k + 1)) = ↑q ^ (2 * (2 * k) + 1) * (2 ^ 2 * ↑k + 1) * ↑q ^ (2 * (2 * k + 1) + 1) * (2 * (2 * ↑k + 1) + 1) * ↑q * ((↑k * 4 + 3) * ↑q ^ 2 - (↑k * 4 + 1)) -/ ring
  | succ d ih =>
    --> ih : ∀ (k : ℕ), ∑ n ∈ Ico (2 * k) (2 * (k + 2 ^ d)), (-1) ^ n * (↑q)⁻¹ ^ (2 * n + 1) / ↑(2 * n + 1) = ↑(atNum q d k) * ↑q / (↑(atDen d k) * ↑q ^ (4 * (k + 2 ^ d)))
    --> ⊢ ∑ n ∈ Ico (2 * k) (2 * (k + 2 ^ (d + 1))), … = ↑(atNum q (d + 1) k) * ↑q / (↑(atDen (d + 1) k) * ↑q ^ (4 * (k + 2 ^ (d + 1))))
    have a : atDen (d + 1) k = atDen d k * atDen d (k + 2 ^ d) := rfl
    have b : atNum q (d + 1) k = atNum q d k * atDen d (k + 2 ^ d) * q ^ (4 * 2 ^ d) + atNum q d (k + 2 ^ d) * atDen d k := rfl
    have := atDen_pos d k
    --> this : 0 < atDen d k
    have := atDen_pos d (k + 2 ^ d)
    --> this : 0 < atDen d (k + 2 ^ d)
    rw [a, b, show k + 2 ^ (d + 1) = k + 2 ^ d + 2 ^ d by ring,
      ← sum_Ico_consecutive _ (n := 2 * (k + 2 ^ d)) (by simp) (by simp), ih, ih]
    --> ⊢ ↑(atNum q d k) * ↑q / (↑(atDen d k) * ↑q ^ (4 * (k + 2 ^ d))) + ↑(atNum q d (k + 2 ^ d)) * ↑q / (↑(atDen d (k + 2 ^ d)) * ↑q ^ (4 * (k + 2 ^ d + 2 ^ d))) = ↑(atNum q d k * atDen d (k + 2 ^ d) * q ^ (4 * 2 ^ d) + atNum q d (k + 2 ^ d) * atDen d k) * ↑q / (↑(atDen d k * atDen d (k + 2 ^ d)) * ↑q ^ (4 * (k + 2 ^ d + 2 ^ d)))
    push_cast; field_simp; /-> ⊢ ↑(atNum q d k) * ↑(atDen d (k + 2 ^ d)) * ↑q ^ (4 * (k + 2 ^ d + 2 ^ d)) + ↑(atDen d k) * ↑q ^ (4 * (k + 2 ^ d)) * ↑(atNum q d (k + 2 ^ d)) = ↑q ^ (4 * (k + 2 ^ d)) * (↑(atNum q d k) * ↑(atDen d (k + 2 ^ d)) * ↑q ^ (4 * 2 ^ d) + ↑(atDen d k) * ↑(atNum q d (k + 2 ^ d))) -/ ring

/-- `X * arctan (1 / q)`, to within 2. -/
def atFix (q d X : ℕ) : ℕ := X * (atNum q d 0 * q) / (atDen d 0 * q ^ (4 * 2 ^ d))

lemma atFix_err {q d X : ℕ} (hq : 5 ≤ q) (hX : X ≤ 25 ^ (2 * 2 ^ d)) : |X * arctan (q : ℝ)⁻¹ - atFix q d X| ≤ 2 := by
  have q5 : (q : ℝ)⁻¹ ≤ 5⁻¹ := by gcongr; /-> ⊢ 5 ≤ ↑q -/ exact_mod_cast hq
  have q0 : 0 ≤ (q : ℝ)⁻¹ := by positivity
  have h := norm_sub_le_of_geometric_bound_of_hasSum (C := 5⁻¹) (r := 25⁻¹) (by norm_num) (fun n => by
    --> n : ℕ  ⊢ ‖(-1) ^ n * (↑q)⁻¹ ^ (2 * n + 1) / ↑(2 * n + 1)‖ ≤ 5⁻¹ * 25⁻¹ ^ n
    rw [norm_div, norm_mul, norm_pow, norm_pow, norm_neg, norm_one, one_pow, one_mul, norm_of_nonneg q0, Real.norm_natCast]
    --> ⊢ (↑q)⁻¹ ^ (2 * n + 1) / ↑(2 * n + 1) ≤ 5⁻¹ * 25⁻¹ ^ n
    refine (div_le_self (by positivity) (by simp)).trans ?_
    --> ⊢ (↑q)⁻¹ ^ (2 * n + 1) ≤ 5⁻¹ * 25⁻¹ ^ n
    grw [q5, pow_succ', pow_mul]; /-> ⊢ 5⁻¹ * (5⁻¹ ^ 2) ^ n ≤ 5⁻¹ * 25⁻¹ ^ n -/ norm_num)
    (Real.hasSum_arctan (x := (q : ℝ)⁻¹) (by rw [norm_of_nonneg q0]; linarith)) (2 * 2 ^ d)
  --> h : ‖∑ x ∈ range (2 * 2 ^ d), (-1) ^ x * (↑q)⁻¹ ^ (2 * x + 1) / ↑(2 * x + 1) - arctan (↑q)⁻¹‖ ≤ 5⁻¹ * 25⁻¹ ^ (2 * 2 ^ d) / (1 - 25⁻¹)
  have e := at_sum (q := q) (by omega) d 0
  --> e : ∑ n ∈ Ico (2 * 0) (2 * (0 + 2 ^ d)), (-1) ^ n * (↑q)⁻¹ ^ (2 * n + 1) / ↑(2 * n + 1) = ↑(atNum q d 0) * ↑q / (↑(atDen d 0) * ↑q ^ (4 * (0 + 2 ^ d)))
  rw [mul_zero, zero_add, ← range_eq_Ico] at e
  --> e : ∑ n ∈ range (2 * 2 ^ d), … = ↑(atNum q d 0) * ↑q / (↑(atDen d 0) * ↑q ^ (4 * 2 ^ d))
  rw [e] at h
  --> h : ‖↑(atNum q d 0) * ↑q / (↑(atDen d 0) * ↑q ^ (4 * 2 ^ d)) - arctan (↑q)⁻¹‖ ≤ …
  have f : atFix q d X = ⌊(X : ℝ) * (atNum q d 0 * q / (atDen d 0 * q ^ (4 * 2 ^ d)))⌋₊ := by
    rw [atFix, ← Nat.floor_div_eq_div (K := ℝ)]; push_cast; /-> ⊢ ⌊↑X * (↑(atNum q d 0) * ↑q) / (↑(atDen d 0) * ↑q ^ (4 * 2 ^ d))⌋₊ = … -/ rw [mul_div_assoc]
  have p : (0 : ℝ) ≤ atNum q d 0 * q / (atDen d 0 * q ^ (4 * 2 ^ d)) := by positivity
  generalize (atNum q d 0 * q / (atDen d 0 * q ^ (4 * 2 ^ d)) : ℝ) = s at *
  --> s : ℝ;  h : ‖s - arctan (↑q)⁻¹‖ ≤ 5⁻¹ * 25⁻¹ ^ (2 * 2 ^ d) / (1 - 25⁻¹)
  --> e : ∑ n ∈ range (2 * 2 ^ d), (-1) ^ n * (↑q)⁻¹ ^ (2 * n + 1) / ↑(2 * n + 1) = s
  --> f : atFix q d X = ⌊↑X * s⌋₊;  p : 0 ≤ s
  have g : |X * (s - arctan (q : ℝ)⁻¹)| ≤ 1 := by
    rw [abs_mul, Nat.abs_cast, ← norm_eq_abs]
    --> ⊢ ↑X * ‖s - arctan (↑q)⁻¹‖ ≤ 1
    grw [h, hX, inv_pow]; push_cast; field_simp; /-> ⊢ 25 ≤ 5 * (25 - 1) -/ norm_num
  rw [f, abs_le] at *
  --> f : ⌊↑X * s⌋₊ = ⌊↑X * s⌋₊;  g : -1 ≤ ↑X * (s - arctan (↑q)⁻¹) ∧ ↑X * (s - arctan (↑q)⁻¹) ≤ 1
  --> ⊢ -2 ≤ ↑X * arctan (↑q)⁻¹ - ↑⌊↑X * s⌋₊ ∧ ↑X * arctan (↑q)⁻¹ - ↑⌊↑X * s⌋₊ ≤ 2
  constructor <;> linarith [Nat.floor_le (show 0 ≤ X * s by positivity), Nat.lt_floor_add_one (X * s)]

def piFix (d X : ℕ) : ℕ := 16 * atFix 5 d X - 4 * atFix 239 d X

lemma piFix_err {d X : ℕ} (hX : X ≤ 25 ^ (2 * 2 ^ d)) : ((piFix d X - 40 : ℕ) : ℝ) ≤ X * π ∧ X * π ≤ (piFix d X + 40 : ℕ) := by
  have a := abs_le.1 (atFix_err le_rfl hX)
  --> a : -2 ≤ ↑X * arctan (↑5)⁻¹ - ↑(atFix 5 d X) ∧ ↑X * arctan (↑5)⁻¹ - ↑(atFix 5 d X) ≤ 2
  have b := abs_le.1 (atFix_err (q := 239) (by omega) hX)
  --> b : -2 ≤ ↑X * arctan (↑239)⁻¹ - ↑(atFix 239 d X) ∧ ↑X * arctan (↑239)⁻¹ - ↑(atFix 239 d X) ≤ 2
  have m := congrArg ((X : ℝ) * ·) four_mul_arctan_inv_5_sub_arctan_inv_239
  --> m : ↑X * (4 * arctan 5⁻¹ - arctan 239⁻¹) = ↑X * (π / 4)
  have s : ∀ a b : ℕ, ((a - b : ℕ) : ℝ) = max (a - b : ℝ) 0 := fun a b => by
    --> a b : ℕ  ⊢ ↑(a - b) = max (↑a - ↑b) 0
    rcases le_total a b with h | h <;> simp [h]
  have p : 0 ≤ X * π := by positivity
  simp only [piFix, Nat.cast_add, s]
  --> ⊢ max (max (↑(16 * atFix 5 d X) - ↑(4 * atFix 239 d X)) 0 - ↑40) 0 ≤ ↑X * π ∧ ↑X * π ≤ max (↑(16 * atFix 5 d X) - ↑(4 * atFix 239 d X)) 0 + ↑40
  push_cast at *
  --> a : -2 ≤ ↑X * arctan 5⁻¹ - ↑(atFix 5 d X) ∧ ↑X * arctan 5⁻¹ - ↑(atFix 5 d X) ≤ 2
  --> b : -2 ≤ ↑X * arctan 239⁻¹ - ↑(atFix 239 d X) ∧ ↑X * arctan 239⁻¹ - ↑(atFix 239 d X) ≤ 2
  --> ⊢ max (max (16 * ↑(atFix 5 d X) - 4 * ↑(atFix 239 d X)) 0 - 40) 0 ≤ ↑X * π ∧ ↑X * π ≤ max (16 * ↑(atFix 5 d X) - 4 * ↑(atFix 239 d X)) 0 + 40
  constructor
  --> ⊢ max (max (16 * ↑(atFix 5 d X) - 4 * ↑(atFix 239 d X)) 0 - 40) 0 ≤ ↑X * π
  · exact max_le (sub_le_iff_le_add.2 (max_le (by linarith) (by linarith))) p
  --> ⊢ ↑X * π ≤ max (16 * ↑(atFix 5 d X) - 4 * ↑(atFix 239 d X)) 0 + 40
  · grw [← le_max_left]; /-> ⊢ ↑X * π ≤ 16 * ↑(atFix 5 d X) - 4 * ↑(atFix 239 d X) + 40 -/ linarith

end TF

/-! ## What the modular computation in numerics.py means -/
noncomputable section
namespace TF
open Polynomial Finset Numerics
set_option exponentiation.threshold 2000
attribute [local irreducible] Numerics.half Numerics.cosets Numerics.udig Numerics.rdig

def bZ (w : ℕ) : ℤ := ∑ v ∈ range 15, basis w v * 2 ^ (52 * v)
def uZ (j m : ℕ) : ℤ := if m < ulen j then ∑ w ∈ range 7, udig j m w * bZ w - bZ 7 else 0
def rZ (l m : ℕ) : ℤ := if 0 < m ∧ m < rlen l then ∑ w ∈ range 24, rdig l m w * bZ (8 + w) - bZ 32 else 0
/-- The identity, which stops the kernel from evaluating its argument. -/
def hide {α : Type} (x : α) : α := Classical.choose (⟨x, rfl⟩ : ∃ y, y = x)
lemma hide_eq {α : Type} (x : α) : hide x = x := Classical.choose_spec (⟨x, rfl⟩ : ∃ y, y = x)
def UP : ℕ → ℤ[X] := hide fun j => ser (uZ j) (ulen j)
lemma UP_eq (j) : UP j = ser (uZ j) (ulen j) := by
  rw [UP, hide_eq]
def AP : ℕ → ℤ[X] := hide fun j => -576 * (9 - X) ^ 5 * C (2 ^ 357) * derivative (UP j)
lemma AP_eq (j) : AP j = -576 * (9 - X) ^ 5 * C (2 ^ 357) * derivative (UP j) := by
  rw [AP, hide_eq]
def YP : ℕ → ℤ[X] := hide fun j => (9 - X) * (7 * (2 + X) * (40 + X)) ^ 2 * derivative (UP j) + 8 * (3766 + 420 * X) * (7 * (2 + X) * (40 + X)) * UP j
lemma YP_eq (j) : YP j = (9 - X) * (7 * (2 + X) * (40 + X)) ^ 2 * derivative (UP j) + 8 * (3766 + 420 * X) * (7 * (2 + X) * (40 + X)) * UP j := by
  rw [YP, hide_eq]
def RP : ℕ → ℤ[X] := hide fun j => if j = 0 then -192 * (3766 + 420 * X) * (9 - X) ^ 2 * C (2 ^ 714) else ser2 (rZ (j - 1)) (rlen (j - 1))
lemma RP_eq (j) : RP j = if j = 0 then -192 * (3766 + 420 * X) * (9 - X) ^ 2 * C (2 ^ 714) else ser2 (rZ (j - 1)) (rlen (j - 1)) := by
  rw [RP, hide_eq]
def DP : ℕ → ℤ[X] := hide fun j => RP (j + 1) - stp (C (2 ^ 305)) (RP j) (AP j) UP YP j
lemma DP_eq (j) : DP j = RP (j + 1) - stp (C (2 ^ 305)) (RP j) (AP j) UP YP j := by
  rw [DP, hide_eq]
lemma R0_eq : RP 0 = -192 * (3766 + 420 * X) * (9 - X) ^ 2 * C (2 ^ 714) := by rw [RP_eq, if_pos rfl]
lemma R1_eq (j) : RP (j + 1) = ser2 (rZ j) (rlen j) := by rw [RP_eq, if_neg j.succ_ne_zero, Nat.add_sub_cancel]
lemma stp_map {F : Type*} [CommRing F] (y : F) (b r a : ℤ[X]) (U Y l) : aeval y (stp b r a U Y l) =
    stp (aeval y b) (aeval y r) (aeval y a) (fun j => aeval y (U j)) (fun j => aeval y (Y j)) l := by
  simp only [stp, map_add, map_mul, map_sum, apply_ite (aeval y), map_zero]
lemma DP_eval {F : Type*} [CommRing F] (y : F) (l) : aeval y (DP l) = aeval y (RP (l + 1)) -
    stp (2 ^ 305) (aeval y (RP l)) (aeval y (AP l)) (fun j => aeval y (UP j)) (fun j => aeval y (YP j)) l := by
  rw [DP_eq, map_sub, stp_map, map_pow, map_pow, map_ofNat, map_ofNat]

lemma DP_deg (l) : (DP l).natDegree < rlen l := by
  have d0 : (RP 0).natDegree ≤ 3 := by rw [R0_eq]; refine (natDegree_mul_C_le _ _).trans ?_; /-> ⊢ (-192 * (3766 + 420 * X) * (9 - X) ^ 2).natDegree ≤ 3 -/ compute_degree
  have d1 : (-576 * (9 - X) ^ 5 : ℤ[X]).natDegree ≤ 5 := by clear d0; compute_degree
  have d2 : ((9 - X) * (7 * (2 + X) * (40 + X)) ^ 2 : ℤ[X]).natDegree ≤ 5 := by clear d0 d1; compute_degree
  have d3 : (8 * (3766 + 420 * X) * (7 * (2 + X) * (40 + X)) : ℤ[X]).natDegree ≤ 3 := by clear d0 d1 d2; compute_degree
  have u : ∀ j, (UP j).natDegree ≤ 115 + 97 * j := fun j => by rw [UP_eq]; /-> j : ℕ  ⊢ (ser (uZ j) (ulen j)).natDegree ≤ 115 + 97 * j -/ exact (ser_deg _ _).1.trans (by unfold ulen; /-> ⊢ 116 + 97 * j - 1 ≤ 115 + 97 * j -/ omega)
  have d : ∀ j, (derivative (UP j)).natDegree ≤ 115 + 97 * j := fun j => (natDegree_derivative_le _).trans (by have := u j; /-> j : ℕ;  this : (UP j).natDegree ≤ 115 + 97 * j  ⊢ (UP j).natDegree - 1 ≤ 115 + 97 * j -/ omega)
  have a : (AP l).natDegree ≤ 5 + (115 + 97 * l) := by
    rw [AP_eq]; /-> ⊢ (-576 * (9 - X) ^ 5 * C (2 ^ 357) * derivative (UP l)).natDegree ≤ 5 + (115 + 97 * l) -/ exact natDegree_mul_le_of_le ((natDegree_mul_C_le _ _).trans d1) (d l)
  have y : ∀ j, (YP j).natDegree ≤ 5 + (115 + 97 * j) := fun j => by
    --> j : ℕ  ⊢ (YP j).natDegree ≤ 5 + (115 + 97 * j)
    rw [YP_eq]; /-> ⊢ ((9 - X) * (7 * (2 + X) * (40 + X)) ^ 2 * derivative (UP j) + 8 * (3766 + 420 * X) * (7 * (2 + X) * (40 + X)) * UP j).natDegree ≤ 5 + (115 + 97 * j) -/ exact natDegree_add_le_of_degree_le (natDegree_mul_le_of_le d2 (d j)) (natDegree_mul_le_of_le (d3.trans (by omega)) (u j))
  have r : ∀ l, (RP l).natDegree ≤ 237 + 97 * l := by
    rintro (_ | l)
    --> ⊢ (RP 0).natDegree ≤ 237 + 97 * 0
    · exact d0.trans (by omega)
    --> a : (AP l✝).natDegree ≤ 5 + (115 + 97 * l✝)  ⊢ (RP (l + 1)).natDegree ≤ 237 + 97 * (l + 1)
    · rw [R1_eq]; /-> ⊢ (ser2 (rZ l) (rlen l)).natDegree ≤ 237 + 97 * (l + 1) -/ exact (ser_deg _ _).2.trans (by unfold rlen; /-> ⊢ 335 + 97 * l - 1 ≤ 237 + 97 * (l + 1) -/ omega)
  have m : ∀ i j, i + j ≤ l + 1 → (UP i * YP j).natDegree ≤ 237 + 97 * (l + 1) := fun i j h =>
    (natDegree_mul_le_of_le (u i) (y j)).trans (by omega)
  rw [DP_eq, stp]
  --> ⊢ (RP (l + 1) - (C (2 ^ 305) * (RP l + AP l + UP 0 * YP l + if l = 0 then 0 else UP l * YP 0) + ∑ j ∈ range l, UP (j + 1) * YP (l - j))).natDegree < rlen l
  refine (natDegree_sub_le_of_le (r (l + 1)) (n := 237 + 97 * (l + 1)) ?_).trans_lt (by unfold rlen; /-> ⊢ max (237 + 97 * (l + 1)) (237 + 97 * (l + 1)) < 335 + 97 * l -/ omega)
  --> ⊢ ….natDegree ≤ 237 + 97 * (l + 1)
  refine natDegree_add_le_of_degree_le ((natDegree_C_mul_le _ _).trans ?_) (natDegree_sum_le_of_forall_le _ _ fun j hj => m _ _ (by rw [mem_range] at hj; /-> j : ℕ;  hj : j < l  ⊢ j + 1 + (l - j) ≤ l + 1 -/ omega))
  --> ⊢ (RP l + AP l + UP 0 * YP l + if l = 0 then 0 else UP l * YP 0).natDegree ≤ 237 + 97 * (l + 1)
  refine natDegree_add_le_of_degree_le (natDegree_add_le_of_degree_le (natDegree_add_le_of_degree_le
    ((r l).trans (by omega)) (by omega)) (m _ _ (by omega))) ?_
  --> ⊢ (if l = 0 then 0 else UP l * YP 0).natDegree ≤ 237 + 97 * (l + 1)
  split_ifs
  --> h✝ : l = 0  ⊢ natDegree 0 ≤ 237 + 97 * (l + 1)
  exacts [by simp, m _ _ (by omega)]

section
variable {p : ℕ} [hp : Fact p.Prime]

lemma vpow_cast (g e : ℕ) : (vpow g e p : ZMod p) = (g : ZMod p) ^ e := by
  induction e using Nat.strong_induction_on generalizing g with
  | _ e ih =>
    --> ih : ∀ m < e, ∀ (g : ℕ), ↑(vpow g m p) = ↑g ^ m
    rw [vpow]
    --> ⊢ ↑(if e = 0 then 1 else (vpow (g * g % p) (e / 2) p * if e % 2 = 1 then g else 1) % p) = ↑g ^ e
    by_cases h : e = 0
    --> h : e = 0
    · simp [h]
    --> h : ¬e = 0
    rw [if_neg h, ZMod.natCast_mod, Nat.cast_mul, ih _ (by omega)]
    --> ⊢ ↑(g * g % p) ^ (e / 2) * ↑(if e % 2 = 1 then g else 1) = ↑g ^ e
    conv_rhs => rw [← Nat.div_add_mod e 2, pow_add, pow_mul]
    --> ⊢ ↑(g * g % p) ^ (e / 2) * ↑(if e % 2 = 1 then g else 1) = (↑g ^ 2) ^ (e / 2) * ↑g ^ (e % 2)
    rcases Nat.mod_two_eq_zero_or_one e with h | h <;> simp [h, pow_two]

lemma pred_cast : ((p - 1 : ℕ) : ZMod p) = -1 := by rw [Nat.cast_sub hp.out.one_le]; simp

lemma lane_pack (hb : p < 4294967296) (h x y : ℕ) :
    (lane h (pack p x y) : ZMod p) = if h = 0 then (x : ZMod p) else y := by
  have := Nat.mod_lt x hp.out.pos
  --> this : x % p < p
  unfold lane pack
  --> ⊢ ↑(if h = 0 then (x % p + 4294967296 * (y % p)) % 4294967296 else (x % p + 4294967296 * (y % p)) / 4294967296) = if h = 0 then ↑x else ↑y
  split_ifs
  --> h✝ : h = 0  ⊢ ↑((x % p + 4294967296 * (y % p)) % 4294967296) = ↑x
  · rw [Nat.add_mul_mod_self_left, Nat.mod_eq_of_lt (this.trans hb), ZMod.natCast_mod]
  --> h✝ : ¬h = 0  ⊢ ↑((x % p + 4294967296 * (y % p)) / 4294967296) = ↑y
  · rw [Nat.add_mul_div_left _ _ (by norm_num), Nat.div_eq_of_lt (this.trans hb), zero_add, ZMod.natCast_mod]

/-- Block `k % Q` of `x` is a polynomial with `L` terms, whose value at `z k` is `T h c k`. -/
def Stage (z : ℕ → ZMod p) (T : ℕ → ℕ → ℕ → ZMod p) (x : ℕ → ℕ → ℕ) (Q L : ℕ) : Prop :=
  ∀ h < 2, ∀ c k, ∑ i ∈ range L, (lane h (x (L * (k % Q) + i) c) : ZMod p) * z k ^ i = T h c k

lemma Stage.next (hb : p < 4294967296) {z : ℕ → ZMod p} {T} {x : ℕ → ℕ → ℕ} {tw : ℕ → ℕ → ℕ}
    (htw : ∀ k e, (tw k e : ZMod p) = z k ^ e) (hz : ∀ k Q L, Q * L = 4096 → z (k % Q) ^ L = z k ^ L)
    (x' : ℕ → ℕ → ℕ) (Q L : ℕ) (H : Stage z T x Q (4 * L)) (hQ : 4 * Q * L = 4096)
    (hx : ∀ i c, x' i c = butterfly p (x (4 * L * (i / L % Q) + (L * 0 + i % L)) c) (x (4 * L * (i / L % Q) + (L * 1 + i % L)) c)
      (x (4 * L * (i / L % Q) + (L * 2 + i % L)) c) (x (4 * L * (i / L % Q) + (L * 3 + i % L)) c)
      (tw (i / L) (L * 1)) (tw (i / L) (L * 2)) (tw (i / L) (L * 3))) : Stage z T x' (4 * Q) L := by
  intro h hh c k
  --> h : ℕ;  hh : h < 2;  c k : ℕ
  --> ⊢ ∑ i ∈ range L, ↑(lane h (x' (L * (k % (4 * Q)) + i) c)) * z k ^ i = T h c k
  rw [← H h hh c k, sum_blocks, sum_comm]
  --> ⊢ … = ∑ y ∈ range L, ∑ x_1 ∈ range 4, ↑(lane h (x (4 * L * (k % Q) + (L * x_1 + y)) c)) * z k ^ (L * x_1 + y)
  refine sum_congr rfl fun i hi => ?_
  --> i : ℕ;  hi : i ∈ range L
  --> ⊢ … = ∑ x_1 ∈ range 4, ↑(lane h (x (4 * L * (k % Q) + (L * x_1 + i)) c)) * z k ^ (L * x_1 + i)
  rw [mem_range] at hi
  --> hi : i < L
  rw [hx, Nat.mul_add_div (by omega), Nat.div_eq_of_lt hi, Nat.mul_add_mod, Nat.mod_eq_of_lt hi, add_zero, Nat.mod_mul_left_mod,
    butterfly, lane_pack hb]
  simp only [Nat.cast_add, Nat.cast_mul, htw, sum_range_succ, sum_range_zero, pow_add, pow_mul, hz k _ _ hQ]
  interval_cases h <;> simp only [if_true, one_ne_zero, if_false] <;> ring

theorem failures_zero (hb : p < 4294967296) {g : ℕ} (hg : (g : ZMod p) ^ Numerics.order = 1) (H : failures p g = 0)
    {a k l : ℕ} (ha : a < cosets) (hk : k < 4096) (hl : l < limbs) (hr : 4096 * a + k < rlen l)
    {z : ZMod p} (ez : z = g ^ (2 * a + 1 + 4 * cosets * k)) : (z - z⁻¹) * aeval (z + z⁻¹) (DP l) = 0 := by
  unfold failures at H
  extract_lets -underBinder -merge pw bm ures rres slope coef coset at H
  --> pw bm : ℕ → ℕ;  ures rres slope coef : ℕ → ℕ → ℕ;  coset : ℕ → ℕ;  H : ∑ a ∈ range cosets, coset a = 0
  replace H := sum_eq_zero_iff.1 H a (mem_range.2 ha)
  --> H : coset a = 0
  have hbm : ∀ w, (bm w : ZMod p) = bZ w := fun w => by
    --> w : ℕ  ⊢ ↑(bm w) = ↑(bZ w)
    simp only [bm, bZ, ZMod.natCast_mod, Nat.cast_sum, Nat.cast_mul, vpow_cast]; push_cast; /-> ⊢ ∑ x ∈ range 15, ↑(basis w x) * 2 ^ (52 * x) = ∑ x ∈ range 15, ↑(basis w x) * 2 ^ (52 * x) -/ rfl
  have hu : ∀ j m, (ures j m : ZMod p) = uZ j m := fun j m => by
    --> j m : ℕ  ⊢ ↑(ures j m) = ↑(uZ j m)
    simp only [ures, uZ, Nat.cast_ite, ZMod.natCast_mod, Nat.cast_add, Nat.cast_sum, Nat.cast_mul, hbm, pred_cast]
    --> ⊢ (if m < ulen j then ∑ x ∈ range 7, ↑(udig j m x) * ↑(bZ x) + -1 * ↑(bZ 7) else ↑0) = ↑(if m < ulen j then ∑ w ∈ range 7, ↑(udig j m w) * bZ w - bZ 7 else 0)
    push_cast; /-> ⊢ (if m < ulen j then … else 0) = if m < ulen j then ∑ x ∈ range 7, ↑(udig j m x) * ↑(bZ x) - ↑(bZ 7) else 0 -/ simp only [neg_one_mul, sub_eq_add_neg]
  have hR : ∀ j m, (rres j m : ZMod p) = rZ j m := fun j m => by
    --> j m : ℕ  ⊢ ↑(rres j m) = ↑(rZ j m)
    have : ∀ x b : ℕ, (if b = 0 then 0 else x * b % p) = x * b % p := fun x b => by by_cases h : b = 0 <;> simp [h]
    simp only [rres, rZ, this, Nat.cast_ite, ZMod.natCast_mod, Nat.cast_add, Nat.cast_sum, Nat.cast_mul, hbm, pred_cast]
    --> ⊢ (if 0 < m ∧ m < rlen j then ∑ x ∈ range 24, ↑(rdig j m x) * ↑(bZ (8 + x)) + -1 * ↑(bZ 32) else ↑0) = ↑(if 0 < m ∧ m < rlen j then ∑ w ∈ range 24, ↑(rdig j m w) * bZ (8 + w) - bZ 32 else 0)
    push_cast; /-> ⊢ (if 0 < m ∧ m < rlen j then … else 0) = if 0 < m ∧ m < rlen j then ∑ x ∈ range 24, ↑(rdig j m x) * ↑(bZ (8 + x)) - ↑(bZ 32) else 0 -/ simp only [neg_one_mul, sub_eq_add_neg]
  have c0 : ∀ j < limbs, ∀ m, (lane 0 (coef m j) : ZMod p) = uZ j m := fun j hj m => by simp [coef, hj, slope, lane_pack hb, hu]
  have c1 : ∀ j < limbs, ∀ m, (lane 1 (coef m j) : ZMod p) = (m * uZ j m : ℤ) := fun j hj m => by simp [coef, hj, slope, lane_pack hb, hu]
  have c2 : ∀ j m, (lane (j % 2) (coef m (limbs + j / 2)) : ZMod p) = rZ j m := fun j m => by
    --> j m : ℕ  ⊢ ↑(lane (j % 2) (coef m (limbs + j / 2))) = ↑(rZ j m)
    simp only [coef, add_lt_iff_neg_left, Nat.not_lt_zero, if_false, lane_pack hb, hR]
    --> ⊢ (if j % 2 = 0 then ↑(rZ (2 * (limbs + j / 2 - limbs)) m) else ↑(rZ (2 * (limbs + j / 2 - limbs) + 1) m)) = ↑(rZ j m)
    by_cases h : j % 2 = 0
    --> h : j % 2 = 0
    · rw [if_pos h, show 2 * (limbs + j / 2 - limbs) = j by omega]
    --> h : ¬j % 2 = 0
    · rw [if_neg h, show 2 * (limbs + j / 2 - limbs) + 1 = j by omega]
  unfold coset at H
  extract_lets -underBinder -merge tw ypos yneg fold x0 x1 x2 x3 x4 x5 x6 point at H
  --> tw : ℕ → ℕ → ℕ;  ypos : ℕ → ℕ;  yneg : ℕ → ℕ → ℕ;  fold : ℕ → ℕ → ℕ → ℕ → ℕ
  --> x0 x1 x2 x3 x4 x5 x6 : ℕ → ℕ → ℕ;  point : ℕ → ℕ;  H : ∑ k ∈ range 4096, point k = 0
  replace H := sum_eq_zero_iff.1 H k (mem_range.2 hk)
  --> H : point k = 0
  obtain ⟨Z, hZ⟩ : ∃ Z : ℕ → ZMod p, ∀ k, Z k = g ^ (2 * a + 1 + 4 * cosets * k) := ⟨_, fun _ => rfl⟩
  have htw : ∀ k e, (tw k e : ZMod p) = Z k ^ e := fun k e => by
    --> hk : k✝ < 4096;  hr : 4096 * a + k✝ < rlen l;  ez : z = ↑g ^ (2 * a + 1 + 4 * cosets * k✝)
    --> H : point k✝ = 0;  e : ℕ  ⊢ ↑(tw k e) = Z k ^ e
    simp only [tw, pw, vpow_cast]; /-> ⊢ ↑g ^ ((2 * a + 1 + 4 * cosets * k) * e % order) = Z k ^ e -/ rw [← pow_eq_pow_mod _ hg, pow_mul, hZ]
  have hz : ∀ k Q L, Q * L = 4096 → Z (k % Q) ^ L = Z k ^ L := by
    intro k Q L h
    --> hk : k✝ < 4096;  hr : 4096 * a + k✝ < rlen l;  ez : z = ↑g ^ (2 * a + 1 + 4 * cosets * k✝)
    --> H : point k✝ = 0;  Q L : ℕ;  h : Q * L = 4096
    have : (2 * a + 1 + 4 * cosets * k) * L = (2 * a + 1 + 4 * cosets * (k % Q)) * L + Numerics.order * (k / Q) := by
      conv_lhs => rw [← Nat.div_add_mod k Q]
      --> ⊢ (2 * a + 1 + 4 * cosets * (Q * (k / Q) + k % Q)) * L = …
      rw [Numerics.order, show 16384 = 4 * (Q * L) by omega]; /-> ⊢ … = … + 4 * (Q * L) * cosets * (k / Q) -/ ring
    rw [hZ, hZ, ← pow_mul, ← pow_mul, this, pow_add, pow_mul _ Numerics.order, hg, one_pow, mul_one]
  have Z1 : ∀ k, Z k * Z k ^ (Numerics.order - 1) = 1 := fun k => by
    --> hk : k✝ < 4096;  hr : 4096 * a + k✝ < rlen l;  ez : z = ↑g ^ (2 * a + 1 + 4 * cosets * k✝)
    --> H : point k✝ = 0  ⊢ Z k * Z k ^ (order - 1) = 1
    rw [← pow_succ', Nat.sub_add_cancel (by unfold Numerics.order; omega), hZ, pow_right_comm, hg, one_pow]
  have Zi : ∀ k, Z k ^ (Numerics.order - 1) = (Z k)⁻¹ := fun k => eq_inv_of_mul_eq_one_right (Z1 k)
  simp only [Zi] at Z1
  --> Z1 : ∀ (k : ℕ), Z k * (Z k)⁻¹ = 1
  have hf : ∀ h s c k, ∑ i ∈ range 4096, (fold h s i c : ZMod p) * Z k ^ i =
      ts (fun m => (lane h (coef m c) : ZMod p)) (if s = 0 then 1 else -1) (Z k) (Z k)⁻¹ (blocks c * 4096) := by
    intro h s c k
    --> hk : k✝ < 4096;  hr : 4096 * a + k✝ < rlen l;  ez : z = ↑g ^ (2 * a + 1 + 4 * cosets * k✝)
    --> H : point k✝ = 0;  h s c : ℕ
    have e : Z 0 ^ 4096 = Z k ^ 4096 := by simpa only [Nat.mod_one] using hz k 1 4096 rfl
    have yp : ∀ t, (ypos t : ZMod p) = Z k ^ (4096 * t) := fun t => by simp only [ypos, htw, pow_mul, e]
    have yn : ∀ t, (yneg s t : ZMod p) = (if s = 0 then 1 else -1) * (Z k)⁻¹ ^ (4096 * (t + 1)) := fun t => by
      --> t : ℕ  ⊢ ↑(yneg s t) = (if s = 0 then 1 else -1) * (Z k)⁻¹ ^ (4096 * (t + 1))
      simp only [yneg, ZMod.natCast_mod, Nat.cast_mul, Nat.cast_ite, Nat.cast_one, pred_cast, htw, pow_mul, Zi, inv_pow, e]
    simp only [fold, Nat.cast_sum, sum_mul, ZMod.natCast_mod, Nat.cast_mul, Nat.cast_add, yp, yn]
    --> ⊢ ∑ x ∈ range 4096, ∑ i ∈ range (blocks c), (↑(lane h (coef (4096 * i + x) c)) * Z k ^ (4096 * i) + ↑(lane h (coef (4096 * i + (4096 - x)) c)) * ((if s = 0 then 1 else -1) * (Z k)⁻¹ ^ (4096 * (i + 1)))) * Z k ^ x = …
    rw [ts, sum_blocks _ (blocks c), sum_comm]
    --> ⊢ ∑ y ∈ range (blocks c), ∑ x ∈ range 4096, (↑(lane h (coef (4096 * y + x) c)) * Z k ^ (4096 * y) + ↑(lane h (coef (4096 * y + (4096 - x)) c)) * ((if s = 0 then 1 else -1) * (Z k)⁻¹ ^ (4096 * (y + 1)))) * Z k ^ x = ∑ t ∈ range (blocks c), ∑ i ∈ range 4096, (↑(lane h (coef (4096 * t + i) c)) * Z k ^ (4096 * t + i) + (if s = 0 then 1 else -1) * ↑(lane h (coef (4096 * t + i + 1) c)) * (Z k)⁻¹ ^ (4096 * t + i + 1))
    refine sum_congr rfl fun t _ => ?_
    --> t : ℕ;  x✝ : t ∈ range (blocks c)
    --> ⊢ ∑ x ∈ range 4096, (↑(lane h (coef (4096 * t + x) c)) * Z k ^ (4096 * t) + ↑(lane h (coef (4096 * t + (4096 - x)) c)) * ((if s = 0 then 1 else -1) * (Z k)⁻¹ ^ (4096 * (t + 1)))) * Z k ^ x = …
    simp only [add_mul, sum_add_distrib]
    --> ⊢ ∑ x ∈ range 4096, … * Z k ^ x + ∑ x ∈ range 4096, … * Z k ^ x = ∑ x ∈ range 4096, ↑(lane h (coef (4096 * t + x) c)) * Z k ^ (4096 * t + x) + ∑ x ∈ range 4096, (if s = 0 then 1 else -1) * ↑(lane h (coef (4096 * t + x + 1) c)) * (Z k)⁻¹ ^ (4096 * t + x + 1)
    generalize 4096 = B
    --> B : ℕ
    --> ⊢ ∑ x ∈ range B, ↑(lane h (coef (B * t + x) c)) * Z k ^ (B * t) * Z k ^ x + ∑ x ∈ range B, ↑(lane h (coef (B * t + (B - x)) c)) * ((if s = 0 then 1 else -1) * (Z k)⁻¹ ^ (B * (t + 1))) * Z k ^ x = ∑ x ∈ range B, ↑(lane h (coef (B * t + x) c)) * Z k ^ (B * t + x) + ∑ x ∈ range B, (if s = 0 then 1 else -1) * ↑(lane h (coef (B * t + x + 1) c)) * (Z k)⁻¹ ^ (B * t + x + 1)
    congr 1
    --> ⊢ ∑ x ∈ range B, ↑(lane h (coef (B * t + x) c)) * Z k ^ (B * t) * Z k ^ x = ∑ x ∈ range B, ↑(lane h (coef (B * t + x) c)) * Z k ^ (B * t + x)
    · simp only [pow_add, mul_assoc]
    --> ⊢ ∑ x ∈ range B, ↑(lane h (coef (B * t + (B - x)) c)) * ((if s = 0 then 1 else -1) * (Z k)⁻¹ ^ (B * (t + 1))) * Z k ^ x = ∑ x ∈ range B, (if s = 0 then 1 else -1) * ↑(lane h (coef (B * t + x + 1) c)) * (Z k)⁻¹ ^ (B * t + x + 1)
    · rw [← sum_range_reflect]
      --> ⊢ ∑ j ∈ range B, ↑(lane h (coef (B * t + (B - (B - 1 - j))) c)) * … * Z k ^ (B - 1 - j) = …
      refine sum_congr rfl fun i hi => ?_
      --> i : ℕ;  hi : i ∈ range B
      --> ⊢ ↑(lane h (coef (B * t + (B - (B - 1 - i))) c)) * … * Z k ^ (B - 1 - i) = (if s = 0 then 1 else -1) * ↑(lane h (coef (B * t + i + 1) c)) * (Z k)⁻¹ ^ (B * t + i + 1)
      rw [mem_range] at hi
      --> hi : i < B
      rw [show B * t + (B - (B - 1 - i)) = B * t + i + 1 by omega, show B * (t + 1) = B * t + i + 1 + (B - 1 - i) by rw [mul_add]; /-> ⊢ B * t + B * 1 = B * t + i + 1 + (B - 1 - i) -/ omega,
        pow_add _ _ (B - 1 - i)]
      --> ⊢ ↑(lane h (coef (B * t + i + 1) c)) * ((if s = 0 then 1 else -1) * ((Z k)⁻¹ ^ (B * t + i + 1) * (Z k)⁻¹ ^ (B - 1 - i))) * Z k ^ (B - 1 - i) = …
      simp only [mul_assoc, ← mul_pow, mul_comm (Z k)⁻¹, Z1, one_pow]; /-> ⊢ ↑(lane h (coef (B * t + i + 1) c)) * ((if s = 0 then 1 else -1) * ((Z k)⁻¹ ^ (B * t + i + 1) * 1)) = (if s = 0 then 1 else -1) * (↑(lane h (coef (B * t + i + 1) c)) * (Z k)⁻¹ ^ (B * t + i + 1)) -/ ring
  have s0 : Stage Z (fun h c k => ts (fun m => (lane h (coef m c) : ZMod p)) (if h = 0 ∧ c < limbs then 1 else -1) (Z k) (Z k)⁻¹
      (blocks c * 4096)) x0 1 4096 := by
    intro h hh c k
    --> hk : k✝ < 4096;  hr : 4096 * a + k✝ < rlen l;  ez : z = ↑g ^ (2 * a + 1 + 4 * cosets * k✝)
    --> H : point k✝ = 0;  h : ℕ;  hh : h < 2;  c : ℕ
    --> ⊢ ∑ i ∈ range 4096, ↑(lane h (x0 (4096 * (k % 1) + i) c)) * Z k ^ i = … h c k
    simp only [Nat.mod_one, mul_zero, zero_add, x0, lane_pack hb]
    --> ⊢ ∑ x ∈ range 4096, (if h = 0 then ↑(fold 0 (if c < limbs then 0 else 1) x c) else ↑(fold 1 1 x c)) * Z k ^ x = …
    interval_cases h <;> simp only [if_true, one_ne_zero, if_false, hf] <;> simp
  have s1 := s0.next hb htw hz x1 1 1024 rfl fun _ _ => rfl
  --> s1 : Stage Z (fun h c k => ts (fun m => ↑(lane h (coef m c))) (if h = 0 ∧ c < limbs then 1 else -1) (Z k) (Z k)⁻¹ (blocks c * 4096)) x1 (4 * 1) 1024
  have s2 := s1.next hb htw hz x2 4 256 rfl fun _ _ => rfl
  --> s2 : Stage Z (fun h c k => ts (fun m => ↑(lane h (coef m c))) (if h = 0 ∧ c < limbs then 1 else -1) (Z k) (Z k)⁻¹ (blocks c * 4096)) x2 (4 * 4) 256
  have s3 := s2.next hb htw hz x3 16 64 rfl fun _ _ => rfl
  --> s3 : Stage Z (fun h c k => ts (fun m => ↑(lane h (coef m c))) (if h = 0 ∧ c < limbs then 1 else -1) (Z k) (Z k)⁻¹ (blocks c * 4096)) x3 (4 * 16) 64
  have s4 := s3.next hb htw hz x4 64 16 rfl fun _ _ => rfl
  --> s4 : Stage Z (fun h c k => ts (fun m => ↑(lane h (coef m c))) (if h = 0 ∧ c < limbs then 1 else -1) (Z k) (Z k)⁻¹ (blocks c * 4096)) x4 (4 * 64) 16
  have s5 := s4.next hb htw hz x5 256 4 rfl fun _ _ => rfl
  --> s5 : Stage Z (fun h c k => ts (fun m => ↑(lane h (coef m c))) (if h = 0 ∧ c < limbs then 1 else -1) (Z k) (Z k)⁻¹ (blocks c * 4096)) x5 (4 * 256) 4
  have s6 := s5.next hb htw hz x6 1024 1 rfl fun _ _ => rfl
  --> s6 : Stage Z (fun h c k => ts (fun m => ↑(lane h (coef m c))) (if h = 0 ∧ c < limbs then 1 else -1) (Z k) (Z k)⁻¹ (blocks c * 4096)) x6 (4 * 1024) 1
  rw [← hZ] at ez
  --> ez : z = Z k
  have zw : z * z⁻¹ = 1 := ez ▸ Z1 k
  have val := fun h hh c => s6 h hh c k
  --> val : ∀ h < 2, ∀ (c : ℕ), ∑ i ∈ range 1, ↑(lane h (x6 (1 * (k % (4 * 1024)) + i) c)) * Z k ^ i = (fun h c k => ts (fun m => ↑(lane h (coef m c))) (if h = 0 ∧ c < limbs then 1 else -1) (Z k) (Z k)⁻¹ (blocks c * 4096)) h c k
  simp only [sum_range_one, pow_zero, mul_one, one_mul, add_zero, Nat.mod_eq_of_lt (show k < 4 * 1024 from hk), ← ez] at val
  --> val : ∀ h < 2, ∀ (c : ℕ), ↑(lane h (x6 k c)) = ts (fun m => ↑(lane h (coef m c))) … z z⁻¹ (blocks c * 4096)
  have t1 : (tw k 1 : ZMod p) = z := by rw [htw, pow_one, ez]
  have t2 : (tw k (Numerics.order - 1) : ZMod p) = z⁻¹ := by rw [htw, Zi, ez]
  clear s0 s1 s2 s3 s4 s5 s6 hf
  generalize z⁻¹ = w at zw val t2 ⊢
  --> w : ZMod p;  zw : z * w = 1
  --> val : ∀ h < 2, ∀ (c : ℕ), ↑(lane h (x6 k c)) = ts (fun m => ↑(lane h (coef m c))) … z w (blocks c * 4096)
  --> t2 : ↑(tw k (order - 1)) = w  ⊢ (z - w) * (aeval (z + w)) (DP l) = 0
  have uz : ∀ j m, ulen j ≤ m → uZ j m = 0 := fun j m h => if_neg h.not_gt
  have bl : ∀ j < limbs, ulen j ≤ blocks j * 4096 := fun j hj => by rw [blocks, if_pos hj]; /-> j : ℕ;  hj : j < limbs  ⊢ ulen j ≤ (4095 + ulen j) / 4096 * 4096 -/ omega
  have v0 : ∀ j < limbs, (lane 0 (x6 k j) : ZMod p) = aeval (z + w) (UP j) := fun j hj => by
    --> j : ℕ;  hj : j < limbs  ⊢ ↑(lane 0 (x6 k j)) = (aeval (z + w)) (UP j)
    rw [val 0 (by omega), if_pos ⟨rfl, hj⟩, UP_eq]; simp only [c0 j hj]; /-> ⊢ ts (fun m => ↑(uZ j m)) 1 z w (blocks j * 4096) = (aeval (z + w)) (ser (uZ j) (ulen j)) -/ exact ts_ser zw (bl j hj) (uz j)
  have v1 : ∀ j < limbs, (lane 1 (x6 k j) : ZMod p) = (z - w) * aeval (z + w) (derivative (UP j)) := fun j hj => by
    --> j : ℕ;  hj : j < limbs  ⊢ ↑(lane 1 (x6 k j)) = (z - w) * (aeval (z + w)) (derivative (UP j))
    rw [val 1 (by omega), if_neg (by omega), UP_eq, ser_deriv]; simp only [c1 j hj]
    --> ⊢ ts (fun m => ↑(↑m * uZ j m)) (-1) z w (blocks j * 4096) = (z - w) * (aeval (z + w)) (ser2 (fun m => ↑m * uZ j m) (ulen j))
    exact ts_ser2 zw (bl j hj) (fun m h => by simp [uz j m h]) (by simp)
  have v2 : ∀ j, (lane (j % 2) (x6 k (limbs + j / 2)) : ZMod p) = (z - w) * aeval (z + w) (RP (j + 1)) := fun j => by
    --> j : ℕ  ⊢ ↑(lane (j % 2) (x6 k (limbs + j / 2))) = (z - w) * (aeval (z + w)) (RP (j + 1))
    rw [val _ (by omega), if_neg (by omega), R1_eq]; simp only [c2]
    --> ⊢ ts (fun m => ↑(rZ j m)) (-1) z w (blocks (limbs + j / 2) * 4096) = (z - w) * (aeval (z + w)) (ser2 (rZ j) (rlen j))
    exact ts_ser2 zw (by rw [blocks, if_neg (by omega)]; unfold rlen; omega) (fun m h => if_neg (by omega)) (if_neg (by omega))
  unfold point at H
  extract_lets -underBinder -merge y s q n m beta ca cb cc ce uy diag res step at H
  --> y s q n m beta ca cb cc ce : ℕ;  uy diag res step : ℕ → ℕ
  --> H : (∑ l ∈ range limbs, if 4096 * a + k < rlen l ∧ res l % p ≠ step l % p then 1 else 0) = 0
  replace H := sum_eq_zero_iff.1 H l (mem_range.2 hl)
  --> H : (if 4096 * a + k < rlen l ∧ res l % p ≠ step l % p then 1 else 0) = 0
  replace H : (res l : ZMod p) = step l := by
    rw [ZMod.natCast_eq_natCast_iff']; by_contra h; rw [if_pos ⟨hr, h⟩] at H; /-> H : 1 = 0;  h : ¬res l % p = step l % p  ⊢ False -/ exact one_ne_zero H
  have hy : (y : ZMod p) = z + w := by simp only [y, ZMod.natCast_mod, Nat.cast_add, t1, t2]
  have hs : (s : ZMod p) = z - w := by simp only [s, ZMod.natCast_mod, Nat.cast_add, Nat.cast_mul, pred_cast, t1, t2]; /-> ⊢ z + -1 * w = z - w -/ ring
  generalize z + w = Y at v0 v1 v2 hy ⊢
  --> Y : ZMod p;  v0 : ∀ j < limbs, ↑(lane 0 (x6 k j)) = (aeval Y) (UP j)
  --> v1 : ∀ j < limbs, ↑(lane 1 (x6 k j)) = (z - w) * (aeval Y) (derivative (UP j))
  --> v2 : ∀ (j : ℕ), ↑(lane (j % 2) (x6 k (limbs + j / 2))) = (z - w) * (aeval Y) (RP (j + 1))
  --> hy : ↑y = Y  ⊢ (z - w) * (aeval Y) (DP l) = 0
  generalize z - w = S at v1 v2 hs ⊢
  --> S : ZMod p;  v1 : ∀ j < limbs, ↑(lane 1 (x6 k j)) = S * (aeval Y) (derivative (UP j))
  --> v2 : ∀ (j : ℕ), ↑(lane (j % 2) (x6 k (limbs + j / 2))) = S * (aeval Y) (RP (j + 1));  hs : ↑s = S
  --> ⊢ S * (aeval Y) (DP l) = 0
  have w0 : ∀ j ≤ l, (lane 0 (uy j) : ZMod p) = aeval Y (UP j) := fun j hj => by
    --> j : ℕ;  hj : j ≤ l  ⊢ ↑(lane 0 (uy j)) = (aeval Y) (UP j)
    simp only [uy, lane_pack hb, if_true, v0 j (by omega)]
  have w1 : ∀ j ≤ l, (lane 1 (uy j) : ZMod p) = S * aeval Y (YP j) := fun j hj => by
    --> j : ℕ;  hj : j ≤ l  ⊢ ↑(lane 1 (uy j)) = S * (aeval Y) (YP j)
    simp only [uy, lane_pack hb, one_ne_zero, if_false, cb, cc, q, n, m, ZMod.natCast_mod, Nat.cast_add, Nat.cast_mul, pred_cast,
      Nat.cast_ofNat, hy, hs, v0 j (by omega), v1 j (by omega), YP_eq, map_add, map_mul, map_sub, map_pow, map_ofNat, aeval_X]
    --> ⊢ (9 + -1 * Y) * (7 * ((2 + Y) * (40 + Y))) * (7 * ((2 + Y) * (40 + Y))) * (S * (aeval Y) (derivative (UP j))) + 8 * (3766 + 420 * Y) * (7 * ((2 + Y) * (40 + Y))) * S * (aeval Y) (UP j) = S * ((9 - Y) * (7 * (2 + Y) * (40 + Y)) ^ 2 * (aeval Y) (derivative (UP j)) + 8 * (3766 + 420 * Y) * (7 * (2 + Y) * (40 + Y)) * (aeval Y) (UP j))
    ring
  have hd : ∀ j ≤ l, (diag j : ZMod p) = S * (aeval Y (UP j) * aeval Y (YP j)) := fun j hj => by
    --> j : ℕ;  hj : j ≤ l  ⊢ ↑(diag j) = S * ((aeval Y) (UP j) * (aeval Y) (YP j))
    simp only [diag, Nat.cast_mul, w0 j hj, w1 j hj]; /-> ⊢ (aeval Y) (UP j) * (S * (aeval Y) (YP j)) = S * ((aeval Y) (UP j) * (aeval Y) (YP j)) -/ ring
  have hc : ∀ i ≤ l, ∀ j ≤ l, (Numerics.cross p (uy i) (uy j) : ZMod p) =
      S * (aeval Y (UP i) * aeval Y (YP j) + aeval Y (UP j) * aeval Y (YP i)) := fun i hi j hj => by
    --> i : ℕ;  hi : i ≤ l;  j : ℕ;  hj : j ≤ l
    --> ⊢ ↑(cross p (uy i) (uy j)) = S * ((aeval Y) (UP i) * (aeval Y) (YP j) + (aeval Y) (UP j) * (aeval Y) (YP i))
    simp only [Numerics.cross, ZMod.natCast_mod, Nat.cast_add, Nat.cast_mul, w0 j hj, w1 j hj, w0 i hi, w1 i hi]; /-> ⊢ (aeval Y) (UP i) * (S * (aeval Y) (YP j)) + (aeval Y) (UP j) * (S * (aeval Y) (YP i)) = … -/ ring
  have hsum : ((∑ j ∈ range (l / 2), Numerics.cross p (uy (j + 1)) (uy (l - j)) + if l % 2 = 1 then diag (l / 2 + 1) else 0 : ℕ) : ZMod p) =
      S * ∑ j ∈ range l, aeval Y (UP (j + 1)) * aeval Y (YP (l - j)) := by
    rw [sum_half fun i j => aeval Y (UP i) * aeval Y (YP j), Nat.cast_add, Nat.cast_sum, mul_add, mul_sum,
      sum_congr rfl fun j hj => hc (j + 1) (by rw [mem_range] at hj; omega) (l - j) (by omega)]
    --> ⊢ ∑ j ∈ range (l / 2), S * (… + (aeval Y) (UP (l - j)) * (aeval Y) (YP (j + 1))) + ↑(if l % 2 = 1 then diag (l / 2 + 1) else 0) = ∑ i ∈ range (l / 2), S * ((aeval Y) (UP (i + 1)) * (aeval Y) (YP (l - i)) + (aeval Y) (UP (l - i)) * (aeval Y) (YP (i + 1))) + S * if l % 2 = 1 then (aeval Y) (UP (l / 2 + 1)) * (aeval Y) (YP (l / 2 + 1)) else 0
    by_cases h : l % 2 = 1
    --> h : l % 2 = 1
    · rw [if_pos h, if_pos h, hd _ (by omega)]
    --> h : ¬l % 2 = 1
    · simp only [if_neg h, Nat.cast_zero, mul_zero]
  have hca : (ca : ZMod p) * lane 1 (x6 k l) = S * aeval Y (AP l) := by
    simp only [ca, q, ZMod.natCast_mod, Nat.cast_add, Nat.cast_mul, pred_cast, vpow_cast,
      Nat.cast_ofNat, hy, v1 l hl, AP_eq, map_neg, map_mul, map_sub, map_pow, map_ofNat, aeval_X]
    --> ⊢ 576 * -1 * (9 + -1 * Y) ^ 5 * 2 ^ 357 * (S * (aeval Y) (derivative (UP l))) = S * (-576 * (9 - Y) ^ 5 * 2 ^ 357 * (aeval Y) (derivative (UP l)))
    ring
  have hce : (ce : ZMod p) = S * aeval Y (RP 0) := by
    simp only [ce, q, m, ZMod.natCast_mod, Nat.cast_add, Nat.cast_mul, pred_cast, vpow_cast,
      Nat.cast_ofNat, hy, hs, R0_eq, map_neg, map_mul, map_add, map_sub, map_pow, map_ofNat, aeval_X]
    --> ⊢ 192 * -1 * (3766 + 420 * Y) * (9 + -1 * Y) * (9 + -1 * Y) * S * 2 ^ 714 = S * (-192 * (3766 + 420 * Y) * (9 - Y) ^ 2 * 2 ^ 714)
    ring
  simp only [step, res] at H
  --> H : ↑(lane (l % 2) (x6 k (limbs + l / 2))) = ↑(beta * (((if l = 0 then ce + diag 0 else lane ((l - 1) % 2) (x6 k (limbs + (l - 1) / 2)) + cross p (uy 0) (uy l)) + ca * lane 1 (x6 k l)) % p) + (∑ j ∈ range (l / 2), cross p (uy (j + 1)) (uy (l - j)) + if l % 2 = 1 then diag (l / 2 + 1) else 0))
  rw [v2, Nat.cast_add, hsum, Nat.cast_mul, ZMod.natCast_mod, Nat.cast_add, Nat.cast_mul, hca] at H
  --> H : S * (aeval Y) (RP (l + 1)) = ↑beta * (↑… + S * (aeval Y) (AP l)) + S * ∑ j ∈ range l, (aeval Y) (UP (j + 1)) * (aeval Y) (YP (l - j))
  rw [DP_eval, mul_sub, H, stp]
  simp only [beta, vpow_cast, Nat.cast_ofNat]
  by_cases h : l = 0
  --> h : l = 0  ⊢ (long)
  · rw [if_pos h, if_pos h, Nat.cast_add, hce, hd 0 (by omega), h]; /-> ⊢ 2 ^ 305 * (S * (aeval Y) (RP 0) + S * ((aeval Y) (UP 0) * (aeval Y) (YP 0)) + S * (aeval Y) (AP 0)) + S * ∑ j ∈ range 0, (aeval Y) (UP (j + 1)) * (aeval Y) (YP (0 - j)) - S * (2 ^ 305 * ((aeval Y) (RP 0) + (aeval Y) (AP 0) + (aeval Y) (UP 0) * (aeval Y) (YP 0) + 0) + ∑ j ∈ range 0, (aeval Y) (UP (j + 1)) * (aeval Y) (YP (0 - j))) = 0 -/ ring
  --> h : ¬l = 0  ⊢ (long)
  · rw [if_neg h, if_neg h, Nat.cast_add, v2, hc 0 (by omega) l le_rfl, Nat.sub_add_cancel (by omega)]; /-> ⊢ 2 ^ 305 * (S * (aeval Y) (RP l) + S * ((aeval Y) (UP 0) * (aeval Y) (YP l) + (aeval Y) (UP l) * (aeval Y) (YP 0)) + S * (aeval Y) (AP l)) + S * ∑ j ∈ range l, (aeval Y) (UP (j + 1)) * (aeval Y) (YP (l - j)) - S * (2 ^ 305 * ((aeval Y) (RP l) + (aeval Y) (AP l) + (aeval Y) (UP 0) * (aeval Y) (YP l) + (aeval Y) (UP l) * (aeval Y) (YP 0)) + ∑ j ∈ range l, (aeval Y) (UP (j + 1)) * (aeval Y) (YP (l - j))) = 0 -/ ring

theorem DP_dvd (hb : p < 4294967296) {g : ℕ} (hg : IsPrimitiveRoot (g : ZMod p) Numerics.order) (H : failures p g = 0)
    {l : ℕ} (hl : l < limbs) (hr : rlen l ≤ 4096 * cosets) (i) : (p : ℤ) ∣ (DP l).coeff i := by
  have c0 : 0 < cosets := by unfold rlen at hr; /-> hr : 335 + 97 * l ≤ 4096 * cosets -/ omega
  have g0 := hg.ne_zero (by unfold Numerics.order; /-> ⊢ 16384 * cosets ≠ 0 -/ omega)
  --> g0 : ↑g ≠ 0
  let e := fun t : Fin (rlen l) => 2 * (t.val / 4096) + 1 + 4 * cosets * (t.val % 4096)
  have inv : ∀ s t, (g : ZMod p) ^ e s * g ^ e t ≠ 1 := by
    intro s t h
    --> s t : Fin (rlen l);  h : ↑g ^ e s * ↑g ^ e t = 1  ⊢ False
    rw [← pow_add, hg.pow_eq_one_iff_dvd] at h
    --> h : order ∣ e s + e t
    have d := Dvd.dvd.trans (a := 4 * cosets) ⟨4096, by unfold Numerics.order; ring⟩ h
    --> d : 4 * cosets ∣ e s + e t
    rw [show e s + e t = 4 * cosets * (s.val % 4096 + t.val % 4096) + (2 * (s.val / 4096) + 2 * (t.val / 4096) + 2) by ring,
      Nat.dvd_add_right (dvd_mul_right _ _)] at d
    --> d : 4 * cosets ∣ 2 * (↑s / 4096) + 2 * (↑t / 4096) + 2
    have := Nat.le_of_dvd (by omega) d
    --> this : 4 * cosets ≤ 2 * (↑s / 4096) + 2 * (↑t / 4096) + 2
    omega
  have lt : ∀ t, e t < Numerics.order := fun t => by
    --> t : Fin (rlen l)  ⊢ e t < order
    have := Nat.mul_le_mul_left (4 * cosets) (show t.val % 4096 ≤ 4095 by omega)
    --> this : 4 * cosets * (↑t % 4096) ≤ 4 * cosets * 4095
    simp only [e, Numerics.order]; /-> ⊢ 2 * (↑t / 4096) + 1 + 4 * cosets * (↑t % 4096) < 16384 * cosets -/ omega
  have inj : ∀ s t, (g : ZMod p) ^ e s = g ^ e t → s = t := by
    intro s t h
    --> s t : Fin (rlen l);  h : ↑g ^ e s = ↑g ^ e t
    have h := hg.pow_inj (lt s) (lt t) h
    --> h : e s = e t
    have d : ∀ t, e t / (4 * cosets) = t.val % 4096 := fun t => by
      --> h✝ : ↑g ^ e s = ↑g ^ e t✝;  h : e s = e t✝  ⊢ e t / (4 * cosets) = ↑t % 4096
      simp only [e]; /-> ⊢ (2 * (↑t / 4096) + 1 + 4 * cosets * (↑t % 4096)) / (4 * cosets) = ↑t % 4096 -/ rw [Nat.add_mul_div_left _ _ (by omega), Nat.div_eq_of_lt (by omega), zero_add]
    have : s.val % 4096 = t.val % 4096 := by rw [← d, ← d, h]
    simp only [e, this] at h
    --> h : 2 * (↑s / 4096) + 1 + 4 * cosets * (↑t % 4096) = 2 * (↑t / 4096) + 1 + 4 * cosets * (↑t % 4096)
    omega
  have := eq_zero_of_natDegree_lt_card_of_eval_eq_zero ((DP l).map (Int.castRingHom (ZMod p)))
    (f := fun t => (g : ZMod p) ^ e t + ((g : ZMod p) ^ e t)⁻¹) (fun s t h => inj s t (by
      --> s t : Fin (rlen l);  h : (fun t => ↑g ^ e t + (↑g ^ e t)⁻¹) s = (fun t => ↑g ^ e t + (↑g ^ e t)⁻¹) t
      --> ⊢ ↑g ^ e s = ↑g ^ e t
      apply mul_left_cancel₀ (sub_ne_zero.2 (inv s t))
      --> ⊢ (↑g ^ e s * ↑g ^ e t - 1) * ↑g ^ e s = (↑g ^ e s * ↑g ^ e t - 1) * ↑g ^ e t
      beta_reduce at h; field_simp at h; linear_combination h)) (fun t => by
      --> t : Fin (rlen l)
      --> ⊢ eval (↑g ^ e t + (↑g ^ e t)⁻¹) (Polynomial.map (Int.castRingHom (ZMod p)) (DP l)) = 0
      have := failures_zero hb hg.pow_eq_one H (a := t.val / 4096) (k := t.val % 4096) (by omega) (by omega) hl (by omega) rfl
      --> this : (↑g ^ (2 * (↑t / 4096) + 1 + 4 * cosets * (↑t % 4096)) - (↑g ^ (2 * (↑t / 4096) + 1 + 4 * cosets * (↑t % 4096)))⁻¹) * (aeval (↑g ^ (2 * (↑t / 4096) + 1 + 4 * cosets * (↑t % 4096)) + (↑g ^ (2 * (↑t / 4096) + 1 + 4 * cosets * (↑t % 4096)))⁻¹)) (DP l) = 0
      rw [eval_map]
      --> ⊢ eval₂ (Int.castRingHom (ZMod p)) (↑g ^ e t + (↑g ^ e t)⁻¹) (DP l) = 0
      exact (mul_eq_zero.1 this).resolve_left fun h => inv t t ((mul_eq_one_iff_eq_inv₀ (pow_ne_zero _ g0)).2 (sub_eq_zero.1 h)))
    (natDegree_map_le.trans_lt (by simpa using DP_deg l))
  --> this : Polynomial.map (Int.castRingHom (ZMod p)) (DP l) = 0
  simpa [ZMod.intCast_zmod_eq_zero_iff_dvd] using congrArg (coeff · i) this
end
end TF
end

/-! ## The neutral atom -/
noncomputable section
namespace TF
open Polynomial Finset Numerics
set_option exponentiation.threshold 2000

def digitsN (j : ℕ) : ℕ := if j = 7 then 407335278635373761828552791762858592745073064872768828835306777739364615114342106514659364503427544… (a table of numbers)
def horner (l : ℕ) : ℕ := Nat.rec 0 (fun j s => s * (2 ^ 61) ^ 5 + digitsN j) l

lemma digits_eq (j) : Numerics.digits j = digitsN j := by
  simp only [Numerics.digits, digitsN, Nat.cast_ite, Nat.cast_ofNat, Nat.cast_zero]

section
attribute [local irreducible] Numerics.half Numerics.cosets Numerics.udig Numerics.rdig Numerics.failures

lemma base_eq (w) : base w = bZ w := by simp [base, bZ]
lemma uval_eq (j m) : uval j m = uZ j m := by simp [uval, uZ, base_eq]
lemma rval_eq (j m) : rval j m = rZ j m := by simp [rval, rZ, base_eq]

lemma sizes (F : Facts) {y : ℝ} (hy : |y| ≤ 2) : (∀ j < limbs, |aeval y (UP j)| ≤ 2 ^ 362 ∧ |aeval y (YP j)| ≤ 2 ^ 389 ∧
    |aeval y (AP j)| ≤ 2 ^ 750) ∧ ∀ j ≤ limbs, |aeval y (RP j)| ≤ 2 ^ 750 := by
  obtain ⟨-, -, fu, fr, -⟩ := F
  --> fu : ∀ j < limbs, ∑ m ∈ range (ulen j), ↑(m * m + 2) * |uval j m| ≤ 2 ^ 362
  --> fr : ∀ l < limbs, ∑ m ∈ range (rlen l), ↑m * |rval l m| ≤ 2 ^ 750
  obtain ⟨y1, y2⟩ := abs_le.1 hy
  --> y1 : -2 ≤ y;  y2 : y ≤ 2
  have q : |9 - y| ≤ 11 := abs_le.2 ⟨by linarith, by linarith⟩
  have a : |2 + y| ≤ 4 := abs_le.2 ⟨by linarith, by linarith⟩
  have b : |40 + y| ≤ 42 := abs_le.2 ⟨by linarith, by linarith⟩
  have m : |3766 + 420 * y| ≤ 4606 := abs_le.2 ⟨by linarith, by linarith⟩
  simp only [uval_eq, rval_eq] at fu fr
  --> fu : ∀ j < limbs, ∑ x ∈ range (ulen j), ↑(x * x + 2) * |↑(uZ j x)| ≤ 2 ^ 362
  --> fr : ∀ l < limbs, ∑ x ∈ range (rlen l), ↑x * |↑(rZ l x)| ≤ 2 ^ 750
  constructor
  --> ⊢ ∀ j < limbs, |(aeval y) (UP j)| ≤ 2 ^ 362 ∧ |(aeval y) (YP j)| ≤ 2 ^ 389 ∧ |(aeval y) (AP j)| ≤ 2 ^ 750
  · intro j hj
    --> j : ℕ;  hj : j < limbs
    have u : |aeval y (UP j)| ≤ 2 ^ 362 := by rw [UP_eq]; /-> ⊢ |(aeval y) (ser (uZ j) (ulen j))| ≤ 2 ^ 362 -/ exact (ser_bound hy _ _).1.trans (le_trans (by gcongr; simp [mul_self_nonneg]) (fu j hj))
    have d : |aeval y (derivative (UP j))| ≤ 2 ^ 362 := by
      rw [UP_eq, ser_deriv]
      --> ⊢ |(aeval y) (ser2 (fun m => ↑m * uZ j m) (ulen j))| ≤ 2 ^ 362
      refine (ser_bound hy _ _).2.trans (le_trans (sum_le_sum fun m _ => ?_) (fu j hj))
      --> m : ℕ;  x✝ : m ∈ range (ulen j)  ⊢ ↑m * |↑(↑m * uZ j m)| ≤ ↑(m * m + 2) * |↑(uZ j m)|
      push_cast; rw [abs_mul, Nat.abs_cast]; /-> ⊢ ↑m * (↑m * |↑(uZ j m)|) ≤ (↑m * ↑m + 2) * |↑(uZ j m)| -/ linarith [abs_nonneg (uZ j m : ℝ)]
    refine ⟨u, ?_, ?_⟩ <;> simp only [YP_eq, AP_eq, map_add, map_mul, map_sub, map_pow, map_neg, map_ofNat, aeval_X]
    --> ⊢ |(9 - y) * (7 * (2 + y) * (40 + y)) ^ 2 * (aeval y) (derivative (UP j)) + 8 * (3766 + 420 * y) * (7 * (2 + y) * (40 + y)) * (aeval y) (UP j)| ≤ 2 ^ 389
    · grw [abs_add_le]; simp only [abs_mul, abs_pow]; grw [q, a, b, m, u, d]; /-> ⊢ 11 * (|7| * 4 * 42) ^ 2 * 2 ^ 362 + |8| * 4606 * (|7| * 4 * 42) * 2 ^ 362 ≤ 2 ^ 389 -/ norm_num
    --> ⊢ |-576 * (9 - y) ^ 5 * 2 ^ 357 * (aeval y) (derivative (UP j))| ≤ 2 ^ 750
    · simp only [abs_mul, abs_pow]; grw [q, d]; /-> ⊢ |(-576)| * 11 ^ 5 * |2| ^ 357 * 2 ^ 362 ≤ 2 ^ 750 -/ norm_num
  --> ⊢ ∀ j ≤ limbs, |(aeval y) (RP j)| ≤ 2 ^ 750
  · rintro (_ | j) hj
    --> hj : 0 ≤ limbs  ⊢ |(aeval y) (RP 0)| ≤ 2 ^ 750
    · simp only [R0_eq, map_add, map_mul, map_sub, map_pow, map_neg, map_ofNat, aeval_X, abs_mul, abs_pow]; grw [q, m]; /-> ⊢ |(-192)| * 4606 * 11 ^ 2 * |2| ^ 714 ≤ 2 ^ 750 -/ norm_num
    --> j : ℕ;  hj : j + 1 ≤ limbs  ⊢ |(aeval y) (RP (j + 1))| ≤ 2 ^ 750
    · rw [R1_eq]; /-> ⊢ |(aeval y) (ser2 (rZ j) (rlen j))| ≤ 2 ^ 750 -/ exact (ser_bound hy _ _).2.trans (fr j hj)

lemma DP_zero (F : Facts) {l} (hl : l < limbs) : DP l = 0 := by
  have S := @sizes F
  --> S : ∀ {y : ℝ}, |y| ≤ 2 → (∀ j < limbs, |(aeval y) (UP j)| ≤ 2 ^ 362 ∧ |(aeval y) (YP j)| ≤ 2 ^ 389 ∧ |(aeval y) (AP j)| ≤ 2 ^ 750) ∧ ∀ j ≤ limbs, |(aeval y) (RP j)| ≤ 2 ^ 750
  obtain ⟨⟨-, f1, f2⟩, -, -, -, ⟨big, ne⟩, pr, root, ok, -⟩ := F
  --> f1 : rlen (limbs - 1) ≤ 4096 * cosets;  f2 : limbs ≤ 1024
  --> big : 2 ^ 1064 ≤ ∏ i ∈ range 36, ↑(vprime i);  ne : ∀ i < 36, ∀ j < i, vprime i ≠ vprime j
  --> pr : ∀ i < 36, 65536 < vprime i ∧ vprime i < 4294967296 ∧ ∀ d < 65536, d < 2 ∨ vprime i % d ≠ 0
  --> root : ∀ i < 36, vpow (vroot i) order (vprime i) = 1 ∧ ∀ e < order, e = 0 ∨ vpow (vroot i) e (vprime i) % vprime i ≠ 1
  --> ok : ∀ i < 36, failures (vprime i) (vroot i) = 0
  have prime : ∀ i < 36, (vprime i).Prime := fun i hi => by
    --> i : ℕ;  hi : i < 36  ⊢ Nat.Prime (vprime i)
    obtain ⟨a, b, c⟩ := pr i hi
    --> a : 65536 < vprime i;  b : vprime i < 4294967296;  c : ∀ d < 65536, d < 2 ∨ vprime i % d ≠ 0
    exact Nat.prime_def_le_sqrt.2 ⟨by omega, fun m h1 h2 d => by
      --> m : ℕ;  h1 : 2 ≤ m;  h2 : m ≤ (vprime i).sqrt;  d : m ∣ vprime i  ⊢ False
      have := c m (h2.trans_lt (Nat.sqrt_lt.2 b)); have := Nat.mod_eq_zero_of_dvd d; /-> this✝ : m < 2 ∨ vprime i % m ≠ 0;  this : vprime i % m = 0 -/ omega⟩
  refine small_zero (M := ∏ i ∈ range 36, (vprime i : ℤ)) (prod_pos fun i hi => Int.natCast_pos.2 (prime i (mem_range.1 hi)).pos)
    (fun n => prod_dvd_of_coprime (fun i hi j hj h => ?_) fun i hi => ?_) fun y hy => ?_
  --> n i : ℕ;  hi : i ∈ ↑(range 36);  j : ℕ;  hj : j ∈ ↑(range 36);  h : i ≠ j
  --> ⊢ Function.onFun IsCoprime (fun i => ↑(vprime i)) i j
  · rw [mem_coe, mem_range] at hi hj
    --> hi : i < 36;  hj : j < 36
    exact Nat.isCoprime_iff_coprime.2 ((Nat.coprime_primes (prime i hi) (prime j hj)).2
      (h.lt_or_gt.elim (fun h => (ne j hj i h).symm) (ne i hi j)))
  --> n i : ℕ;  hi : i ∈ range 36  ⊢ ↑(vprime i) ∣ (DP l).coeff n
  · rw [mem_range] at hi
    --> hi : i < 36
    have := Fact.mk (prime i hi)
    --> this : Fact (Nat.Prime (vprime i))
    refine DP_dvd (pr i hi).2.1 (.mk_of_lt _ (by unfold Numerics.order; unfold rlen at f1; /-> f1 : 335 + 97 * (limbs - 1) ≤ 4096 * cosets  ⊢ 0 < 16384 * cosets -/ omega)
      (by rw [← vpow_cast, (root i hi).1, Nat.cast_one]) fun e e0 e1 h => ?_) (ok i hi) hl (by unfold rlen at *; omega) n
    --> e : ℕ;  e0 : 0 < e;  e1 : e < order;  h : ↑(vroot i) ^ e = 1  ⊢ False
    rw [← vpow_cast, ← Nat.cast_one, ZMod.natCast_eq_natCast_iff', Nat.mod_eq_of_lt (prime i hi).one_lt] at h
    --> h : vpow (vroot i) e (vprime i) % vprime i = 1
    exact ((root i hi).2 e e1).elim e0.ne' (· h)
  --> y : ℝ;  hy : |y| ≤ 2  ⊢ 2 * |(aeval y) (DP l)| ≤ ↑(∏ i ∈ range 36, ↑(vprime i))
  · obtain ⟨a, b⟩ := S hy
    --> a : ∀ j < limbs, |(aeval y) (UP j)| ≤ 2 ^ 362 ∧ |(aeval y) (YP j)| ≤ 2 ^ 389 ∧ |(aeval y) (AP j)| ≤ 2 ^ 750
    --> b : ∀ j ≤ limbs, |(aeval y) (RP j)| ≤ 2 ^ 750
    push_cast
    --> ⊢ 2 * |(aeval y) (DP l)| ≤ ∏ x ∈ range 36, ↑(vprime x)
    grw [← big, DP_eval, abs_sub, stp_bound (by positivity) (fun j hj => (a j (by omega)).1) (fun j hj => (a j (by omega)).2.1),
      b l hl.le, b (l + 1) hl, (a l hl).2.2, show l ≤ 1024 by omega]
    --> ⊢ 2 * (2 ^ 750 + (2 ^ 305 * (2 ^ 750 + 2 ^ 750 + 2 ^ 362 * 2 ^ 389 + 2 ^ 362 * 2 ^ 389) + ↑1024 * (2 ^ 362 * 2 ^ 389))) ≤ 2 ^ 1064
    norm_num

/-- The approximate solution, as a polynomial in `y`. -/
def UU : ℝ[X] := ∑ j ∈ range limbs, C ((2 ^ 305)⁻¹ ^ j / 2 ^ 357) * (UP j).map (Int.castRingHom ℝ)

lemma UU_eval (y) : UU.eval y = (∑ j ∈ range limbs, (2 ^ 305)⁻¹ ^ j * aeval y (UP j)) / 2 ^ 357 := by
  simp only [UU, eval_finset_sum, eval_mul, eval_C, aeval_real, sum_div, div_mul_eq_mul_div]

lemma UU_deriv (y) : UU.derivative.eval y = (∑ j ∈ range limbs, (2 ^ 305)⁻¹ ^ j * aeval y (derivative (UP j))) / 2 ^ 357 := by
  simp only [UU, derivative_sum, derivative_C_mul, derivative_map, eval_finset_sum, eval_mul, eval_C, aeval_real, sum_div, div_mul_eq_mul_div]

lemma UU_res (F : Facts) {y : ℝ} (hy : |y| ≤ 2) :
    |-192 * (3766 + 420 * y) * (9 - y) ^ 2 - 576 * (9 - y) ^ 5 * UU.derivative.eval y + UU.eval y *
      ((9 - y) * (7 * (2 + y) * (40 + y)) ^ 2 * UU.derivative.eval y + 8 * (3766 + 420 * y) * (7 * (2 + y) * (40 + y)) * UU.eval y)|
      ≤ 2 ^ 58 * (2 ^ 305)⁻¹ ^ limbs := by
  obtain ⟨a, b⟩ := sizes F hy
  --> a : ∀ j < limbs, |(aeval y) (UP j)| ≤ 2 ^ 362 ∧ |(aeval y) (YP j)| ≤ 2 ^ 389 ∧ |(aeval y) (AP j)| ≤ 2 ^ 750
  --> b : ∀ j ≤ limbs, |(aeval y) (RP j)| ≤ 2 ^ 750
  obtain ⟨h0, -, h1⟩ := F.1
  --> h0 : 0 < half;  h1 : limbs ≤ 1024
  obtain ⟨n, hn⟩ := Nat.exists_eq_add_one.2 (show 0 < limbs by unfold limbs; /-> ⊢ 0 < 2 * half -/ omega)
  --> n : ℕ;  hn : limbs = n + 1
  have := stp_total (β := 2 ^ 305) (x := (2 ^ 305)⁻¹) (n := n) (R := fun l => aeval y (RP l)) (a := fun l => aeval y (AP l))
    (by norm_num) (by norm_num) (by norm_num)
    (fun l hl => sub_eq_zero.1 ((DP_eval y l).symm.trans (by rw [DP_zero F (by omega), map_zero])))
    (fun j hj => (a j (by omega)).1) (fun j hj => (a j (by omega)).2.1)
  --> this : |(aeval y) (RP 0) + ∑ j ∈ range (n + 1), (2 ^ 305)⁻¹ ^ j * (aeval y) (AP j) + (∑ j ∈ range (n + 1), (2 ^ 305)⁻¹ ^ j * (aeval y) (UP j)) * ∑ j ∈ range (n + 1), (2 ^ 305)⁻¹ ^ j * (aeval y) (YP j)| ≤ (2 ^ 305)⁻¹ ^ (n + 1) * (|(aeval y) (RP (n + 1))| + ↑n ^ 2 * (2 ^ 362 * 2 ^ 389))
  rw [← hn] at this
  --> this : |(aeval y) (RP 0) + ∑ j ∈ range limbs, (2 ^ 305)⁻¹ ^ j * (aeval y) (AP j) + (∑ j ∈ range limbs, (2 ^ 305)⁻¹ ^ j * (aeval y) (UP j)) * ∑ j ∈ range limbs, (2 ^ 305)⁻¹ ^ j * (aeval y) (YP j)| ≤ (2 ^ 305)⁻¹ ^ limbs * (|(aeval y) (RP limbs)| + ↑n ^ 2 * (2 ^ 362 * 2 ^ 389))
  have n1 : (n : ℝ) ≤ 1024 := by norm_cast; /-> ⊢ n ≤ 1024 -/ omega
  grw [b _ le_rfl, n1] at this
  --> this : … ≤ (2 ^ 305)⁻¹ ^ limbs * (2 ^ 750 + 1024 ^ 2 * (2 ^ 362 * 2 ^ 389))
  rw [UU_eval, UU_deriv]
  --> ⊢ |… - 576 * (9 - y) ^ 5 * ((∑ j ∈ range limbs, (2 ^ 305)⁻¹ ^ j * (aeval y) (derivative (UP j))) / 2 ^ 357) + (∑ j ∈ range limbs, (2 ^ 305)⁻¹ ^ j * (aeval y) (UP j)) / 2 ^ 357 * (… * ((∑ j ∈ range limbs, (2 ^ 305)⁻¹ ^ j * (aeval y) (derivative (UP j))) / 2 ^ 357) + … * ((∑ j ∈ range limbs, (2 ^ 305)⁻¹ ^ j * (aeval y) (UP j)) / 2 ^ 357))| ≤ 2 ^ 58 * (2 ^ 305)⁻¹ ^ limbs
  have x0 : (0 : ℝ) ≤ (2 ^ 305)⁻¹ ^ limbs := by positivity
  generalize ((2 : ℝ) ^ 305)⁻¹ = x at *
  --> x : ℝ
  --> this : |(aeval y) (RP 0) + ∑ j ∈ range limbs, x ^ j * (aeval y) (AP j) + (∑ j ∈ range limbs, x ^ j * (aeval y) (UP j)) * ∑ j ∈ range limbs, x ^ j * (aeval y) (YP j)| ≤ x ^ limbs * …
  --> x0 : 0 ≤ x ^ limbs
  --> ⊢ |… - 576 * (9 - y) ^ 5 * ((∑ j ∈ range limbs, x ^ j * (aeval y) (derivative (UP j))) / 2 ^ 357) + (∑ j ∈ range limbs, x ^ j * (aeval y) (UP j)) / 2 ^ 357 * (… * ((∑ j ∈ range limbs, x ^ j * (aeval y) (derivative (UP j))) / 2 ^ 357) + … * ((∑ j ∈ range limbs, x ^ j * (aeval y) (UP j)) / 2 ^ 357))| ≤ 2 ^ 58 * x ^ limbs
  simp only [R0_eq, YP_eq, AP_eq, map_add, map_mul, map_sub, map_pow, map_neg, map_ofNat, aeval_X, mul_add (x ^ _ : ℝ), sum_add_distrib,
    mul_left_comm (x ^ _ : ℝ) _ (aeval y _), ← mul_sum] at this
  --> this : |-192 * (3766 + 420 * y) * (9 - y) ^ 2 * 2 ^ 714 + -576 * (9 - y) ^ 5 * 2 ^ 357 * ∑ i ∈ range limbs, x ^ i * (aeval y) (derivative (UP i)) + … * ((9 - y) * (7 * (2 + y) * (40 + y)) ^ 2 * ∑ i ∈ range limbs, x ^ i * (aeval y) (derivative (UP i)) + 8 * (3766 + 420 * y) * (7 * (2 + y) * (40 + y)) * ∑ i ∈ range limbs, x ^ i * (aeval y) (UP i))| ≤ x ^ limbs * 2 ^ 750 + x ^ limbs * (1024 ^ 2 * (2 ^ 362 * 2 ^ 389))
  rw [abs_le] at this ⊢
  constructor <;> linarith [this.1, this.2]

lemma UU_ends (F : Facts) : 1 ≤ UU.eval 2 ∧ UU.eval (-2) = horner limbs * (2 ^ 305)⁻¹ ^ limbs / 2 ^ 52 := by
  obtain ⟨-, ⟨f1, f2⟩, -⟩ := F
  --> f1 : 0 ≤ excess limbs;  f2 : leftover limbs = 0
  have ev : ∀ z : ℝ, z * z = 1 → ∀ j, aeval (z + z) (UP j) = ∑ m ∈ range (ulen j), uval j m * ((if m = 0 then 1 else 2 : ℕ) : ℝ) * z ^ m := by
    intro z hz j
    --> z : ℝ;  hz : z * z = 1;  j : ℕ
    rw [UP_eq, ser, map_sum]
    --> ⊢ ∑ x ∈ range (ulen j), (aeval (z + z)) (C (uZ j x) * Ch x) = …
    refine sum_congr rfl fun m _ => ?_
    --> m : ℕ;  x✝ : m ∈ range (ulen j)
    --> ⊢ (aeval (z + z)) (C (uZ j m) * Ch m) = uval j m * ↑(if m = 0 then 1 else 2) * z ^ m
    rw [map_mul, Ch, uval_eq]
    --> ⊢ (aeval (z + z)) (C (uZ j m)) * (aeval (z + z)) (if m = 0 then 1 else Chebyshev.C ℤ ↑m) = ↑(uZ j m) * ↑(if m = 0 then 1 else 2) * z ^ m
    split_ifs with h
    --> h : m = 0  ⊢ (aeval (z + z)) (C (uZ j m)) * (aeval (z + z)) 1 = ↑(uZ j m) * ↑1 * z ^ m
    · simp [h]
    --> h : ¬m = 0
    --> ⊢ (aeval (z + z)) (C (uZ j m)) * (aeval (z + z)) (Chebyshev.C ℤ ↑m) = ↑(uZ j m) * ↑2 * z ^ m
    · rw [(Cc_eval hz m).1]; simp; /-> ⊢ ↑(uZ j m) * (z ^ m + z ^ m) = ↑(uZ j m) * 2 * z ^ m -/ ring
  have r : ∀ j, Numerics.right j = aeval 2 (UP j) := fun j => by
    --> j : ℕ  ⊢ right j = (aeval 2) (UP j)
    rw [show (2 : ℝ) = 1 + 1 by norm_num, ev 1 (by simp)]; /-> ⊢ right j = ∑ m ∈ range (ulen j), uval j m * ↑(if m = 0 then 1 else 2) * 1 ^ m -/ simp only [one_pow, mul_one, Numerics.right]
  have l : ∀ j, Numerics.left j = aeval (-2) (UP j) := fun j => by
    --> j : ℕ  ⊢ left j = (aeval (-2)) (UP j)
    rw [show (-2 : ℝ) = -1 + -1 by norm_num, ev (-1) (by simp)]; /-> ⊢ left j = ∑ m ∈ range (ulen j), uval j m * ↑(if m = 0 then 1 else 2) * (-1) ^ m -/ simp only [Numerics.left]
  have key : ∀ n, ∑ j ∈ range n, (2 ^ 305)⁻¹ ^ j * aeval (2 : ℝ) (UP j) = 2 ^ 357 + 2 ^ 305 * ((2 ^ 305)⁻¹ ^ n * excess n) ∧
      ∑ j ∈ range n, (2 ^ 305)⁻¹ ^ j * aeval (-2 : ℝ) (UP j) = 2 ^ 305 * (2 ^ 305)⁻¹ ^ n * (leftover n + horner n) := by
    intro n
    --> n : ℕ
    induction n with
    --> ⊢ ∑ j ∈ range 0, (2 ^ 305)⁻¹ ^ j * (aeval 2) (UP j) = 2 ^ 357 + 2 ^ 305 * ((2 ^ 305)⁻¹ ^ 0 * excess 0) ∧ ∑ j ∈ range 0, … = 2 ^ 305 * (2 ^ 305)⁻¹ ^ 0 * (leftover 0 + ↑(horner 0))
    | zero => rw [excess, leftover]; /-> ⊢ … = 2 ^ 357 + 2 ^ 305 * ((2 ^ 305)⁻¹ ^ 0 * if 0 = 0 then -2 ^ 52 else 2 ^ 305 * excess (0 - 1) + right (0 - 1)) ∧ … = 2 ^ 305 * (2 ^ 305)⁻¹ ^ 0 * ((if 0 = 0 then 0 else 2 ^ 305 * leftover (0 - 1) + left (0 - 1) - digits (0 - 1)) + ↑(horner 0)) -/ norm_num [horner]
    | succ n ih =>
      --> ih : ∑ j ∈ range n, (2 ^ 305)⁻¹ ^ j * (aeval 2) (UP j) = 2 ^ 357 + 2 ^ 305 * ((2 ^ 305)⁻¹ ^ n * excess n) ∧ ∑ j ∈ range n, (2 ^ 305)⁻¹ ^ j * (aeval (-2)) (UP j) = 2 ^ 305 * (2 ^ 305)⁻¹ ^ n * (leftover n + ↑(horner n))
      --> ⊢ ∑ j ∈ range (n + 1), (2 ^ 305)⁻¹ ^ j * (aeval 2) (UP j) = 2 ^ 357 + 2 ^ 305 * ((2 ^ 305)⁻¹ ^ (n + 1) * excess (n + 1)) ∧ ∑ j ∈ range (n + 1), … = 2 ^ 305 * (2 ^ 305)⁻¹ ^ (n + 1) * (leftover (n + 1) + ↑(horner (n + 1)))
      rw [sum_range_succ, sum_range_succ, ih.1, ih.2, excess.eq_1 (n + 1), leftover.eq_1 (n + 1), if_neg n.succ_ne_zero,
        if_neg n.succ_ne_zero, show horner (n + 1) = horner n * (2 ^ 61) ^ 5 + digitsN n from rfl, Nat.add_sub_cancel, r, l, digits_eq]
      --> ⊢ 2 ^ 357 + 2 ^ 305 * ((2 ^ 305)⁻¹ ^ n * excess n) + (2 ^ 305)⁻¹ ^ n * (aeval 2) (UP n) = 2 ^ 357 + 2 ^ 305 * ((2 ^ 305)⁻¹ ^ (n + 1) * (2 ^ 305 * excess n + (aeval 2) (UP n))) ∧ 2 ^ 305 * (2 ^ 305)⁻¹ ^ n * (leftover n + ↑(horner n)) + (2 ^ 305)⁻¹ ^ n * (aeval (-2)) (UP n) = 2 ^ 305 * (2 ^ 305)⁻¹ ^ (n + 1) * (2 ^ 305 * leftover n + (aeval (-2)) (UP n) - ↑(digitsN n) + ↑(horner n * (2 ^ 61) ^ 5 + digitsN n))
      push_cast; constructor <;> ring
  rw [UU_eval, UU_eval, (key _).1, (key _).2, f2]
  --> ⊢ 1 ≤ (2 ^ 357 + 2 ^ 305 * ((2 ^ 305)⁻¹ ^ limbs * excess limbs)) / 2 ^ 357 ∧ 2 ^ 305 * (2 ^ 305)⁻¹ ^ limbs * (0 + ↑(horner limbs)) / 2 ^ 357 = …
  exact ⟨(one_le_div (by positivity)).2 (le_add_of_nonneg_right (by positivity)), by ring⟩

theorem majorana (F : Facts) : ∃ v v' s, Maj (2 * (2 ^ 36 * (2 ^ 305)⁻¹ ^ limbs)) v v' ∧
    v 0 = s * (horner limbs * (2 ^ 305)⁻¹ ^ limbs / 2 ^ 52) ∧ 1 - 2 ^ 36 * (2 ^ 305)⁻¹ ^ limbs ≤ s ∧ s ≤ 1 := by
  let v := fun t : ℝ => √(361 + 1848 * t)
  let y := fun t => (9 * v t - 269) / (v t + 30)
  have hv : ∀ t ∈ Set.Icc (0 : ℝ) 1, 19 ≤ v t ∧ v t ≤ 47 ∧ t = (v t ^ 2 - 361) / 1848 := fun t ⟨a, b⟩ =>
    ⟨Real.le_sqrt_of_sq_le (by linarith), Real.sqrt_le_iff.2 ⟨by norm_num, by linarith⟩, by rw [Real.sq_sqrt (by linarith)]; /-> t : ℝ;  x✝ : t ∈ Set.Icc 0 1;  a : 0 ≤ t;  b : t ≤ 1  ⊢ t = (361 + 1848 * t - 361) / 1848 -/ ring⟩
  have y0 : y 0 = -2 := by simp only [y, v]; /-> ⊢ (9 * √(361 + 1848 * 0) - 269) / (√(361 + 1848 * 0) + 30) = -2 -/ norm_num
  have y1 : y 1 = 2 := by simp only [y, v]; /-> ⊢ (9 * √(361 + 1848 * 1) - 269) / (√(361 + 1848 * 1) + 30) = 2 -/ norm_num
  have cy : Continuous y := Continuous.div (by fun_prop) (by fun_prop) fun t => by positivity
  obtain ⟨e1, e0⟩ := UU_ends F
  --> e1 : 1 ≤ eval 2 UU;  e0 : eval (-2) UU = ↑(horner limbs) * (2 ^ 305)⁻¹ ^ limbs / 2 ^ 52
  rw [← e0, ← y0]
  --> ⊢ ∃ v v' s, … ∧ v 0 = s * eval (y 0) UU ∧ …
  have x0 : (0 : ℝ) ≤ (2 ^ 305)⁻¹ ^ limbs := by positivity
  have x1 : ((2 : ℝ) ^ 305)⁻¹ ^ limbs ≤ (2 ^ 305)⁻¹ := pow_le_of_le_one (by norm_num) (by norm_num) (by have := F.1.1; unfold limbs; /-> this : 0 < half  ⊢ 2 * half ≠ 0 -/ omega)
  have res := @UU_res F
  --> res : ∀ {y : ℝ}, |y| ≤ 2 → |-192 * (3766 + 420 * y) * (9 - y) ^ 2 - 576 * (9 - y) ^ 5 * eval y (derivative UU) + eval y UU * ((9 - y) * (7 * (2 + y) * (40 + y)) ^ 2 * eval y (derivative UU) + 8 * (3766 + 420 * y) * (7 * (2 + y) * (40 + y)) * eval y UU)| ≤ 2 ^ 58 * (2 ^ 305)⁻¹ ^ limbs
  generalize ((2 : ℝ) ^ 305)⁻¹ ^ limbs = x at x0 x1 res ⊢
  --> x : ℝ;  x0 : 0 ≤ x;  x1 : x ≤ (2 ^ 305)⁻¹;  res : ∀ {y : ℝ}, |y| ≤ 2 → … ≤ 2 ^ 58 * x
  --> ⊢ ∃ v v' s, Maj (2 * (2 ^ 36 * x)) v v' ∧ v 0 = s * eval (y 0) UU ∧ 1 - 2 ^ 36 * x ≤ s ∧ s ≤ 1
  refine Maj.of_weak (u := fun t => UU.eval (y t)) (u' := fun t => UU.derivative.eval (y t) * (539 * 924 / ((v t + 30) ^ 2 * v t)))
    (by positivity) (by grw [x1]; norm_num) (fun t ht => ?_) ((UU.derivative.continuous.comp cy).continuousOn.mul
      (ContinuousOn.div (by fun_prop) (by fun_prop) fun t ht => by have := ht.1; positivity)) (by rwa [y1]) fun t ht => ?_
  --> t : ℝ;  ht : t ∈ Set.Icc 0 1
  --> ⊢ HasDerivAt (fun t => eval (y t) UU) (eval (y t) (derivative UU) * (539 * 924 / ((v t + 30) ^ 2 * v t))) t
  · have t0 := ht.1
    --> t0 : 0 ≤ t
    have d : HasDerivAt v (1848 * 1 / (2 * v t)) t := (((hasDerivAt_id' t).const_mul 1848).const_add 361).sqrt (by positivity)
    have p : 0 < v t := by positivity
    exact (UU.hasDerivAt _).comp t ((((d.const_mul 9).sub_const 269).fun_div (d.add_const 30) (by positivity)).congr_deriv (by field_simp; /-> ⊢ 1848 * (9 * (v t + 30) - (9 * v t - 269)) = 2 * 539 * 924 -/ ring))
  --> t : ℝ;  ht : t ∈ Set.Icc 0 1
  --> ⊢ |t * eval (y t) UU ^ 2 - eval (y t) (derivative UU) * (539 * 924 / ((v t + 30) ^ 2 * v t)) * (1 - t ^ 2 * eval (y t) UU) / 8 - 1| ≤ 2 ^ 36 * x
  obtain ⟨a, b, c⟩ := hv t ht
  --> a : 19 ≤ v t;  b : v t ≤ 47;  c : t = (v t ^ 2 - 361) / 1848
  have ey : y t = (9 * v t - 269) / (v t + 30) := rfl
  generalize y t = Y at *
  --> Y : ℝ;  ey : Y = (9 * v t - 269) / (v t + 30)
  --> ⊢ |t * eval Y UU ^ 2 - eval Y (derivative UU) * … * (1 - t ^ 2 * eval Y UU) / 8 - 1| ≤ 2 ^ 36 * x
  generalize v t = V at *
  --> V : ℝ;  a : 19 ≤ V;  b : V ≤ 47;  c : t = (V ^ 2 - 361) / 1848;  ey : Y = (9 * V - 269) / (V + 30)
  --> ⊢ |t * eval Y UU ^ 2 - eval Y (derivative UU) * (539 * 924 / ((V + 30) ^ 2 * V)) * (1 - t ^ 2 * eval Y UU) / 8 - 1| ≤ 2 ^ 36 * x
  have p : 0 < V := by linarith
  have Y0 : -2 ≤ Y := by rw [ey, le_div_iff₀ (by positivity)]; /-> ⊢ -2 * (V + 30) ≤ 9 * V - 269 -/ linarith
  have Y1 : Y ≤ 2 := by rw [ey, div_le_iff₀ (by positivity)]; /-> ⊢ 9 * V - 269 ≤ 2 * (V + 30) -/ linarith
  have r := res (abs_le.2 ⟨Y0, Y1⟩)
  --> r : |-192 * (3766 + 420 * Y) * (9 - Y) ^ 2 - 576 * (9 - Y) ^ 5 * eval Y (derivative UU) + eval Y UU * ((9 - Y) * (7 * (2 + Y) * (40 + Y)) ^ 2 * eval Y (derivative UU) + 8 * (3766 + 420 * Y) * (7 * (2 + Y) * (40 + Y)) * eval Y UU)| ≤ 2 ^ 58 * x
  generalize UU.eval Y = u at r ⊢
  --> u : ℝ;  r : |… + u * (… + … * u)| ≤ 2 ^ 58 * x
  --> ⊢ |t * u ^ 2 - eval Y (derivative UU) * (539 * 924 / ((V + 30) ^ 2 * V)) * (1 - t ^ 2 * u) / 8 - 1| ≤ 2 ^ 36 * x
  generalize UU.derivative.eval Y = w at r ⊢
  --> w : ℝ;  r : |… - 576 * (9 - Y) ^ 5 * w + u * (… * w + …)| ≤ 2 ^ 58 * x
  --> ⊢ |t * u ^ 2 - w * (539 * 924 / ((V + 30) ^ 2 * V)) * (1 - t ^ 2 * u) / 8 - 1| ≤ 2 ^ 36 * x
  have big : 192 * 2926 * 7 ^ 2 ≤ 192 * (3766 + 420 * Y) * (9 - Y) ^ 2 := by gcongr <;> linarith
  have : |192 * (3766 + 420 * Y) * (9 - Y) ^ 2 * (t * u ^ 2 - w * (539 * 924 / ((V + 30) ^ 2 * V)) * (1 - t ^ 2 * u) / 8 - 1)| ≤ 2 ^ 58 * x := by
    refine le_trans (le_of_eq (congrArg _ ?_)) r
    --> ⊢ … = -192 * (3766 + 420 * Y) * (9 - Y) ^ 2 - 576 * (9 - Y) ^ 5 * w + u * ((9 - Y) * (7 * (2 + Y) * (40 + Y)) ^ 2 * w + 8 * (3766 + 420 * Y) * (7 * (2 + Y) * (40 + Y)) * u)
    rw [c, ey]; field_simp; ring
  grw [abs_mul, ← big.trans (le_abs_self _)] at this
  --> this : 192 * 2926 * 7 ^ 2 * |t * u ^ 2 - w * (539 * 924 / ((V + 30) ^ 2 * V)) * (1 - t ^ 2 * u) / 8 - 1| ≤ 2 ^ 58 * x
  linarith
end

open Real in
/-- `E` is minus the energy, and satisfies `343 π² E³ = 72 u(0)³`. -/
lemma neutral_real {ε u s lam lo hi : ℝ} {v v' : ℝ → ℝ} (h : Maj (2 * ε) v v') (e : v 0 = s * u) (s0 : 1 - ε ≤ s) (s1 : s ≤ 1)
    (hl : 1 ≤ lam) (l0 : 0 ≤ lo) (h0 : 0 ≤ hi) (h1 : hi ≤ 1) (a : 343 * π ^ 2 * lo ^ 3 < 72 * u ^ 3) (b : 72 * u ^ 3 < 343 * π ^ 2 * hi ^ 3)
    {g : ℝ} (hg : 32 * ε ≤ g) (gl : g ≤ lo) : ClaimAt lam (-(hi + g)) ∧ ¬ClaimAt lam (-(lo - g)) := by
  obtain ⟨c, c0, hc⟩ := exists_root (x := 8 / (9 * π)) (by positivity) 3 (by simp)
  --> c : ℝ;  c0 : 0 < c;  hc : c ^ 3 = 8 / (9 * π)
  obtain ⟨r, r', k, γ, Q, P, H, pr⟩ := h.prof c0 hc
  --> r r' k γ Q P H : ℝ → ℝ;  pr : Prof (2 * ε) (3 / 2 * c ^ 2 * v 0) 1 0 r r' k γ Q P H
  obtain ⟨A, B⟩ := pr.enclose (one_pos.trans_le hl) hl
  --> A : ∀ b < -(3 / 7 * (3 / 2 * c ^ 2 * v 0 + 0 * 1)) * (1 + 12 * (2 * ε)) - 0 * (lam - 1), ClaimAt lam b
  --> B : ∀ b ≤ 0, -(3 / 7 * (3 / 2 * c ^ 2 * v 0 + 0 * 1)) * (1 - 12 * (2 * ε)) < b → ¬ClaimAt lam b
  have ε0 := h.ε0
  --> ε0 : 0 ≤ 2 * ε
  have ε1 := h.ε1
  --> ε1 : 2 * ε ≤ 1 / 10
  obtain ⟨E, hE⟩ : ∃ E, E = 9 / 14 * c ^ 2 * u := ⟨_, rfl⟩
  have e3 : 72 * u ^ 3 = 343 * π ^ 2 * E ^ 3 := by
    rw [hE, mul_pow, mul_pow, pow_right_comm, hc]; field_simp; /-> ⊢ 72 * u ^ 3 * 14 ^ 3 = u ^ 3 * 343 * 9 * 8 ^ 2 -/ ring
  rw [e3] at a b
  --> b : 343 * π ^ 2 * E ^ 3 < 343 * π ^ 2 * hi ^ 3;  a : 343 * π ^ 2 * lo ^ 3 < 343 * π ^ 2 * E ^ 3
  have a' := (Odd.pow_lt_pow (by decide)).1 (lt_of_mul_lt_mul_left a (by positivity))
  --> a' : lo < E
  have b' := (Odd.pow_lt_pow (by decide)).1 (lt_of_mul_lt_mul_left b (by positivity))
  --> b' : E < hi
  rw [show 3 / 7 * (3 / 2 * c ^ 2 * v 0 + 0 * 1) = s * E by rw [e, hE]; ring] at A B
  --> B : ∀ b ≤ 0, -(s * E) * (1 - 12 * (2 * ε)) < b → ¬ClaimAt lam b
  --> A : ∀ b < -(s * E) * (1 + 12 * (2 * ε)) - 0 * (lam - 1), ClaimAt lam b
  have x1 : s * E ≤ E := by nlinarith only [s1, a', l0]
  have x2 : E - ε ≤ s * E := by nlinarith only [s1, s0, b', h1]
  have x3 : ε * (s * E) ≤ ε := mul_le_of_le_one_right (by linarith) (by linarith)
  exact ⟨A _ (by linarith), B _ (by linarith) (by linarith)⟩

/-- The bounds are `-A / X` and `-B / X`, `u(0)` is `U / (2^52 S)`, and `P / X` is nearly `π`. -/
def finalCheck (d G A B X U S P : ℕ) : Bool :=
  Nat.ble X (25 ^ (2 * 2 ^ d)) && Nat.ble G A && Nat.ble A X && Nat.ble (32 * 2 ^ 36 * X) (G * S) &&
  Nat.blt (343 * (P + 40) ^ 2 * (B + G) ^ 3 * (2 ^ 52 * S) ^ 3) (72 * U ^ 3 * X ^ 5) &&
  Nat.blt (72 * U ^ 3 * X ^ 5) (343 * (P - 40) ^ 2 * (A - G) ^ 3 * (2 ^ 52 * S) ^ 3)

theorem neutral_final (F : Facts) (hl : 1 ≤ filling) {A B D : ℕ} (d G : ℕ)
    (h : finalCheck d G A B (10 ^ D) (horner limbs) (((2 ^ 61) ^ 5) ^ limbs) (piFix d (10 ^ D)) = true) :
    Claim (-OfScientific.ofScientific A true D) ∧ ¬Claim (-OfScientific.ofScientific B true D) := by
  have sci : ∀ A : ℕ, (OfScientific.ofScientific A true D : ℝ) = A / (10 ^ D : ℕ) := fun A => by
    --> h : finalCheck d G A✝ B (10 ^ D) (horner limbs) (((2 ^ 61) ^ 5) ^ limbs) (piFix d (10 ^ D)) = true
    --> ⊢ OfScientific.ofScientific A true D = ↑A / ↑(10 ^ D)
    rw [← Rat.cast_ofScientific]
    --> ⊢ ↑(OfScientific.ofScientific A true D) = ↑A / ↑(10 ^ D)
    change ((Rat.ofScientific A true D : ℚ) : ℝ) = _
    --> ⊢ ↑(Rat.ofScientific A true D) = ↑A / ↑(10 ^ D)
    rw [Rat.ofScientific_true_def, Rat.mkRat_eq_div]; /-> ⊢ ↑(↑↑A / ↑(10 ^ D)) = ↑A / ↑(10 ^ D) -/ simp
  obtain ⟨v, v', s, M, e, s0, s1⟩ := majorana F
  --> v v' : ℝ → ℝ;  s : ℝ;  M : Maj (2 * (2 ^ 36 * (2 ^ 305)⁻¹ ^ limbs)) v v'
  --> e : v 0 = s * (↑(horner limbs) * (2 ^ 305)⁻¹ ^ limbs / 2 ^ 52)
  --> s0 : 1 - 2 ^ 36 * (2 ^ 305)⁻¹ ^ limbs ≤ s;  s1 : s ≤ 1
  have eS : ((2 : ℝ) ^ 305)⁻¹ ^ limbs = ((((2 ^ 61) ^ 5) ^ limbs : ℕ) : ℝ)⁻¹ := by
    generalize limbs = n; rw [inv_pow]; /-> n : ℕ  ⊢ ((2 ^ 305) ^ n)⁻¹ = (↑(((2 ^ 61) ^ 5) ^ n))⁻¹ -/ norm_num
  rw [eS] at M e s0
  --> M : Maj (2 * (2 ^ 36 * (↑(((2 ^ 61) ^ 5) ^ limbs))⁻¹)) v v'
  --> e : v 0 = s * (↑(horner limbs) * (↑(((2 ^ 61) ^ 5) ^ limbs))⁻¹ / 2 ^ 52)
  --> s0 : 1 - 2 ^ 36 * (↑(((2 ^ 61) ^ 5) ^ limbs))⁻¹ ≤ s
  have S0 : 0 < ((2 ^ 61) ^ 5) ^ limbs := Nat.pow_pos (by norm_num)
  clear eS
  generalize ((2 ^ 61) ^ 5) ^ limbs = S at h M e s0 S0
  --> S : ℕ;  h : finalCheck d G A B (10 ^ D) (horner limbs) S (piFix d (10 ^ D)) = true
  --> M : Maj (2 * (2 ^ 36 * (↑S)⁻¹)) v v';  e : v 0 = s * (↑(horner limbs) * (↑S)⁻¹ / 2 ^ 52)
  --> s0 : 1 - 2 ^ 36 * (↑S)⁻¹ ≤ s;  S0 : 0 < S
  generalize horner limbs = U at h e
  --> U : ℕ;  h : finalCheck d G A B (10 ^ D) U S (piFix d (10 ^ D)) = true
  --> e : v 0 = s * (↑U * (↑S)⁻¹ / 2 ^ 52)
  simp only [finalCheck, Bool.and_eq_true, Nat.ble_eq, Nat.blt_eq] at h
  --> h : ((((10 ^ D ≤ 25 ^ (2 * 2 ^ d) ∧ G ≤ A) ∧ A ≤ 10 ^ D) ∧ 32 * 2 ^ 36 * 10 ^ D ≤ G * S) ∧ 343 * (piFix d (10 ^ D) + 40) ^ 2 * (B + G) ^ 3 * (2 ^ 52 * S) ^ 3 < 72 * U ^ 3 * (10 ^ D) ^ 5) ∧ 72 * U ^ 3 * (10 ^ D) ^ 5 < 343 * (piFix d (10 ^ D) - 40) ^ 2 * (A - G) ^ 3 * (2 ^ 52 * S) ^ 3
  obtain ⟨⟨⟨⟨⟨h1, h2⟩, h3⟩, h4⟩, h5⟩, h6⟩ := h
  --> h6 : 72 * U ^ 3 * (10 ^ D) ^ 5 < 343 * (piFix d (10 ^ D) - 40) ^ 2 * (A - G) ^ 3 * (2 ^ 52 * S) ^ 3
  --> h5 : 343 * (piFix d (10 ^ D) + 40) ^ 2 * (B + G) ^ 3 * (2 ^ 52 * S) ^ 3 < 72 * U ^ 3 * (10 ^ D) ^ 5
  --> h4 : 32 * 2 ^ 36 * 10 ^ D ≤ G * S;  h3 : A ≤ 10 ^ D;  h1 : 10 ^ D ≤ 25 ^ (2 * 2 ^ d);  h2 : G ≤ A
  obtain ⟨p1, p2⟩ := piFix_err h1
  --> p1 : ↑(piFix d (10 ^ D) - 40) ≤ ↑(10 ^ D) * Real.pi
  --> p2 : ↑(10 ^ D) * Real.pi ≤ ↑(piFix d (10 ^ D) + 40)
  have X0 : 0 < 10 ^ D := by positivity
  rw [sci, sci, claim_iff, claim_iff]
  --> ⊢ ClaimAt filling (-(↑A / ↑(10 ^ D))) ∧ ¬ClaimAt filling (-(↑B / ↑(10 ^ D)))
  generalize 10 ^ D = X at *
  --> X : ℕ;  sci : ∀ (A : ℕ), OfScientific.ofScientific A true D = ↑A / ↑X
  --> h6 : 72 * U ^ 3 * X ^ 5 < 343 * (piFix d X - 40) ^ 2 * (A - G) ^ 3 * (2 ^ 52 * S) ^ 3
  --> h5 : 343 * (piFix d X + 40) ^ 2 * (B + G) ^ 3 * (2 ^ 52 * S) ^ 3 < 72 * U ^ 3 * X ^ 5
  --> h4 : 32 * 2 ^ 36 * X ≤ G * S;  h3 : A ≤ X;  h1 : X ≤ 25 ^ (2 * 2 ^ d)
  --> p1 : ↑(piFix d X - 40) ≤ ↑X * Real.pi;  p2 : ↑X * Real.pi ≤ ↑(piFix d X + 40);  X0 : 0 < X
  --> ⊢ ClaimAt filling (-(↑A / ↑X)) ∧ ¬ClaimAt filling (-(↑B / ↑X))
  generalize piFix d X + 40 = P2 at *
  --> P2 : ℕ;  h5 : 343 * P2 ^ 2 * (B + G) ^ 3 * (2 ^ 52 * S) ^ 3 < 72 * U ^ 3 * X ^ 5
  --> p2 : ↑X * Real.pi ≤ ↑P2
  generalize piFix d X - 40 = P1 at *
  --> P1 : ℕ;  h6 : 72 * U ^ 3 * X ^ 5 < 343 * P1 ^ 2 * (A - G) ^ 3 * (2 ^ 52 * S) ^ 3
  --> p1 : ↑P1 ≤ ↑X * Real.pi
  obtain ⟨A, rfl⟩ := Nat.exists_eq_add_of_le' h2
  --> h2 : G ≤ A + G;  h3 : A + G ≤ X
  --> h6 : 72 * U ^ 3 * X ^ 5 < 343 * P1 ^ 2 * (A + G - G) ^ 3 * (2 ^ 52 * S) ^ 3
  --> ⊢ ClaimAt filling (-(↑(A + G) / ↑X)) ∧ ¬ClaimAt filling (-(↑B / ↑X))
  rw [Nat.add_sub_cancel] at h6
  --> h6 : 72 * U ^ 3 * X ^ 5 < 343 * P1 ^ 2 * A ^ 3 * (2 ^ 52 * S) ^ 3
  have h7 : A ≤ X := by omega
  rify at h4 h5 h6 h7
  --> h4 : 32 * 2 ^ 36 * ↑X ≤ ↑G * ↑S
  --> h5 : 343 * ↑P2 ^ 2 * (↑B + ↑G) ^ 3 * (2 ^ 52 * ↑S) ^ 3 < 72 * ↑U ^ 3 * ↑X ^ 5
  --> h6 : 72 * ↑U ^ 3 * ↑X ^ 5 < 343 * ↑P1 ^ 2 * ↑A ^ 3 * (2 ^ 52 * ↑S) ^ 3;  h7 : ↑A ≤ ↑X
  grw [← p2] at h5
  --> h5 : 343 * (↑X * Real.pi) ^ 2 * (↑B + ↑G) ^ 3 * (2 ^ 52 * ↑S) ^ 3 < 72 * ↑U ^ 3 * ↑X ^ 5
  grw [p1] at h6
  --> h6 : 72 * ↑U ^ 3 * ↑X ^ 5 < 343 * (↑X * Real.pi) ^ 2 * ↑A ^ 3 * (2 ^ 52 * ↑S) ^ 3
  have := neutral_real (lo := (B + G) / X) (hi := A / X) (g := G / X) M e s0 s1 hl (by positivity) (by positivity)
    (div_le_one_of_le₀ h7 (by positivity))
    (by apply lt_of_mul_lt_mul_right (a := ((2 ^ 52 * S) ^ 3 * X ^ 5 : ℝ)) _ (by positivity); /-> ⊢ 343 * Real.pi ^ 2 * ((↑B + ↑G) / ↑X) ^ 3 * ((2 ^ 52 * ↑S) ^ 3 * ↑X ^ 5) < 72 * (↑U * (↑S)⁻¹ / 2 ^ 52) ^ 3 * ((2 ^ 52 * ↑S) ^ 3 * ↑X ^ 5) -/ convert h5 using 1 <;> field_simp <;> ring)
    (by apply lt_of_mul_lt_mul_right (a := ((2 ^ 52 * S) ^ 3 * X ^ 5 : ℝ)) _ (by positivity); /-> ⊢ 72 * (↑U * (↑S)⁻¹ / 2 ^ 52) ^ 3 * ((2 ^ 52 * ↑S) ^ 3 * ↑X ^ 5) < 343 * Real.pi ^ 2 * (↑A / ↑X) ^ 3 * ((2 ^ 52 * ↑S) ^ 3 * ↑X ^ 5) -/ convert h6 using 1 <;> field_simp <;> ring)
    (by field_simp; linarith) (by gcongr; /-> ⊢ ↑G ≤ ↑B + ↑G -/ simp)
  --> this : ClaimAt filling (-(↑A / ↑X + ↑G / ↑X)) ∧ ¬ClaimAt filling (-((↑B + ↑G) / ↑X - ↑G / ↑X))
  simpa [add_div] using this

end TF
end

theorem main : Facts → Claim (-0.768745124213661672246910…(41123 characters)) ∧ ¬Claim (-0.768745124213661672246910…(41123 characters)) :=
  fun h => TF.neutral_final h (by norm_num [filling]) 14 402 (by decide +kernel)
```
